# Bose–Einstein condensation in a trap: bounds proved in Lean

## Problem

I want a rigorous lower bound on the condensate fraction in the ground state of 50 repelling bosons in a three-dimensional harmonic trap. In the trap's units, the Hamiltonian is H = Σᵢ (−Δᵢ + |xᵢ|²)/2 + 0.5 Σ exp(−|xᵢ − xⱼ|²), summed over the pairs, and the repulsion nearly doubles the energy. The condensate fraction is the largest eigenvalue of the one-particle density matrix, normalised to have trace 1: the largest probability with which a given boson is found in any one orbital. The bound must hold in every state whose energy is close enough to the lowest. The known value, from my own calculations by Bogoliubov's theory and diffusion Monte Carlo, is 0.982.

## Result

The exact value is between 0.9817563 and 0.9822891. The bounds differ by 0.054% of the upper one.

## The claim in Lean 4

```lean
import Mathlib

open MeasureTheory

abbrev Space := EuclideanSpace ℝ (Fin 3)

/-- The number of bosons. -/
abbrev bosons : ℕ := 50

/-- The energy of two bosons at the same point. -/
noncomputable def height : ℝ := 0.5

/-- The range of their repulsion. -/
noncomputable def reach : ℝ := 1

/-- `ψ` is a normalised state of `N` bosons. -/
def IsState (N : ℕ) (ψ : (Fin N → Space) → ℝ) : Prop :=
  ContDiff ℝ (⊤ : ℕ∞) ψ ∧ HasCompactSupport ψ ∧
    (∀ i j : Fin N, ∀ x, ψ (x ∘ Equiv.swap i j) = ψ x) ∧ ∫ x, ψ x ^ 2 = 1

noncomputable def kinetic {N : ℕ} (ψ : (Fin N → Space) → ℝ) : ℝ :=
  1 / 2 * ∫ x, ∑ i, ∑ k, fderiv ℝ ψ x (Pi.single i (EuclideanSpace.single k 1)) ^ 2

/-- The mean energy of `ψ`, if particles at `x` have the potential energy `V x`. -/
noncomputable def energy {N : ℕ} (V ψ : (Fin N → Space) → ℝ) : ℝ :=
  kinetic ψ + ∫ x, V x * ψ x ^ 2

/-- The energy of bosons at `x`, from the trap and their repulsion. -/
noncomputable def potential (x : Fin bosons → Space) : ℝ :=
  ∑ i, (‖x i‖ ^ 2 / 2 + ∑ j ∈ Finset.Iio i, height * Real.exp (-(‖x i - x j‖ / reach) ^ 2))

/-- The probability that boson 0 is in the normalised orbital `u`, in the state `ψ`. -/
noncomputable def occupation (u : Space → ℝ) (ψ : (Fin bosons → Space) → ℝ) : ℝ :=
  ∫ x, u (x 0) * ψ x * ∫ r, u r * ψ (Function.update x 0 r)

/-- In every state whose energy is close enough to the lowest, some orbital holds at least the fraction
`bound` of the bosons. -/
def Claim (bound : ℝ) : Prop :=
  ∃ ε : ℝ, 0 < ε ∧ ∀ ψ, IsState bosons ψ →
    (∀ φ, IsState bosons φ → energy potential ψ ≤ energy potential φ + ε) →
    ∃ u : Space → ℝ, Continuous u ∧ (∫ r, u r ^ 2) = 1 ∧ bound ≤ occupation u ψ
```

## Numerical facts

These assertions were checked in ball arithmetic. The proof assumes them, as the proposition `Facts` about exact real numbers, with their definitions in the namespace `Numerics`. A body of `...` stands for an array in the certificate.

```python
# The finite facts behind the bounds. solver/README.md explains the argument.
bits = 128
NN = 50
gg = real(0.5)
rr = real(1)

# ---- Orbitals (l, n, m): oscillator states with l + 2n <= KK, mixed radially by NH reflections.
# Those with n < npl(l) are "the basis", in which the repulsion is computed.
def KK() -> Nat: ...
def NH() -> Nat: ...
def hd(s: Nat, l: Nat, n: Nat) -> Real: ...
def LL() -> Nat: ...
def NR() -> Nat: ...
def npd(l: Nat) -> Nat: ...
K0 = KK() + 1
K1 = LL() + 1
K2 = 2 * LL() + 1
KR = KK() // 2 + 1

def nr(l: Nat) -> Nat:
    return (KK() - l) // 2 + 1

def npl(l: Nat) -> Nat:
    return min(npd(l), (KK() + 1 - l) // 2) if l < LL() else 0

@table(4 * K0, 2 * K0)
def poch(d: Nat, j: Nat) -> Real:
    return prod((real(d) + 3) / 2 + i for i in range(j))

def J0(l: Nat) -> Real:
    return factorial(l) * factorial(2 * l) / real(2) ** l

@table(2 * K0, 2 * K0)
def mu(l: Nat, j: Nat) -> Real:
    return poch(2 * l, j) * J0(l) / real(2) ** l

@table(K0, KR, KR)
def un(l: Nat, n: Nat, j: Nat) -> Real:
    return (real(1) if j == 0 else 0) if n == 0 else (0 if j == 0 else un(l, n - 1, j - 1)) - (real(j) + n + l + 1 / 2) * un(l, n - 1, j)

def quot(a: Real, b: Real) -> Real:
    return 0 if b == 0 else a / b

def hv(s: Nat, l: Nat, n: Nat) -> Real:
    return hd(s, l, n) if l + 2 * n < KK() else 0

@table(NH() + 1, K0, KR, KR)
def rs(s: Nat, l: Nat, n: Nat, j: Nat) -> Real:
    return un(l, n, j) / sqrt(factorial(n) * mu(l, n)) if s == 0 else rs(s - 1, l, n, j) - quot(2 * hv(s - 1, l, n), sum(hv(s - 1, l, m) ** 2 for m in range(nr(l)))) * sum(hv(s - 1, l, m) * rs(s - 1, l, m, j) for m in range(nr(l)))

@table(K0, KR, KR)
def rc(l: Nat, n: Nat, j: Nat) -> Real:
    return rs(NH(), l, n, j)

# The oscillator's number operator.
@table(K0, KR, KR)
def hh(l: Nat, n: Nat, m: Nat) -> Real:
    return sum(rc(l, n, i) * rc(l, m, j) * ((2 * real(j) + l) * mu(l, i + j) - j * (2 * real(j) + 2 * real(l) + 1) * mu(l, i + (j - 1))) for i in range(nr(l)) for j in range(nr(l)))

# ---- Angular momentum. It holds exact integer Clebsch-Gordan coefficients, at u = la + ma + 1 and v = lb + mb + 1.
def tri(a: Nat, b: Nat, L: Nat) -> Nat:
    return 1 if L <= a + b and a <= b + L and b <= a + L else 0

@table(K1, K1, K2, K2 + 2, K2 + 2)
def It(a: Nat, b: Nat, L: Nat, u: Nat, v: Nat) -> Real:
    return sum((-1) ** (z + v) * choose(a + b - L, z) * choose(L + a - b, 2 * a + 1 - u - z) * choose(L + b - a, 2 * b + 1 - v - z) if tri(a, b, L) == 1 and u + z <= 2 * a + 1 and v + z <= 2 * b + 1 else 0 for z in range(a + b - L + 1)) if 0 < u and u <= 2 * a + 1 and 0 < v and v <= 2 * b + 1 and u + b <= v + a + L and v + a <= u + b + L else 0

assert all((2 * real(a) + 1 - u) * It(a, b, L, u, v) == v * It(a, b, L, u + 1, v + 1) + (real(L) + u + b - v - a + 1) * It(a, b, L, u + 1, v)
           and u * It(a, b, L, u + 1, v + 1) == (2 * real(b) + 1 - v) * It(a, b, L, u, v) + (real(L) - u - b + v + a + 1) * It(a, b, L, u, v + 1)
           for a in range(LL() + 1) for b in range(LL() + 1) for L in range(2 * LL() + 1) for u in range(2 * a + 2) for v in range(2 * b + 2))
assert all(tri(a, b, L) == 0 or It(a, b, L, 2 * a + 1, a + b + 1 - L) != 0 for a in range(LL() + 1) for b in range(LL() + 1) for L in range(2 * LL() + 1))

@table(K2, 2 * K2)
def nu(l: Nat, k: Nat) -> Real:
    return sqrt(factorial(k) * factorial(2 * l - k))

@table(K1, K1, K2, K2, K2)
def CC(a: Nat, b: Nat, u: Nat, v: Nat, L: Nat) -> Real:
    return nu(a, u) * nu(b, v) * nu(L, L + u + b - (v + a)) * It(a, b, L, u + 1, v + 1) if u + b <= v + a + L else 0

@table(K1, K1, K2)
def gt(a: Nat, b: Nat, L: Nat) -> Real:
    return ((-1) ** L * mu(L, 0) / factorial(2 * L) if b == L else 0) if a == 0 else -(L * gt(a - 1, b, L - 1) + b * gt(a - 1, b - 1, L)) / 4

# The Gaunt coefficients are gf * CC.
@table(K1, K1, K2)
def gf(a: Nat, b: Nat, L: Nat) -> Real:
    return (-1) ** a * gt(a, b, L) / It(a, b, L, 2 * a + 1, a + b + 1 - L) if tri(a, b, L) == 1 else 0

def rho(l: Nat, k: Nat) -> Real:
    return sqrt(factorial(k) / factorial(2 * l - k))

# The pair state of highest weight J.
@table(K1, K1, K2, K2)
def hw(a: Nat, b: Nat, J: Nat, u: Nat) -> Real:
    return (-1) ** (u + a) * rho(a, u) * rho(b, J + a + b - u) if tri(a, b, J) == 1 and J + a <= u + b else 0

@table(K1, K1, K2)
def hn(a: Nat, b: Nat, J: Nat) -> Real:
    return sum(hw(a, b, J, u) ** 2 for u in range(2 * a + 1))

# Recoupling from the particle-hole channel L to the pair channel J.
@table(LL(), LL(), LL(), LL(), K2, K2)
def RR(a: Nat, b: Nat, c: Nat, d: Nat, J: Nat, L: Nat) -> Real:
    return sum(hw(a, d, J, u) * hw(b, c, J, v) * (CC(a, b, u, v, L) * CC(c, d, J + b + c - v, J + a + d - u, L)) if J + a <= u + d and J + b <= v + c else 0 for u in range(2 * a + 1) for v in range(2 * b + 1)) if tri(a, d, J) == 1 and tri(b, c, J) == 1 and L <= a + b else 0

# ---- The gradient, and the multipoles of exp(-p |x - y|^2 / rr^2).
@table(K1, KR, K1, KR)
def Ar(a: Nat, n: Nat, b: Nat, m: Nat) -> Real:
    return gf(a, b, 1) * sum(rc(a, n, i) * rc(b, m, j) * ((1 + (2 * real(j) + b) - (2 * real(i) + a)) * poch(a + b + 1, i + j) + i * (2 * real(i) + 2 * real(a) + 1) * poch(a + b + 1, i - 1 + j) - j * (2 * real(j) + 2 * real(b) + 1) * poch(a + b + 1, i + (j - 1))) for i in range(nr(a)) for j in range(nr(b)))

def bb(p: Nat) -> Real:
    return p / rr ** 2

def vs(p: Nat) -> Real:
    return (1 + bb(p)) / (2 * (1 + 2 * bb(p)))

def vc(p: Nat) -> Real:
    return bb(p) / (2 * (1 + 2 * bb(p)))

@table(3, K2, K0, K0)
def JW(p: Nat, L: Nat, i: Nat, j: Nat) -> Real:
    return (2 * vs(p)) ** j * poch(2 * L, j) * vc(p) ** L * J0(L) / sqrt(1 + 2 * bb(p)) ** 3 if i == 0 else vs(p) * (1 + 2 * real(i) + 2 * real(j) + 2 * real(L)) * JW(p, L, i - 1, j) + (vc(p) ** 2 - vs(p) ** 2) * (2 * real(j) * (2 * real(j) + 2 * real(L) + 1)) * JW(p, L, i - 1, j - 1)

@table(K1, K1, K2)
def gm(a: Nat, b: Nat, L: Nat) -> Real:
    return gf(a, b, L) / mu(L, (a + b - L) // 2)

@table(3, K2, LL(), NR(), LL(), NR(), K0)
def rk(p: Nat, L: Nat, a: Nat, n: Nat, b: Nat, m: Nat, u: Nat) -> Real:
    return gm(a, b, L) * sum(rc(a, n, i) * sum(rc(b, m, j) * JW(p, L, i + j + (a + b - L) // 2, u) for j in range(nr(b))) for i in range(nr(a)))

def rad(p: Nat, L: Nat, a: Nat, na: Nat, b: Nat, nb: Nat, c: Nat, nc: Nat, d: Nat, nd: Nat) -> Real:
    return gm(c, d, L) * sum(rc(c, nc, i) * sum(rc(d, nd, j) * rk(p, L, a, na, b, nb, i + j + (c + d - L) // 2) for j in range(nr(d))) for i in range(nr(c))) if (tri(a, b, L) == 1 and (a + b + L) % 2 == 0) and (tri(c, d, L) == 1 and (c + d + L) % 2 == 0) else 0

# ---- Symmetric pair states (pa, pn; pb, pm) of spin J, with the weights pw.
def PN(J: Nat) -> Nat: ...
def PM() -> Nat: ...
def pa(J: Nat, i: Nat) -> Nat: ...
def pn(J: Nat, i: Nat) -> Nat: ...
def pb(J: Nat, i: Nat) -> Nat: ...
def pm(J: Nat, i: Nat) -> Nat: ...
def pw(J: Nat, i: Nat) -> Nat: ...
assert all(pn(J, i) < npl(pa(J, i)) and pm(J, i) < npl(pb(J, i)) for J in range(2 * LL()) for i in range(PN(J)))
assert all(sum((pw(J, i) if (pa(J, i) == a and pn(J, i) == n) and (pb(J, i) == b and pm(J, i) == m) else 0) + (pw(J, i) if (pb(J, i) == a and pm(J, i) == n) and (pa(J, i) == b and pn(J, i) == m) else 0) for i in range(PN(J)))
           == (2 if tri(a, b, J) == 1 and not (a == b and n == m and J % 2 == 1) else 0)
           for J in range(2 * LL()) for a in range(LL()) for n in range(npl(a)) for b in range(LL()) for m in range(npl(b)))

def Wo(p: Nat, J: Nat, a: Nat, na: Nat, d: Nat, nd: Nat, b: Nat, nb: Nat, c: Nat, nc: Nat) -> Real:
    return sum(rad(p, L, a, na, b, nb, c, nc, d, nd) * RR(a, b, c, d, J, L) for L in range(a + b + 1))

@table(2, K2, PM(), PM())
def Wr(p: Nat, J: Nat, i: Nat, j: Nat) -> Real:
    return (Wo(p + 1, J, pa(J, i), pn(J, i), pb(J, i), pm(J, i), pa(J, j), pn(J, j), pb(J, j), pm(J, j))
            + Wo(p + 1, J, pb(J, i), pm(J, i), pa(J, i), pn(J, i), pb(J, j), pm(J, j), pa(J, j), pn(J, j))
            + (-1) ** J * (Wo(p + 1, J, pa(J, i), pn(J, i), pb(J, i), pm(J, i), pb(J, j), pm(J, j), pa(J, j), pn(J, j))
                           + Wo(p + 1, J, pb(J, i), pm(J, i), pa(J, i), pn(J, i), pa(J, j), pn(J, j), pb(J, j), pm(J, j)))) if i < PN(J) and j < PN(J) else 0

@table(K2, PM())
def bw(J: Nat, r: Nat) -> Real:
    return pw(J, r) / 2 / (hn(pa(J, r), pb(J, r), J) + hn(pb(J, r), pa(J, r), J))

# An upper bound on the squared norm of what the repulsion scatters out of the basis.
@table(K2, PM(), PM())
def Qn(J: Nat, i: Nat, j: Nat) -> Real:
    return Wr(1, J, i, j) - sum(bw(J, r) * Wr(0, J, r, i) * Wr(0, J, r, j) for r in range(PN(J))) if i < PN(J) and j < PN(J) else 0

# The repulsion is at least Wm, less th times the projector on the pairs outside the basis.
def th() -> Real: ...
def Bd(J: Nat, j: Nat, r: Nat) -> Real: ...

@table(K2, PM())
def size(J: Nat, r: Nat) -> Real:
    return (-1) ** pa(J, r) * sqrt(hn(pa(J, r), pb(J, r), J) / pw(J, r))

@table(K2, PM(), PM())
def Bm(J: Nat, j: Nat, r: Nat) -> Real:
    return (1 if j == r else 0) - Bd(J, j, r) * size(J, j) / size(J, r) if j < PN(J) and r < PN(J) else 0

@table(K2, PM(), PM())
def W1(J: Nat, r: Nat, s: Nat) -> Real:
    return Wr(0, J, r, s) + Qn(J, r, s) / th()

@table(K2, PM(), PM())
def W2(J: Nat, j: Nat, r: Nat) -> Real:
    return 2 * Wr(0, J, r, j) - sum(W1(J, r, s) * Bm(J, j, s) for s in range(PN(J))) if j < PN(J) and r < PN(J) else 0

@table(K2, PM(), PM())
def Wm(J: Nat, i: Nat, j: Nat) -> Real:
    return sum(Bm(J, i, r) * W2(J, j, r) for r in range(PN(J))) if i < PN(J) and j < PN(J) else 0

# Lists of the orbitals with m = mk - ml = g - KK.
def MN(g: Nat) -> Nat: ...
def MM() -> Nat: ...
def ml(g: Nat, i: Nat) -> Nat: ...
def mn(g: Nat, i: Nat) -> Nat: ...
def mk(g: Nat, i: Nat) -> Nat: ...
assert all(ml(g, i) + 2 * mn(g, i) <= KK() and mk(g, i) <= 2 * ml(g, i) and mk(g, i) + KK() == ml(g, i) + g and all(not (ml(g, i) == ml(g, j) and mn(g, i) == mn(g, j)) for j in range(i))
           for g in range(2 * KK() + 1) for i in range(MN(g)))
assert all(sum(1 if ml(k + KK() - a, i) == a and mn(k + KK() - a, i) == n else 0 for i in range(MN(k + KK() - a))) != 0 for a in range(KK() + 1) for n in range(nr(a)) for k in range(2 * a + 1))

# ---- The certificates z < NC. An orbital has the charge cw, and multipliers depend on the charge t of the other bosons.
def NC() -> Nat: ...
def TT() -> Nat: ...
def ch() -> Nat: ...
def cmax() -> Nat: ...
def cwd(l: Nat, n: Nat) -> Nat: ...
def EU() -> Real: ...
def UU(z: Nat) -> Real: ...
def sc(z: Nat, k: Nat, t: Nat) -> Real: ...
def La(z: Nat, k: Nat, t: Nat, l: Nat, n: Nat, m: Nat) -> Real: ...
def xd(z: Nat, t: Nat, a: Nat, n: Nat, b: Nat, m: Nat) -> Real: ...
def sg(l: Nat, n: Nat) -> Real: ...
def ud(a: Nat, n: Nat, b: Nat, m: Nat) -> Nat: ...
def omd(l: Nat, n: Nat) -> Real: ...
def om0() -> Real: ...
def wn(L: Nat) -> Nat: ...
def wo(L: Nat) -> Nat: ...
def wi(a: Nat, n: Nat, b: Nat, m: Nat, L: Nat) -> Nat: ...
def Xd(z: Nat, t: Nat, i: Nat) -> Real: ...
def ov(k: Nat) -> Real: ...

def cw(l: Nat, n: Nat) -> Nat:
    return cwd(l, n) if n < npl(l) else ch()

def om(l: Nat, n: Nat) -> Real:
    return omd(l, n) if n < npl(l) else om0()

def used(a: Nat, n: Nat, b: Nat, m: Nat) -> Nat:
    return ud(a, n, b, m) if n < npl(a) and m < npl(b) else 0

def yy(z: Nat, t: Nat) -> Real:
    return sc(z, 0, min(t, TT()))

# Multipliers of the counting identities: k = 3 for no boson, 5 for orbitals outside the basis, 7 and 9 for the gradient on them.
def lin(z: Nat, k: Nat, t: Nat, u: Real, v: Real) -> Real:
    return u * sc(z, k, min(t, TT())) + v * sc(z, k + 1, min(t, TT()))

def Lam(z: Nat, t: Nat, u: Real, v: Real, l: Nat, n: Nat, m: Nat) -> Real:
    return u * La(z, 0, min(t, TT()), l, n, m) + v * La(z, 1, min(t, TT()), l, n, m) if n < npl(l) and m < npl(l) else lin(z, 5, t, u, v) if n == m else 0

def Xm(z: Nat, t: Nat, L: Nat, i: Nat, j: Nat) -> Real:
    return Xd(z, min(t, TT()), wo(L) + max(i, j) * (max(i, j) + 1) // 2 + min(i, j)) if i < wn(L) and j < wn(L) else 0

def xx(z: Nat, t: Nat, a: Nat, n: Nat, b: Nat, m: Nat) -> Real:
    return xd(z, min(t, TT()), a, n, b, m) if used(a, n, b, m) == 1 else 0

# The particle-hole multiplier: the centre-of-mass constraint, less the squares.
def XT(z: Nat, t: Nat, L: Nat, a: Nat, na: Nat, b: Nat, nb: Nat, c: Nat, nc: Nat, d: Nat, nd: Nat) -> Real:
    return (xx(z, t, a, na, b, nb) * Ar(c, nc, d, nd) if L == 1 else 0) - (Xm(z, t, L, wi(a, na, b, nb, L), wi(c, nc, d, nd, L)) if used(a, na, b, nb) == 1 and used(c, nc, d, nd) == 1 else 0)

def Zo(z: Nat, t: Nat, J: Nat, a: Nat, na: Nat, d: Nat, nd: Nat, b: Nat, nb: Nat, c: Nat, nc: Nat) -> Real:
    return ((Lam(z, t + cw(d, nd), 1, cw(d, nd), a, na, nb) * hn(a, d, J) if a == b and d == c and nd == nc else 0)
            + (sum(XT(z, t + cw(a, na) + cw(c, nc), L, a, na, b, nb, c, nc, d, nd) * RR(a, b, c, d, J, L) for L in range(a + b + 1)) if used(a, na, b, nb) == 1 else 0))

def Zr(z: Nat, t: Nat, J: Nat, i: Nat, j: Nat) -> Real:
    return (Zo(z, t, J, pa(J, i), pn(J, i), pb(J, i), pm(J, i), pa(J, j), pn(J, j), pb(J, j), pm(J, j))
            + Zo(z, t, J, pb(J, i), pm(J, i), pa(J, i), pn(J, i), pb(J, j), pm(J, j), pa(J, j), pn(J, j))
            + (-1) ** J * (Zo(z, t, J, pa(J, i), pn(J, i), pb(J, i), pm(J, i), pb(J, j), pm(J, j), pa(J, j), pn(J, j))
                           + Zo(z, t, J, pb(J, i), pm(J, i), pa(J, i), pn(J, i), pa(J, j), pn(J, j), pb(J, j), pm(J, j))))

def yp(z: Nat, t: Nat, J: Nat, i: Nat) -> Real:
    return yy(z, t + cw(pa(J, i), pn(J, i)) + cw(pb(J, i), pm(J, i)))

# The two-body remainder.
def Z2(z: Nat, t: Nat, J: Nat, i: Nat, j: Nat) -> Real:
    c = yy(z, t + ch())
    return gg / (8 * c) * ((yp(z, t, J, i) + c) * (yp(z, t, J, j) + c) * Wm(J, i, j) - (yp(z, t, J, i) - c) * (yp(z, t, J, j) - c) * (Wr(0, J, i, j) + Qn(J, i, j))) + Zr(z, t, J, i, j)

# The observable of certificate 0 is minus the condensate's occupation. Certificates 1 to 4 give the upper bound.
def ob(z: Nat, l: Nat, n: Nat, m: Nat) -> Real:
    return (0 if l != 0 else (-1 if n == 0 and m == 0 else 0) if z == 0 else 1 if n == 0 and m == 0 else (-1) ** z * ov(1) if n == 0 and m == 1
            else (-1) ** (z // 2) * ov(1) if n == 0 and m == 2 else ov(0) if n == m and 2 < n else 0)

# With 2 hh / om0, the weighted square of the part of the gradient that doesn't stay in the basis.
@table(2 * KK() + 1, MM(), MM())
def MQ(g: Nat, i: Nat, j: Nat) -> Real:
    return sum(((1 / om(a, n) if npl(ml(g, i)) <= mn(g, i) and npl(ml(g, j)) <= mn(g, j) else 0) - 1 / om0()) * (Ar(a, n, ml(g, i), mn(g, i)) * Ar(a, n, ml(g, j), mn(g, j))) * sum(CC(a, ml(g, i), u, mk(g, i), 1) * CC(a, ml(g, j), u, mk(g, j), 1) for u in range(2 * a + 1))
               for a in range(LL()) for n in range(npl(a))) if ml(g, i) <= LL() and ml(g, j) <= LL() else 0

# The one-body remainder.
def Zd(z: Nat, t: Nat, s: Real, l: Nat, n: Nat, m: Nat, h: Real) -> Real:
    return ((yy(z, t + cw(l, n)) - lin(z, 9, t, real(NN) - 1, s) * (2 / om0())) * h - Lam(z, t, real(NN) - 1, s, l, n, m) - ob(z, l, n, m)
            + (3 / 2 * yy(z, t + cw(l, n)) + lin(z, 3, t + cw(l, n), 1, cw(l, n)) - lin(z, 7, t, real(NN) - 1, s) * om(l, n) if n == m else 0))

def Zc(z: Nat, t: Nat, b: Nat, nb: Nat, kb: Nat, d: Nat, nd: Nat, kd: Nat) -> Real:
    return sum(sum(XT(z, t + cw(a, na), L, a, na, b, nb, a, na, d, nd) * sum(CC(a, b, u, kb, L) * CC(a, d, u, kd, L) for u in range(2 * a + 1)) for L in range(a + b + 1)) if used(a, na, b, nb) == 1 else 0
               for a in range(LL()) for na in range(npl(a))) if d <= LL() else 0

def Z1(z: Nat, t: Nat, s: Real, g: Nat, i: Nat, j: Nat) -> Real:
    return ((Zd(z, t, s, ml(g, i), mn(g, i), mn(g, j), hh(ml(g, i), mn(g, i), mn(g, j))) if ml(g, i) == ml(g, j) else 0)
            + Zc(z, t, ml(g, i), mn(g, i), mk(g, i), ml(g, j), mn(g, j), mk(g, j)) - lin(z, 9, t, real(NN) - 1, s) * MQ(g, i, j))

assert 2 <= NN and 0 <= gg and LL() <= KK() and 2 < npl(0) and 0 < NC() and ch() <= cmax() and 0 < om0() and 0 < th() and 0 <= ov(0) and all(cw(a, n) <= cmax() and 0 < sg(a, n) and 0 < om(a, n) for a in range(LL()) for n in range(npl(a)))
assert all(0 <= UU(z) - yy(z, m) * EU() - lin(z, 3, m, NN, m) for z in range(NC()) for m in range(cmax() * NN + 1))

# The orbitals outside the basis.
def eta(z: Nat, t: Nat, c: Nat) -> Real:
    return gg / (8 * yy(z, t + ch())) * (th() * (yy(z, t + ch() + c) + yy(z, t + ch())) ** 2 + 2 * (yy(z, t + ch() + c) - yy(z, t + ch())) ** 2)

assert all(0 < yy(z, t) and eta(z, t, ch()) <= lin(z, 5, t + ch(), 1, ch()) and 0 <= lin(z, 7, t + ch(), 1, ch()) and 0 <= lin(z, 9, t + ch(), 1, ch())
           for z in range(NC()) for t in range(TT() + 1))

def xb(z: Nat, t: Nat, a: Nat, n: Nat, b: Nat, m: Nat) -> Real: ...

assert all(all(abs(xx(z, t + cw(a, n) + c, a, n, b, m)) <= xb(z, t, a, n, b, m) for b in range(LL()) for m in range(npl(b)) for c in range(cmax() + 1))
           and all(sum(xb(z, t, b, m, a, n) * abs(CC(b, a, v, u, 1)) * sg(b, m) for b in range(LL()) for m in range(npl(b)) for v in range(2 * b + 1)) / (2 * sg(a, n)) <= lin(z, 7, t + cw(a, n), 1, cw(a, n))
                   and sum(xb(z, t, a, n, b, m) * abs(CC(a, b, u, v, 1)) * sg(b, m) for b in range(LL()) for m in range(npl(b)) for v in range(2 * b + 1)) / (2 * sg(a, n)) <= lin(z, 9, t + cw(a, n), 1, cw(a, n))
                   for u in range(2 * a + 1))
           for z in range(NC()) for t in range(TT() + 1) for a in range(LL()) for n in range(npl(a)))
assert all(psd(npl(a), lambda n, m: Lam(z, t + ch(), 1, ch(), a, n, m) + (lin(z, 5, t + cw(a, n), 1, cw(a, n)) - 2 * eta(z, t, cw(a, n)) if n == m else 0)) for z in range(NC()) for t in range(TT() + 1) for a in range(LL()))

# The one-body remainder is affine in the charge beyond TT, so the largest charge stands for all of those.
def sv(t: Nat) -> Nat:
    return t if t <= TT() else cmax() * NN

def slope(z: Nat, t: Nat, s: Real) -> Real:
    return yy(z, t + ch()) - lin(z, 9, t, real(NN) - 1, s) * (2 / om0())

def Zt(z: Nat, t: Nat, s: Real) -> Real:
    return slope(z, t, s) * (real(KK()) + 1) + 3 / 2 * yy(z, t + ch()) - lin(z, 5, t, real(NN) - 1, s) + lin(z, 3, t + ch(), 1, ch()) - lin(z, 7, t, real(NN) - 1, s) * om0() - (0 if z == 0 else ov(0))

assert all(0 <= slope(z, t, sv(t)) and 0 <= Zt(z, t, sv(t)) and all(psd(MN(g), lambda i, j: Z1(z, t, sv(t), g, i, j)) for g in range(2 * KK() + 1))
           for z in range(NC()) for t in range(TT() + 2))
assert all(psd(wn(L), lambda i, j: Xm(z, t, L, i, j)) for z in range(NC()) for t in range(TT() + 1) for L in range(2 * LL()))
assert all(psd(PN(J), lambda i, j: Z2(z, t, J, i, j)) for z in range(NC()) for t in range(TT() + 1) for J in range(2 * LL()))

# ---- The trial state. Its orbital i is (tl, tn, tk - tl), and a configuration is named by a product of the primes tp.
def MT() -> Nat: ...
def AT() -> Nat: ...
def QT() -> Nat: ...
def al(a: Nat) -> Nat: ...
def an(a: Nat) -> Nat: ...
def ta(i: Nat) -> Nat: ...
def tk(i: Nat) -> Nat: ...
def tp(i: Nat) -> Nat: ...
def rank(i: Nat, j: Nat) -> Nat: ...
def cls(i: Nat, j: Nat) -> Nat: ...
def qa(c: Nat, q: Nat) -> Nat: ...
def qb(c: Nat, q: Nat) -> Nat: ...
def row(i: Nat, j: Nat) -> Nat: ...
def ra(r: Nat) -> Nat: ...
def rb(r: Nat) -> Nat: ...

def tl(i: Nat) -> Nat:
    return al(ta(i))

def tn(i: Nat) -> Nat:
    return an(ta(i))

assert 0 < MT() and tp(0) == 1 and all(tn(i) < npl(tl(i)) and tk(i) <= 2 * tl(i) and (i == 0 or (2 <= tp(i) and all(d < 2 or tp(i) % d != 0 for d in range(tp(i)))))
                                       and all(tp(i) != tp(j) and not (tl(i) == tl(j) and tn(i) == tn(j) and tk(i) == tk(j)) for j in range(i)) for i in range(MT()))
assert all(ra(row(i, j)) == i and rb(row(i, j)) == j and qa(cls(i, j), rank(i, j)) == i and qb(cls(i, j), rank(i, j)) == j and cls(i, j) + tl(i) + tl(j) == cls(0, 0) + tk(i) + tk(j)
           and all(qa(cls(i, j), q) < MT() and qb(cls(i, j), q) <= qa(cls(i, j), q) and rank(qa(cls(i, j), q), qb(cls(i, j), q)) == q
                   and tk(i) + tk(j) + tl(qa(cls(i, j), q)) + tl(qb(cls(i, j), q)) == tl(i) + tl(j) + tk(qa(cls(i, j), q)) + tk(qb(cls(i, j), q)) for q in range(rank(i, j) + 1))
           for i in range(MT()) for j in range(i + 1))

@table(AT(), AT(), AT(), AT(), K2)
def rt(a: Nat, b: Nat, c: Nat, d: Nat, L: Nat) -> Real:
    return gg / 2 * rad(1, L, al(a), an(a), al(b), an(b), al(c), an(c), al(d), an(d)) - (Ar(al(a), an(a), al(b), an(b)) * Ar(al(c), an(c), al(d), an(d)) if L == 1 else 0) / (2 * real(NN))

# The Hamiltonian less the excitation energy of the centre of mass, as a two-body operator.
def Ko(i: Nat, j: Nat, k: Nat, l: Nat) -> Real:
    return (sum(rt(ta(i), ta(k), ta(l), ta(j), L) * (CC(tl(i), tl(k), tk(i), tk(k), L) * CC(tl(l), tl(j), tk(l), tk(j), L)) for L in range(tl(i) + tl(k) + 1))
            + (((1 - 1 / real(NN)) * hh(tl(i), tn(i), tn(k)) + (3 / 2 if tn(i) == tn(k) else 0)) / (real(NN) - 1) if j == l and tl(i) == tl(k) else 0))

def Ks(i: Nat, j: Nat, k: Nat, l: Nat) -> Real:
    return (1 / 2 if i == j else 1) * (1 / 2 if k == l else 1) * (Ko(i, j, k, l) + Ko(i, j, l, k) + Ko(j, i, k, l) + Ko(j, i, l, k))

@table(MT() * (MT() + 1) // 2, QT())
def KT(r: Nat, q: Nat) -> Real:
    i = ra(r)
    j = rb(r)
    return (Ks(i, j, qa(cls(i, j), q), qb(cls(i, j), q)) if q <= rank(i, j) else 0) + (Ks(qa(cls(i, j), q), qb(cls(i, j), q), i, j) if q < rank(i, j) else 0)

# Unpacking the configurations and building a hash table. The proof assumes nothing about these steps.
def HB() -> Nat: ...
def ND() -> Nat: ...
def LS() -> Nat: ...
def dm(a: Nat, s: Nat) -> Nat: ...
def dc(a: Nat, s: Nat) -> Nat: ...
def da(a: Nat, s: Nat) -> Nat: ...
def mirror(i: Nat) -> Nat: ...
NS = 2 * ND()

@table(LS(), ND())
def slot(a: Nat, s: Nat) -> Nat:
    return 256 * dc(a, s) + dm(a, s) if s == 0 else 256 * dc(a, s) + dm(a, s) if dm(a, s) != 0 else slot(a, s - 1)

@table(NS)
def len(s: Nat) -> Nat:
    return 1 + sum(1 if slot(a, s // 2) != 255 else 0 for a in range(LS()))

@table(NS, LS() + 1)
def cm(s: Nat, a: Nat) -> Nat:
    return 0 if a == 0 or len(s) <= a else slot(a - 1, s // 2) % 256 if s % 2 == 0 else mirror(slot(a - 1, s // 2) % 256)

@table(NS, LS() + 1)
def ct(s: Nat, a: Nat) -> Nat:
    return NN - sum(slot(b, s // 2) // 256 + 1 for b in range(len(s) - 1)) if a == 0 else slot(a - 1, s // 2) // 256 + 1

@table(NS)
def key(s: Nat) -> Nat:
    return prod(tp(cm(s, a)) ** ct(s, a) for a in range(len(s)))

# The number of orderings of a configuration.
def mult(s: Nat) -> Real:
    return prod(real(NN - a) for a in range(NN - ct(s, 0))) / prod(factorial(ct(s, a + 1)) for a in range(len(s) - 1))

@table(NS)
def amp(s: Nat) -> Real:
    v = sum(da(a, s // 2) * 256 ** a for a in range(5))
    return (real(v // 2) if v % 2 == 0 else -real(v // 2)) / sqrt(mult(s))

def hashed(k: Nat) -> Nat:
    return k % (HB() - 3)

@table(NS)
def sort0(s: Nat) -> Nat:
    return hashed(key(s)) * HB() + s

def pick0(f: Nat, a: Nat, b: Nat, k: Nat, lo: Nat, hi: Nat) -> Nat:
    return lo if f == 0 else lo if hi <= lo else pick0(f - 1, a, b, k, (lo + hi) // 2 + 1, hi) if sort0(a + (lo + hi) // 2) < sort0(b + k - (lo + hi) // 2 - 1) else pick0(f - 1, a, b, k, lo, (lo + hi) // 2)

@table(NS)
def sort1(s: Nat) -> Nat:
    k = s % 2
    a = s - k
    b = min(NS, a + 1)
    c = min(NS, a + 2)
    i = pick0(30, a, b, k, k - (c - b), min(k, b - a))
    return sort0(a + i) if c <= b + k - i else sort0(b + k - i) if b <= a + i else min(sort0(a + i), sort0(b + k - i))

# Left out here: 252 repetitive lines, which define pick1, sort2, pick2, sort3, pick3, sort4, pick4, sort5, pick5, sort6, pick6, sort7 and more.

@table(NS)
def skey(j: Nat) -> Nat:
    return key(sorted(j) % HB())

def search(f: Nat, h: Nat, lo: Nat, hi: Nat) -> Nat:
    return lo if f == 0 else lo if hi <= lo else search(f - 1, h, (lo + hi) // 2 + 1, hi) if sorted((lo + hi) // 2) // HB() < h else search(f - 1, h, lo, (lo + hi) // 2)

@table(HB())
def start(h: Nat) -> Nat:
    return search(30, h, 0, NS)

def bucket(k: Nat, lo: Nat, hi: Nat) -> Nat:
    return NS - min(NS, sum(NS - sorted(lo + j) % HB() if skey(lo + j) == k and (j == 0 or skey(lo + j - 1) != k) else 0 for j in range(hi - lo)))

def idx(k: Nat) -> Nat:
    return bucket(k, start(hashed(k)), start(hashed(k) + 1)) if k % 4 == 1 else NS

def term(r: Nat, q: Nat, k: Nat) -> Real:
    s = idx(k)
    return KT(r, q) * amp(s) if s < NS and key(s) == k else 0

def loc(k: Nat, i: Nat, j: Nat) -> Real:
    return sum(term(row(i, j), q, k * tp(qa(cls(i, j), q)) * tp(qb(cls(i, j), q))) for q in range(rank(i, j) + 1))

assert all(sum(ct(s, a) for a in range(len(s))) == NN and all(cm(s, a) < MT() and all(cm(s, a) != cm(s, b) for b in range(a)) for a in range(len(s))) for s in range(NS))
assert sum(mult(s) * amp(s) * (sum(ct(s, a) * (ct(s, b) - (1 if a == b else 0)) * loc(key(s) // (tp(cm(s, a)) * tp(cm(s, b))), cm(s, a), cm(s, b)) if cm(s, b) <= cm(s, a) and (1 if a == b else 0) < ct(s, b) else 0
                                   for a in range(len(s)) for b in range(len(s))) - EU() * amp(s)) if idx(key(s)) == s else 0 for s in range(NS)) < 0

# ---- The bounds.
assert 0.9817563 * real(NN) < show(-UU(0))
assert NC() == 5 and real(NN) - 1 < -UU(0) and 0 < ov(1) and real(NN) <= ov(0) * (-2 * UU(0) - NN) and all(UU(z + 1) <= ov(2) for z in range(4)) and ov(2) + UU(0) <= ov(1) ** 2 * (-2 * UU(0) - NN) and show(ov(2)) < 0.9822891 * real(NN)
```

The certificate's arrays, by value or by size: MT = 249; AT = 37; QT = 2763; al = [0, 0, 0, 0, 0, 0, 0, 1, 1, 1, 1, 1, 1, 1, 2, 2, 2, 2, 2, 3, 3, 3, 3, 3, 4, 4, 4, 4, 5, 5, 5, 6, 6, 7, 7, 8, 9]; an = [0, 1, 2, 3, 4, 5, 6, 0, 1, 2, 3, 4, 5, 6, 0, 1, 2, 3, 4, 0, 1, 2, 3, 4, 0, 1, 2, 3, 0, 1, 2, 0, 1, 0, 1, 0, 0]; ta: 249; tk: 249; tp: 249; rank: 249 × 249; cls: 249 × 249; row: 249 × 249; ra: 31125; rb: 31125; mirror: 249; qa: 37 × 2763; qb: 37 × 2763; HB = 16777216; ND = 1490034; LS = 12; dm: 12 × 1490034; dc: 12 × 1490034; da: 5 × 1490034; KK = 24; NH = 13; hd: 13 × 25 × 13; LL = 13; NR = 7; npd = [7, 7, 6, 6, 5, 5, 4, 4, 3, 3, 2, 1, 1]; PN = [165, 338, 555, 637, 756, 762, 801, 748, 725, 631, 566, 450, 378, 275, 218, 149, 114, 71, 52, 28, 19, 8, 5, 1, 1, 0, 0]; PM = 801; pa: 27 × 801; pn: 27 × 801; pb: 27 × 801; pm: 27 × 801; pw: 27 × 801; th = 0.1463163970212087; Bd: 27 × 801 × 801; MN: 49; MM = 169; ml: 49 × 169; mn: 49 × 169; mk: 49 × 169; NC = 5; TT = 20; ch = 1; cmax = 3; EU = 143.68459111314783; cwd: 13 × 7; sg: 13 × 7; omd: 13 × 7; om0 = 4.689628673823341; UU = [-49.08781886342734, 49.11380467378568, 49.112920573358096, 49.11445072745839, 49.11336974855613]; sc: 5 × 11 × 21; La: 5 × 2 × 21 × 13 × 7 × 7; ud: 13 × 7 × 13 × 7; wn = [54, 105, 143, 140, 138, 110, 94, 60, 44, 19, 11, 0, 0, 0, 0, 0, 0, 0, 0, 0, 0, 0, 0, 0, 0, 0, 0]; wo: 28; wi: 13 × 7 × 13 × 7 × 27; Xd: 5 × 21 × 50453; xd: 5 × 21 × 13 × 7 × 13 × 7; xb: 5 × 21 × 13 × 7 × 13 × 7; ov = [1.0427083333333333, 0.025311429549713587, 49.11445072745839].

The calls to `show` printed:

```text
[49.08781886342733713490816 +/- 2.84e-24]
[49.11445072745839013350633 +/- 2.60e-24]
```

## Proof

Comments that start with `-->` or `/->` are Lean's own output: what is new in the first goal and its hypotheses before the next tactic, apart from very long entries. In them, … is a subterm that hasn't changed since that goal or hypothesis was last shown.

```lean
/-! ## Functions of polynomial growth, and integration by parts against a Gaussian -/
noncomputable section
namespace BEC
open MeasureTheory MvPolynomial Finset

section Tame
variable {V : Type*} [NormedAddCommGroup V] {𝕜 : Type*} [RCLike 𝕜]

@[fun_prop] def Tame {W : Type*} [NormedAddCommGroup W] (f : V → W) : Prop :=
  Continuous f ∧ ∃ (C : ℝ) (k : ℕ), 0 ≤ C ∧ ∀ x, ‖f x‖ ≤ C * (1 + ‖x‖) ^ k

variable {W U : Type*} [NormedAddCommGroup W] [NormedAddCommGroup U]

theorem tame_of_le {f : V → W} (hc : Continuous f) (h : ∀ x, ‖f x‖ ≤ ‖x‖) : Tame f :=
  ⟨hc, 1, 1, by norm_num, fun x => by linarith [h x]⟩
theorem tame_of_bdd {f : V → W} (hc : Continuous f) {C : ℝ} (h : ∀ x, ‖f x‖ ≤ C) : Tame f :=
  ⟨hc, C, 0, (norm_nonneg _).trans (h 0), by simpa using h⟩
theorem tame_of_cpt {f : V → W} (hc : Continuous f) (h : HasCompactSupport f) : Tame f :=
  let ⟨_, h⟩ := hc.bounded_above_of_compact_support h; tame_of_bdd hc h
@[fun_prop] theorem tame_id : Tame (fun x : V => x) := tame_of_le continuous_id fun _ => le_rfl
@[fun_prop] theorem tame_const (c : W) : Tame (fun _ : V => c) := tame_of_bdd continuous_const fun _ => le_rfl
@[fun_prop] theorem Tame.comp {g : W → U} {f : V → W} (hg : Tame g) (hf : Tame f) : Tame (fun x => g (f x)) := by
  obtain ⟨c, C, k, hC, h⟩ := hf
  --> c : Continuous f;  C : ℝ;  k : ℕ;  hC : 0 ≤ C;  h : ∀ (x : V), ‖f x‖ ≤ C * (1 + ‖x‖) ^ k
  obtain ⟨d, D, l, hD, h'⟩ := hg
  --> d : Continuous g;  D : ℝ;  l : ℕ;  hD : 0 ≤ D;  h' : ∀ (x : W), ‖g x‖ ≤ D * (1 + ‖x‖) ^ l
  refine ⟨d.comp c, D * (1 + C) ^ l, k * l, by positivity, fun x => (h' _).trans ?_⟩
  --> x : V  ⊢ D * (1 + ‖f x‖) ^ l ≤ D * (1 + C) ^ l * (1 + ‖x‖) ^ (k * l)
  rw [pow_mul, mul_assoc, ← mul_pow]
  --> ⊢ D * (1 + ‖f x‖) ^ l ≤ D * ((1 + C) * (1 + ‖x‖) ^ k) ^ l
  have : 1 ≤ (1 + ‖x‖) ^ k := one_le_pow₀ (by simp)
  gcongr; /-> ⊢ 1 + ‖f x‖ ≤ (1 + C) * (1 + ‖x‖) ^ k -/ linarith [h x]
@[fun_prop] theorem tame_apply {ι : Type*} [Fintype ι] (i : ι) : Tame (fun x : ι → V => x i) :=
  tame_of_le (continuous_apply i) fun x => norm_le_pi_norm x i
@[fun_prop] theorem Tame.fst {f : V → W × U} (h : Tame f) : Tame (fun x => (f x).1) :=
  (tame_of_le continuous_fst norm_fst_le).comp h
@[fun_prop] theorem Tame.snd {f : V → W × U} (h : Tame f) : Tame (fun x => (f x).2) :=
  (tame_of_le continuous_snd norm_snd_le).comp h
@[fun_prop] theorem Tame.norm {f : V → W} (h : Tame f) : Tame (fun x => ‖f x‖) :=
  (tame_of_le continuous_norm (by simp)).comp h
@[fun_prop] theorem Tame.neg {f : V → W} (h : Tame f) : Tame (fun x => -f x) :=
  (tame_of_le continuous_neg (by simp)).comp h
@[fun_prop] theorem Tame.ofReal {f : V → ℝ} (h : Tame f) : Tame (fun x => (f x : ℂ)) :=
  (tame_of_le Complex.continuous_ofReal (by simp)).comp h
@[fun_prop] theorem Tame.star {f : V → ℂ} (h : Tame f) : Tame (fun x => star (f x)) :=
  (tame_of_le continuous_star (by simp)).comp h
@[fun_prop] theorem Tame.add {f g : V → W} (hf : Tame f) (hg : Tame g) : Tame (fun x => f x + g x) := by
  obtain ⟨c, C, k, hC, h⟩ := hf
  --> c : Continuous f;  C : ℝ;  k : ℕ;  hC : 0 ≤ C;  h : ∀ (x : V), ‖f x‖ ≤ C * (1 + ‖x‖) ^ k
  obtain ⟨d, D, l, hD, h'⟩ := hg
  --> d : Continuous g;  D : ℝ;  l : ℕ;  hD : 0 ≤ D;  h' : ∀ (x : V), ‖g x‖ ≤ D * (1 + ‖x‖) ^ l
  refine ⟨c.add d, C + D, k + l, by positivity, fun x => (norm_add_le_of_le (h x) (h' x)).trans ?_⟩
  --> x : V  ⊢ C * (1 + ‖x‖) ^ k + D * (1 + ‖x‖) ^ l ≤ (C + D) * (1 + ‖x‖) ^ (k + l)
  rw [add_mul]; /-> ⊢ C * (1 + ‖x‖) ^ k + D * (1 + ‖x‖) ^ l ≤ C * (1 + ‖x‖) ^ (k + l) + D * (1 + ‖x‖) ^ (k + l) -/ gcongr <;> simp
@[fun_prop] theorem Tame.sub {f g : V → W} (hf : Tame f) (hg : Tame g) : Tame (fun x => f x - g x) := by
  simpa [sub_eq_add_neg] using hf.add hg.neg
theorem Tame.smul [NormedSpace 𝕜 W] {f : V → 𝕜} {g : V → W} (hf : Tame f) (hg : Tame g) : Tame (fun x => f x • g x) := by
  obtain ⟨c, C, k, hC, h⟩ := hf
  --> c : Continuous f;  C : ℝ;  k : ℕ;  hC : 0 ≤ C;  h : ∀ (x : V), ‖f x‖ ≤ C * (1 + ‖x‖) ^ k
  obtain ⟨d, D, l, hD, h'⟩ := hg
  --> d : Continuous g;  D : ℝ;  l : ℕ;  hD : 0 ≤ D;  h' : ∀ (x : V), ‖g x‖ ≤ D * (1 + ‖x‖) ^ l
  refine ⟨c.smul d, C * D, k + l, by positivity, fun x => ?_⟩
  --> x : V  ⊢ ‖(fun x => f x • g x) x‖ ≤ C * D * (1 + ‖x‖) ^ (k + l)
  rw [norm_smul]
  --> ⊢ ‖f x‖ * ‖g x‖ ≤ C * D * (1 + ‖x‖) ^ (k + l)
  exact (mul_le_mul (h x) (h' x) (norm_nonneg _) (by positivity)).trans_eq (by ring)
@[fun_prop] theorem Tame.mul {f g : V → 𝕜} (hf : Tame f) (hg : Tame g) : Tame (fun x => f x * g x) := hf.smul hg
@[fun_prop] theorem Tame.div {f : V → 𝕜} (hf : Tame f) (c : 𝕜) : Tame (fun x => f x / c) := by
  simpa [div_eq_mul_inv] using hf.mul (tame_const c⁻¹)
@[fun_prop] theorem Tame.pow {f : V → 𝕜} (hf : Tame f) (n : ℕ) : Tame (fun x => f x ^ n) := by
  induction n with
  --> ⊢ Tame fun x => f x ^ 0
  | zero => simpa using tame_const _
  --> ih : Tame fun x => f x ^ n  ⊢ Tame fun x => f x ^ (n + 1)
  | succ n ih => simpa [pow_succ] using ih.mul hf
@[fun_prop] theorem Tame.sum {ι : Type*} (s : Finset ι) {f : ι → V → W} (h : ∀ i, Tame (f i)) : Tame (fun x => ∑ i ∈ s, f i x) := by
  classical
  induction s using Finset.induction with
  --> ⊢ Tame fun x => ∑ i ∈ ∅, f i x
  | empty => simpa using tame_const _
  --> a : ι;  ha : a ∉ s;  ih : Tame fun x => ∑ i ∈ s, f i x  ⊢ Tame fun x => ∑ i ∈ insert a s, f i x
  | insert a s ha ih => simpa [ha] using (h a).add ih
@[fun_prop] theorem Tame.prod {ι : Type*} (s : Finset ι) {f : ι → V → 𝕜} (h : ∀ i, Tame (f i)) : Tame (fun x => ∏ i ∈ s, f i x) := by
  classical
  induction s using Finset.induction with
  --> ⊢ Tame fun x => ∏ i ∈ ∅, f i x
  | empty => simpa using tame_const _
  --> a : ι;  ha : a ∉ s;  ih : Tame fun x => ∏ i ∈ s, f i x  ⊢ Tame fun x => ∏ i ∈ insert a s, f i x
  | insert a s ha ih => simpa [ha] using (h a).mul ih
theorem tame_aeval {σ : Type*} {z : V → σ → 𝕜} (h : ∀ p, Tame (z · p)) (P : MvPolynomial σ ℝ) :
    Tame (fun x => aeval (z x) P) := by
  induction P using MvPolynomial.induction_on with
  --> a : ℝ  ⊢ Tame fun x => (aeval (z x)) (C a)
  | C a => simpa using tame_const _
  --> p q : MvPolynomial σ ℝ;  hp : Tame fun x => (aeval (z x)) p;  hq : Tame fun x => (aeval (z x)) q
  --> ⊢ Tame fun x => (aeval (z x)) (p + q)
  | add p q hp hq => simpa using hp.add hq
  --> p : MvPolynomial σ ℝ;  i : σ;  hp : Tame fun x => (aeval (z x)) p
  --> ⊢ Tame fun x => (aeval (z x)) (p * X i)
  | mul_X p i hp => simpa using hp.mul (h i)

variable [NormedSpace ℝ V]

/-- `f'` is the derivative of `f` along `v`. -/
def Der (v : V) (f f' : V → 𝕜) : Prop := ∀ x, HasDerivAt (fun t : ℝ => f (x + t • v)) (f' x) 0

theorem Der.congr {v : V} {f f' g' : V → 𝕜} (h : Der v f f') (e : ∀ x, f' x = g' x) : Der v f g' := funext e ▸ h
theorem Der.unique {v : V} {f f' g' : V → 𝕜} (h : Der v f f') (e : Der v f g') (x) : f' x = g' x := (h x).unique (e x)
theorem Der.mul {v : V} {f f' g g' : V → 𝕜} (h : Der v f f') (e : Der v g g') :
    Der v (fun x => f x * g x) (fun x => f' x * g x + f x * g' x) := fun x => by
  --> ⊢ HasDerivAt (fun t => (fun x => f x * g x) (x + t • v)) ((fun x => f' x * g x + f x * g' x) x) 0
  simpa using (h x).fun_mul (e x)
theorem Der.comp {v : V} {f f' : V → ℝ} {g g' : ℝ → ℝ} (h : Der v f f') (e : ∀ y, HasDerivAt g (g' y) y) :
    Der v (fun x => g (f x)) (fun x => g' (f x) * f' x) := fun x =>
  (e (f x)).comp_of_eq 0 (h x) (by simp)
theorem der_lin {v : V} {f : V → 𝕜} {d : 𝕜} (h : ∀ x (t : ℝ), f (x + t • v) = f x + t • d) : Der v f fun _ => d := fun x => by
  --> ⊢ HasDerivAt (fun t => f (x + t • v)) ((fun x => d) x) 0
  simpa [h] using (hasDerivAt_id (0 : ℝ)).smul_const d
theorem der_aeval {σ : Type*} [Fintype σ] {v : V} {z : V → σ → 𝕜} {d : σ → 𝕜} (h : ∀ p, Der v (z · p) fun _ => d p)
    (P : MvPolynomial σ ℝ) : Der v (fun x => aeval (z x) P) (fun x => ∑ p, d p * aeval (z x) (pderiv p P)) := by
  classical
  induction P using MvPolynomial.induction_on with
  --> a : ℝ  ⊢ Der v (fun x => (aeval (z x)) (C a)) fun x => ∑ p, d p * (aeval (z x)) ((pderiv p) (C a))
  | C a => intro x; /-> x : V  ⊢ HasDerivAt (fun t => (fun x => (aeval (z x)) (C a)) (x + t • v)) ((fun x => …) x) 0 -/ simpa using hasDerivAt_const _ _
  --> p q : MvPolynomial σ ℝ
  --> hp : Der v (fun x => (aeval (z x)) p) fun x => ∑ p_1, d p_1 * (aeval (z x)) ((pderiv p_1) p)
  --> hq : Der v (fun x => (aeval (z x)) q) fun x => ∑ p, d p * (aeval (z x)) ((pderiv p) q)
  --> ⊢ Der v (fun x => (aeval (z x)) (p + q)) fun x => ∑ p_1, d p_1 * (aeval (z x)) ((pderiv p_1) (p + q))
  | add p q hp hq => intro x; /-> x : V  ⊢ HasDerivAt (fun t => (fun x => (aeval (z x)) (p + q)) (x + t • v)) ((fun x => …) x) 0 -/ simpa [mul_add, sum_add_distrib] using (hp x).fun_add (hq x)
  | mul_X p i hp =>
    --> p : MvPolynomial σ ℝ;  i : σ
    --> hp : Der v (fun x => (aeval (z x)) p) fun x => ∑ p_1, d p_1 * (aeval (z x)) ((pderiv p_1) p)
    --> ⊢ Der v (fun x => (aeval (z x)) (p * X i)) fun x => ∑ p_1, d p_1 * (aeval (z x)) ((pderiv p_1) (p * X i))
    simp only [map_mul, aeval_X]
    --> ⊢ Der v (fun x => (aeval (z x)) p * z x i) fun x => ∑ p_1, d p_1 * (aeval (z x)) ((pderiv p_1) (p * X i))
    refine (hp.mul (h i)).congr fun x => ?_
    --> x : V  ⊢ (∑ p_1, d p_1 * (aeval (z x)) ((pderiv p_1) p)) * z x i + (aeval (z x)) p * d i = …
    simp [pderiv_X, Pi.single_apply, mul_add, sum_add_distrib, apply_ite (aeval (z x)), sum_mul]
    --> ⊢ ∑ i_1, d i_1 * (aeval (z x)) ((pderiv i_1) p) * z x i + (aeval (z x)) p * d i = d i * (aeval (z x)) p + ∑ x_1, d x_1 * (z x i * (aeval (z x)) ((pderiv x_1) p))
    rw [add_comm]; congr 1
    --> ⊢ (aeval (z x)) p * d i = d i * (aeval (z x)) p
    · ring
    --> ⊢ ∑ i_1, d i_1 * (aeval (z x)) ((pderiv i_1) p) * z x i = ∑ x_1, d x_1 * (z x i * (aeval (z x)) ((pderiv x_1) p))
    · exact sum_congr rfl fun _ _ => by ring
theorem der_fderiv {f : V → ℝ} (h : Differentiable ℝ f) (v : V) : Der v f (fderiv ℝ f · v) := fun x =>
  (h x).hasFDerivAt.hasLineDerivAt v

variable [FiniteDimensional ℝ V] [MeasurableSpace V] [BorelSpace V] {μ : Measure V} [μ.IsAddHaarMeasure]

theorem Tame.int [NormedSpace ℝ W] {f : V → W} (hf : Tame f) {Q : V → ℝ} (hc : Continuous Q) (B : ℝ) (hQ : ∀ x, ‖x‖ ≤ Q x + B) :
    Integrable (fun x => Real.exp (-Q x) • f x) μ := by
  obtain ⟨c, C, k, hC, h⟩ := hf
  --> c : Continuous f;  C : ℝ;  k : ℕ;  hC : 0 ≤ C;  h : ∀ (x : V), ‖f x‖ ≤ C * (1 + ‖x‖) ^ k
  set n := Module.finrank ℝ V + 1
  refine ((integrable_one_add_norm (μ := μ) (r := n) (by simp [n])).const_mul (C * (k + n).factorial * Real.exp (1 + B))).mono'
    (Continuous.aestronglyMeasurable (by fun_prop)) (.of_forall fun x => ?_)
  --> x : V  ⊢ ‖Real.exp (-Q x) • f x‖ ≤ C * ↑(k + n).factorial * Real.exp (1 + B) * (1 + ‖x‖) ^ (-↑n)
  have h1 := (Real.pow_div_factorial_le_exp (1 + ‖x‖) (by positivity) (k + n)).trans
    (Real.exp_le_exp.2 (show _ ≤ (1 + B) + Q x by linarith [hQ x]))
  --> h1 : (1 + ‖x‖) ^ (k + n) / ↑(k + n).factorial ≤ Real.exp (1 + B + Q x)
  rw [div_le_iff₀ (by positivity), Real.exp_add] at h1
  --> h1 : (1 + ‖x‖) ^ (k + n) ≤ Real.exp (1 + B) * Real.exp (Q x) * ↑(k + n).factorial
  rw [Real.rpow_neg (by positivity), Real.rpow_natCast, norm_smul, Real.norm_of_nonneg (Real.exp_pos _).le, Real.exp_neg,
    le_mul_inv_iff₀ (by positivity), mul_assoc, inv_mul_le_iff₀ (by positivity)]
  --> ⊢ ‖f x‖ * (1 + ‖x‖) ^ n ≤ Real.exp (Q x) * (C * ↑(k + n).factorial * Real.exp (1 + B))
  calc _ ≤ C * (1 + ‖x‖) ^ (k + n) := by rw [pow_add _ k, ← mul_assoc]; gcongr; /-> ⊢ ‖f x‖ ≤ C * (1 + ‖x‖) ^ k -/ exact h x
    _ ≤ _ := (mul_le_mul_of_nonneg_left h1 hC).trans_eq (by ring)

theorem ibp {f f' : V → 𝕜} {Q Q' : V → ℝ} {v : V} (hf : Tame f) (hf' : Tame f') (hc : Continuous Q) (hQ : ∀ x, ‖x‖ ≤ Q x + 1)
    (hQ' : Tame Q') (d : Der v f f') (dQ : Der v Q Q') :
    ∫ x, Real.exp (-Q x) • f' x ∂μ = ∫ x, Real.exp (-Q x) • Q' x • f x ∂μ := by
  have := integral_bilinear_hasLineDerivAt_right_eq_neg_left_of_integrable (μ := μ) (v := v)
    (B := ContinuousLinearMap.lsmul ℝ ℝ (E := 𝕜)) (f := fun x => Real.exp (-Q x)) (f' := fun x => -Real.exp (-Q x) * Q' x) (g := f) (g' := f')
    (by simpa [mul_smul] using (hQ'.smul hf).int (μ := μ) hc 1 hQ) (hf'.int hc 1 hQ) (hf.int hc 1 hQ)
    (fun x _ => dQ.comp (g := fun y => Real.exp (-y)) (g' := fun y => -Real.exp (-y)) (fun y => by simpa using (hasDerivAt_neg y).exp) x) (fun x _ => d x)
  --> this : ∫ (x : V), ((ContinuousLinearMap.lsmul ℝ ℝ) (Real.exp (-Q x))) (f' x) ∂μ = -∫ (x : V), ((ContinuousLinearMap.lsmul ℝ ℝ) (-Real.exp (-Q x) * Q' x)) (f x) ∂μ
  simpa [mul_smul, integral_neg] using this
end Tame

def co (x : Space) (k : Fin 3) : ℝ := x k
@[fun_prop] theorem Tame.co {V : Type*} [NormedAddCommGroup V] {f : V → Space} (h : Tame f) (k) : Tame (fun x => co (f x) k) :=
  (tame_of_le (f := fun x : Space => BEC.co x k) (by unfold BEC.co; fun_prop) (fun x => PiLp.norm_apply_le x k)).comp h
theorem nsq (x : Space) : ‖x‖ ^ 2 = ∑ k, co x k ^ 2 := by simp [EuclideanSpace.norm_sq_eq, co]
def gau (b : ℝ) (x : Space) : ℝ := Real.exp (-(|b| * ‖x‖ ^ 2))
theorem gau_pos (b x) : 0 < gau b x := Real.exp_pos _
theorem gau_le (b x) : gau b x ≤ 1 := Real.exp_le_one_iff.2 (neg_nonpos.2 (by positivity))
@[fun_prop] theorem Tame.gau {V : Type*} [NormedAddCommGroup V] {f : V → Space} (h : Tame f) (b) : Tame (fun x => gau b (f x)) :=
  (tame_of_bdd (f := BEC.gau b) (by unfold BEC.gau; fun_prop) (C := 1)
    (fun x => by rw [Real.norm_of_nonneg (gau_pos b x).le]; exact gau_le b x)).comp h

abbrev Cf (N : ℕ) := Fin N → Space
abbrev NP (N : ℕ) := MvPolynomial (Fin N × Fin 3) ℝ
variable {N : ℕ}
def dir (p : Fin N × Fin 3) : Cf N := Pi.single p.1 (EuclideanSpace.single p.2 1)
def r2 (x : Cf N) : ℝ := ∑ i, ‖x i‖ ^ 2
@[fun_prop] theorem tame_r2 : Tame (r2 (N := N)) := by unfold r2; /-> ⊢ Tame fun x => ∑ i, ‖x i‖ ^ 2 -/ fun_prop
theorem r2_nonneg (x : Cf N) : 0 ≤ r2 x := by unfold r2; /-> ⊢ 0 ≤ ∑ i, ‖x i‖ ^ 2 -/ positivity
theorem sq_le_r2 (x : Cf N) : ‖x‖ ^ 2 ≤ r2 x := by
  rw [← Real.le_sqrt (norm_nonneg _) (r2_nonneg x), pi_norm_le_iff_of_nonneg (Real.sqrt_nonneg _)]
  --> ⊢ ∀ (i : Fin N), ‖x i‖ ≤ √(r2 x)
  exact fun i => Real.le_sqrt_of_sq_le (single_le_sum (f := fun i => ‖x i‖ ^ 2) (fun _ _ => by positivity) (mem_univ i))
theorem le_r2 (x : Cf N) : ‖x‖ ≤ r2 x + 1 := by nlinarith [sq_le_r2 x, sq_nonneg (‖x‖ - 1), norm_nonneg x]
theorem r2_eq (x : Cf N) : r2 x = ∑ p : Fin N × Fin 3, co (x p.1) p.2 ^ 2 := by simp [r2, nsq, Fintype.sum_prod_type]
def ev (P : NP N) (x : Cf N) : ℝ := aeval (fun p => co (x p.1) p.2) P
@[fun_prop] theorem tame_ev (P : NP N) : Tame (ev P) := tame_aeval (fun p => by fun_prop) P
theorem co_dir (p q : Fin N × Fin 3) : co (dir p q.1) q.2 = if q = p then 1 else 0 := by
  by_cases h : q.1 = p.1 <;> simp [co, dir, Prod.ext_iff, h]
theorem der_co (v : Cf N) (i k) : Der v (fun x : Cf N => co (x i) k) fun _ => co (v i) k := der_lin (by simp [co])
theorem der_ev' (v : Cf N) (P : NP N) : Der v (ev P) fun x => ∑ p, co (v p.1) p.2 * ev (pderiv p P) x :=
  der_aeval (𝕜 := ℝ) (z := fun (x : Cf N) (p : Fin N × Fin 3) => co (x p.1) p.2) (d := fun p => co (v p.1) p.2) (fun p => der_co v p.1 p.2) P
theorem der_ev (p) (P : NP N) : Der (dir p) (ev P) (ev (pderiv p P)) := (der_ev' _ P).congr (by simp [co_dir])
theorem der_r2' (v : Cf N) : Der v r2 fun x => ∑ p : Fin N × Fin 3, co (v p.1) p.2 * (2 * co (x p.1) p.2) := fun x => by
  --> ⊢ HasDerivAt (fun t => r2 (x + t • v)) ((fun x => ∑ p, co (v p.1) p.2 * (2 * co (x p.1) p.2)) x) 0
  simp only [r2_eq, sq]
  --> ⊢ HasDerivAt (fun t => ∑ x_1, co ((x + t • v) x_1.1) x_1.2 * co ((x + t • v) x_1.1) x_1.2) (∑ p, …) 0
  exact HasDerivAt.fun_sum fun p _ => ((der_co v p.1 p.2).mul (der_co v p.1 p.2) x).congr_deriv (by ring)
theorem der_r2 (p : Fin N × Fin 3) : Der (dir p) r2 fun x => 2 * co (x p.1) p.2 := (der_r2' _).congr (by simp [co_dir])

/-- The Gaussian integral. -/
def EE (f : Cf N → ℝ) : ℝ := ∫ x, Real.exp (-r2 x) * f x
theorem Tame.intE {f : Cf N → ℝ} (h : Tame f) : Integrable fun x => Real.exp (-r2 x) * f x := h.int tame_r2.1 1 le_r2
theorem EE_add {f g : Cf N → ℝ} (hf : Tame f) (hg : Tame g) : EE (fun x => f x + g x) = EE f + EE g := by
  simp only [EE, mul_add]; /-> ⊢ ∫ (x : Cf N), Real.exp (-r2 x) * f x + Real.exp (-r2 x) * g x = (∫ (x : Cf N), Real.exp (-r2 x) * f x) + ∫ (x : Cf N), Real.exp (-r2 x) * g x -/ exact integral_add hf.intE hg.intE
theorem EE_sub {f g : Cf N → ℝ} (hf : Tame f) (hg : Tame g) : EE (fun x => f x - g x) = EE f - EE g := by
  simp only [EE, mul_sub]; /-> ⊢ ∫ (x : Cf N), Real.exp (-r2 x) * f x - Real.exp (-r2 x) * g x = (∫ (x : Cf N), Real.exp (-r2 x) * f x) - ∫ (x : Cf N), Real.exp (-r2 x) * g x -/ exact integral_sub hf.intE hg.intE
theorem EE_mul (c : ℝ) (f : Cf N → ℝ) : EE (fun x => c * f x) = c * EE f := by
  simp only [EE, mul_left_comm _ c, integral_const_mul]
theorem EE_sum {ι : Type*} (s : Finset ι) {f : ι → Cf N → ℝ} (h : ∀ i, Tame (f i)) : EE (fun x => ∑ i ∈ s, f i x) = ∑ i ∈ s, EE (f i) := by
  simp only [EE, mul_sum]; /-> ⊢ ∫ (x : Cf N), ∑ i ∈ s, Real.exp (-r2 x) * f i x = ∑ i ∈ s, ∫ (x : Cf N), Real.exp (-r2 x) * f i x -/ exact integral_finset_sum _ fun i _ => (h i).intE
theorem EE_mono {f g : Cf N → ℝ} (hf : Tame f) (hg : Tame g) (h : ∀ x, f x ≤ g x) : EE f ≤ EE g :=
  integral_mono hf.intE hg.intE fun x => mul_le_mul_of_nonneg_left (h x) (Real.exp_pos _).le
theorem EE_nonneg {f : Cf N → ℝ} (h : ∀ x, 0 ≤ f x) : 0 ≤ EE f := integral_nonneg fun x => mul_nonneg (Real.exp_pos _).le (h x)
theorem EE_congr {f g : Cf N → ℝ} (h : ∀ x, f x = g x) : EE f = EE g := congrArg _ (funext h)
theorem EE_ibp {p} {f f' : Cf N → ℝ} (d : Der (dir p) f f') (hf : Tame f) (hf' : Tame f') :
    EE f' = EE fun x => 2 * co (x p.1) p.2 * f x := ibp hf hf' tame_r2.1 le_r2 (by fun_prop) d (der_r2 p)
theorem EE_perm (f : Cf N → ℝ) (σ : Equiv.Perm (Fin N)) : EE (fun x => f (x ∘ σ)) = EE f := by
  unfold EE
  --> ⊢ ∫ (x : Cf N), Real.exp (-r2 x) * (fun x => f (x ∘ ⇑σ)) x = ∫ (x : Cf N), Real.exp (-r2 x) * f x
  rw [← ((volume_measurePreserving_piCongrLeft (fun _ => Space) σ).symm).integral_comp' (fun x => Real.exp (-r2 x) * f x)]
  --> ⊢ … = ∫ (x : Fin N → Space), Real.exp (-r2 ((MeasurableEquiv.piCongrLeft (fun x => Space) σ).symm x)) * f ((MeasurableEquiv.piCongrLeft (fun x => Space) σ).symm x)
  congr 1; ext x
  --> x : Cf N
  --> ⊢ Real.exp (-r2 x) * (fun x => f (x ∘ ⇑σ)) x = Real.exp (-r2 ((MeasurableEquiv.piCongrLeft (fun x => Space) σ).symm x)) * f ((MeasurableEquiv.piCongrLeft (fun x => Space) σ).symm x)
  have : r2 (x ∘ σ) = r2 x := Equiv.sum_comp σ fun i => ‖x i‖ ^ 2
  rw [← this]; /-> ⊢ Real.exp (-r2 (x ∘ ⇑σ)) * (fun x => f (x ∘ ⇑σ)) x = … -/ rfl
theorem ev_inj {P Q : NP N} (h : ∀ x, ev P x = ev Q x) : P = Q :=
  MvPolynomial.funext fun z => h fun i => WithLp.toLp 2 fun k => z (i, k)
def ren (σ : Equiv.Perm (Fin N)) : NP N →ₐ[ℝ] NP N := rename (Prod.map σ id)
theorem ev_ren (σ) (P : NP N) (x) : ev (ren σ P) x = ev P (x ∘ σ) := aeval_rename _ _ _

def Vi (g b : ℝ) (x : Cf N) : ℝ := ∑ i, ∑ j ∈ Iio i, g * gau b (x i - x j)
@[fun_prop] theorem tame_Vi (g b) : Tame (Vi (N := N) g b) := by unfold Vi; /-> ⊢ Tame fun x => ∑ i, ∑ j < i, g * gau b (x i - x j) -/ fun_prop
def Vt (g b : ℝ) (x : Cf N) : ℝ := r2 x / 2 + Vi g b x
def Ga (x : Cf N) : ℝ := Real.exp (-r2 x / 2)
theorem Ga_sq (x : Cf N) : Real.exp (-r2 x) = Ga x ^ 2 := by rw [Ga, sq, ← Real.exp_add]; /-> ⊢ Real.exp (-r2 x) = Real.exp (-r2 x / 2 + -r2 x / 2) -/ simp
theorem smooth_r2 : ContDiff ℝ (⊤ : ℕ∞) (r2 (N := N)) := ContDiff.sum fun i _ => (contDiff_apply ℝ Space i).norm_sq ℝ
theorem smooth_Ga : ContDiff ℝ (⊤ : ℕ∞) (Ga (N := N)) := (smooth_r2.neg.div_const 2).exp

/-- The energy above `E` of the function `f` times the Gaussian. -/
def qf (g b E : ℝ) (f : Cf N → ℝ) (f' : Fin N × Fin 3 → Cf N → ℝ) : ℝ :=
  1 / 2 * ∑ p, EE (fun x => f' p x ^ 2) + EE (fun x => (3 * N / 2 - E + Vi g b x) * f x ^ 2)

theorem energy_eq (g b E : ℝ) {f : Cf N → ℝ} {f'} (hs : ContDiff ℝ (⊤ : ℕ∞) f) (hf : Tame f) (hf' : ∀ p, Tame (f' p)) (d : ∀ p, Der (dir p) f (f' p)) :
    energy (Vt g b) (fun x => f x * Ga x) - E * ∫ x, (f x * Ga x) ^ 2 = qf g b E f f' := by
  have h1 (p x) : fderiv ℝ (fun x => f x * Ga x) x (dir p) = (f' p x - co (x p.1) p.2 * f x) * Ga x := by
    refine ((der_fderiv ((hs.mul smooth_Ga).differentiable (by simp)) _).unique ((d p).mul ((der_r2 p).comp (g := fun y => Real.exp (-y / 2))
      fun y => ((hasDerivAt_neg y).div_const 2).exp)) x).trans ?_
    --> ⊢ f' p x * Ga x + f x * (Real.exp (-r2 x / 2) * (-1 / 2) * (2 * co (x p.1) p.2)) = …
    simp only [Ga]; /-> ⊢ f' p x * Real.exp (-r2 x / 2) + … = (f' p x - co (x p.1) p.2 * f x) * Real.exp (-r2 x / 2) -/ ring
  have h2 (p) : EE (fun x => (f' p x - co (x p.1) p.2 * f x) ^ 2) = EE (fun x => f' p x ^ 2) + EE (fun x => (1 - co (x p.1) p.2 ^ 2) * f x ^ 2) := by
    have := EE_ibp ((der_co (dir p) p.1 p.2).mul ((d p).mul (d p))) (by fun_prop) (by fun_prop)
    --> this : (EE fun x => co (dir p p.1) p.2 * (f x * f x) + co (x p.1) p.2 * (f' p x * f x + f x * f' p x)) = EE fun x => 2 * co (x p.1) p.2 * (co (x p.1) p.2 * (f x * f x))
    rw [← sub_eq_zero] at this
    --> this : ((EE fun x => co (dir p p.1) p.2 * (f x * f x) + co (x p.1) p.2 * (f' p x * f x + f x * f' p x)) - EE fun x => 2 * co (x p.1) p.2 * (co (x p.1) p.2 * (f x * f x))) = 0
    rw [← add_zero (EE _), ← this, ← EE_sub, ← EE_add, ← EE_add]
    --> ⊢ (EE fun x => (f' p x - co (x p.1) p.2 * f x) ^ 2 + (co (dir p p.1) p.2 * (f x * f x) + co (x p.1) p.2 * (f' p x * f x + f x * f' p x) - 2 * co (x p.1) p.2 * (co (x p.1) p.2 * (f x * f x)))) = EE fun x => f' p x ^ 2 + (1 - co (x p.1) p.2 ^ 2) * f x ^ 2
    · exact EE_congr fun x => by simp [co_dir]; /-> x : Cf N  ⊢ (f' p x - co (x p.1) p.2 * f x) ^ 2 + (f x * f x + … - …) = … -/ ring
    --> ⊢ Tame fun x => f' p x ^ 2
    all_goals fun_prop
  have h3 : kinetic (fun x => f x * Ga x) = 1 / 2 * EE fun x => ∑ p, (f' p x - co (x p.1) p.2 * f x) ^ 2 := by
    unfold kinetic EE; congr 2; ext x
    --> x : Fin N → Space
    --> ⊢ ∑ i, ∑ k, (fderiv ℝ (fun x => f x * Ga x) x) (Pi.single i (EuclideanSpace.single k 1)) ^ 2 = Real.exp (-r2 x) * (fun x => …) x
    rw [← Fintype.sum_prod_type', mul_sum, Ga_sq]
    --> ⊢ ∑ x_1, (fderiv ℝ (fun x => f x * Ga x) x) (Pi.single x_1.1 (EuclideanSpace.single x_1.2 1)) ^ 2 = ∑ i, Ga x ^ 2 * (f' i x - co (x i.1) i.2 * f x) ^ 2
    exact sum_congr rfl fun p _ => by rw [← mul_pow, mul_comm, ← h1]; /-> p : Fin N × Fin 3;  x✝ : p ∈ univ  ⊢ (fderiv ℝ (fun x => f x * Ga x) x) (Pi.single p.1 (EuclideanSpace.single p.2 1)) ^ 2 = (fderiv ℝ (fun x => f x * Ga x) x) (dir p) ^ 2 -/ rfl
  have h4 (U : Cf N → ℝ) : ∫ x, U x * (f x * Ga x) ^ 2 = EE fun x => U x * f x ^ 2 := by
    unfold EE; congr 1; ext x; rw [Ga_sq]; /-> x : Cf N  ⊢ U x * (f x * Ga x) ^ 2 = Ga x ^ 2 * (fun x => U x * f x ^ 2) x -/ ring
  rw [energy, h3, EE_sum _ (by fun_prop), ← integral_const_mul, h4, h4, qf]
  --> ⊢ (((1 / 2 * ∑ i, EE fun x => (f' i x - co (x i.1) i.2 * f x) ^ 2) + EE fun x => Vt g b x * f x ^ 2) - EE fun x => E * f x ^ 2) = (1 / 2 * ∑ p, EE fun x => f' p x ^ 2) + EE fun x => (3 * ↑N / 2 - E + Vi g b x) * f x ^ 2
  simp only [h2, sum_add_distrib, Vt]
  --> ⊢ ((1 / 2 * ((∑ x, EE fun x_1 => f' x x_1 ^ 2) + ∑ x, EE fun x_1 => (1 - co (x_1 x.1) x.2 ^ 2) * f x_1 ^ 2) + EE fun x => (r2 x / 2 + Vi g b x) * f x ^ 2) - EE fun x => E * f x ^ 2) = (1 / 2 * ∑ x, EE fun x_1 => f' x x_1 ^ 2) + …
  rw [mul_add, add_assoc, add_sub_assoc]; congr 1
  --> ⊢ (((1 / 2 * …) + …) - EE fun x => E * f x ^ 2) = …
  rw [← EE_sum, ← EE_mul, ← EE_add, ← EE_sub]
  --> ⊢ (EE fun x => 1 / 2 * ∑ i, (1 - co (x i.1) i.2 ^ 2) * f x ^ 2 + (r2 x / 2 + Vi g b x) * f x ^ 2 - E * f x ^ 2) = …
  · exact EE_congr fun x => by rw [← sum_mul, sum_sub_distrib, ← r2_eq]; simp; /-> x : Cf N  ⊢ 2⁻¹ * ((↑N * 3 - r2 x) * f x ^ 2) + (r2 x / 2 + Vi g b x) * f x ^ 2 - E * f x ^ 2 = … -/ ring
  --> ⊢ Tame fun x => 1 / 2 * ∑ i, (1 - co (x i.1) i.2 ^ 2) * f x ^ 2 + (r2 x / 2 + Vi g b x) * f x ^ 2
  all_goals fun_prop

theorem energy_scale {V ψ : Cf N → ℝ} {E : ℝ} (hE : ∀ φ, IsState N φ → E ≤ energy V φ) (hs : ContDiff ℝ (⊤ : ℕ∞) ψ)
    (hc : HasCompactSupport ψ) (hp : ∀ i j : Fin N, ∀ x, ψ (x ∘ Equiv.swap i j) = ψ x) : E * ∫ x, ψ x ^ 2 ≤ energy V ψ := by
  by_cases h0 : ψ = 0
  --> h0 : ψ = 0
  · simp [h0, energy, kinetic]
  --> h0 : ¬ψ = 0
  obtain ⟨x, hx⟩ := Function.ne_iff.1 h0
  --> x : Cf N;  hx : ψ x ≠ 0 x
  have hn : 0 < ∫ x, ψ x ^ 2 := Continuous.integral_pos_of_hasCompactSupport_nonneg_nonzero (x := x) (hs.continuous.pow 2)
    (hc.comp_left (g := (· ^ 2)) (by simp)) (fun x => sq_nonneg _) (pow_ne_zero _ hx)
  obtain ⟨c, h⟩ : ∃ c : ℝ, c ^ 2 = (∫ x, ψ x ^ 2)⁻¹ := ⟨_, Real.sq_sqrt (by positivity)⟩
  have := hE (fun x => c * ψ x) ⟨contDiff_const.mul hs, hc.mul_left, by simp [hp], by simp [mul_pow, integral_const_mul, h, hn.ne']⟩
  --> this : E ≤ energy V fun x => c * ψ x
  rw [← le_div_iff₀ hn]; refine this.trans_eq ?_
  --> ⊢ (energy V fun x => c * ψ x) = energy V ψ / ∫ (x : Cf N), ψ x ^ 2
  simp only [energy, kinetic, fderiv_const_mul (hs.differentiable (by simp) _), ContinuousLinearMap.smul_apply, smul_eq_mul, mul_pow,
    ← mul_sum, mul_left_comm (V _), integral_const_mul, h]
  --> ⊢ 1 / 2 * ((∫ (x : Cf N), ψ x ^ 2)⁻¹ * ∫ (a : Fin N → Space), ∑ i, ∑ i_1, (fderiv ℝ ψ a) (Pi.single i (EuclideanSpace.single i_1 1)) ^ 2) + (∫ (x : Cf N), ψ x ^ 2)⁻¹ * ∫ (a : Fin N → Space), V a * ψ a ^ 2 = ((1 / 2 * ∫ (x : Fin N → Space), ∑ i, ∑ k, (fderiv ℝ ψ x) (Pi.single i (EuclideanSpace.single k 1)) ^ 2) + ∫ (x : Fin N → Space), V x * ψ x ^ 2) / ∫ (x : Cf N), ψ x ^ 2
  ring

theorem EE_lim {F : ℝ → Cf N → ℝ} {G U : Cf N → ℝ} (hU : Tame U) (hG : Tame G) (hc : Continuous F.uncurry) (h : ∀ t x, |t| ≤ 1 → |F t x| ≤ G x) :
    ContinuousAt (fun t => EE fun x => U x * F t x ^ 2) 0 := by
  have := hU.1; have := (tame_r2 (N := N)).1
  --> this✝ : Continuous U;  this : Continuous r2
  refine continuousAt_of_dominated (.of_forall fun t => Continuous.aestronglyMeasurable (by fun_prop)) ?_
    (hU.norm.mul (hG.pow 2)).intE (.of_forall fun x => Continuous.continuousAt (by fun_prop))
  --> ⊢ ∀ᶠ (x : ℝ) in nhds 0, ∀ᵐ (a : Cf N), ‖Real.exp (-r2 a) * (fun x_1 => U x_1 * F x x_1 ^ 2) a‖ ≤ Real.exp (-r2 a) * (‖U a‖ * G a ^ 2)
  filter_upwards [Metric.closedBall_mem_nhds (0 : ℝ) one_pos] with t ht
  --> t : ℝ;  ht : t ∈ Metric.closedBall 0 1
  --> ⊢ ∀ᵐ (a : Cf N), ‖Real.exp (-r2 a) * (U a * F t a ^ 2)‖ ≤ Real.exp (-r2 a) * (‖U a‖ * G a ^ 2)
  refine .of_forall fun x => ?_
  --> x : Cf N  ⊢ ‖Real.exp (-r2 x) * (U x * F t x ^ 2)‖ ≤ Real.exp (-r2 x) * (‖U x‖ * G x ^ 2)
  rw [norm_mul, norm_mul, norm_pow, Real.norm_of_nonneg (Real.exp_pos _).le]
  --> ⊢ Real.exp (-r2 x) * (‖U x‖ * ‖F t x‖ ^ 2) ≤ Real.exp (-r2 x) * (‖U x‖ * G x ^ 2)
  gcongr; /-> ⊢ ‖F t x‖ ≤ G x -/ exact h t x (by simpa using ht)

/-- Symmetric polynomials times the Gaussian have at least the lowest energy. -/
theorem poly_ge {g b E : ℝ} (hE : ∀ φ, IsState N φ → E ≤ energy (Vt g b) φ) {P : NP N} (hP : ∀ σ, ren σ P = P) :
    0 ≤ qf g b E (ev P) fun p => ev (pderiv p P) := by
  let χ : ContDiffBump (0 : ℝ) := ⟨1, 2, one_pos, one_lt_two⟩
  have sχ : ContDiff ℝ (⊤ : ℕ∞) χ := χ.contDiff
  have c1 := sχ.continuous
  --> c1 : Continuous ↑χ
  have c2 := sχ.continuous_deriv (by simp)
  --> c2 : Continuous (deriv ↑χ)
  have c3 := (tame_r2 (N := N)).1
  --> c3 : Continuous r2
  have c4 (Q : NP N) := (tame_ev Q).1
  --> c4 : ∀ (Q : NP N), Continuous (ev Q)
  obtain ⟨B, hB⟩ := c2.bounded_above_of_compact_support χ.hasCompactSupport.deriv
  --> B : ℝ;  hB : ∀ (x : ℝ), ‖deriv (↑χ) x‖ ≤ B
  have χ1 (y) : |χ y| ≤ 1 := by rw [abs_of_nonneg χ.nonneg]; /-> ⊢ ↑χ y ≤ 1 -/ exact χ.le_one
  have χ0 : χ 0 = 1 := χ.one_of_mem_closedBall (by simp [χ])
  let f (t : ℝ) (x : Cf N) := χ (t * r2 x) * ev P x
  let f' (t : ℝ) (p : Fin N × Fin 3) (x : Cf N) := deriv χ (t * r2 x) * t * (2 * co (x p.1) p.2) * ev P x + χ (t * r2 x) * ev (pderiv p P) x
  have sP (Q : NP N) : ContDiff ℝ (⊤ : ℕ∞) (ev Q) := by
    unfold ev
    --> ⊢ ContDiff ℝ ↑⊤ fun x => (aeval fun p => co (x p.1) p.2) Q
    induction Q using MvPolynomial.induction_on with
    --> a : ℝ  ⊢ ContDiff ℝ ↑⊤ fun x => (aeval fun p => co (x p.1) p.2) (C a)
    | C a => simpa using contDiff_const
    --> p q : MvPolynomial (Fin N × Fin 3) ℝ;  hp : ContDiff ℝ ↑⊤ fun x => (aeval fun p => co (x p.1) p.2) p
    --> hq : ContDiff ℝ ↑⊤ fun x => (aeval fun p => co (x p.1) p.2) q
    --> ⊢ ContDiff ℝ ↑⊤ fun x => (aeval fun p => co (x p.1) p.2) (p + q)
    | add p q hp hq => simpa using hp.add hq
    --> p : MvPolynomial (Fin N × Fin 3) ℝ;  i : Fin N × Fin 3
    --> hp : ContDiff ℝ ↑⊤ fun x => (aeval fun p => co (x p.1) p.2) p
    --> ⊢ ContDiff ℝ ↑⊤ fun x => (aeval fun p => co (x p.1) p.2) (p * X i)
    | mul_X p i hp => simp only [map_mul, aeval_X]; /-> ⊢ ContDiff ℝ ↑⊤ fun x => (aeval fun p => co (x p.1) p.2) p * co (x i.1) i.2 -/ exact hp.mul (by unfold co; /-> ⊢ ContDiff ℝ ↑⊤ fun x => (x i.1).ofLp i.2 -/ fun_prop)
  have h1 (t : ℝ) (ht : 0 < t) : 0 ≤ qf g b E (f t) (f' t) := by
    have s : ContDiff ℝ (⊤ : ℕ∞) (f t) := (sχ.comp (contDiff_const.mul smooth_r2)).mul (sP P)
    have t1 : Tame fun x : Cf N => χ (t * r2 x) := (tame_of_bdd c1 χ1).comp (by fun_prop)
    have t2 : Tame fun x : Cf N => deriv χ (t * r2 x) := (tame_of_bdd c2 hB).comp (by fun_prop)
    rw [← energy_eq g b E s (t1.mul (tame_ev _)) (f' := f' t) (fun p => (((t2.mul (tame_const _)).mul (by fun_prop)).mul (tame_ev _)).add (t1.mul (tame_ev _)))
      (fun p => ((der_r2 p).comp (g := fun y => χ (t * y)) (g' := fun y => deriv χ (t * y) * t)
        fun y => (sχ.differentiable (by simp) _).hasDerivAt.comp y (hasDerivAt_const_mul t)).mul (der_ev p P)), sub_nonneg]
    --> ⊢ E * ∫ (x : Cf N), (f t x * Ga x) ^ 2 ≤ energy (Vt g b) fun x => f t x * Ga x
    refine energy_scale hE (s.mul smooth_Ga) (.intro (isCompact_closedBall 0 (2 / t + 1)) fun x hx => ?_) fun i j x => ?_
    --> x : Cf N;  hx : x ∉ Metric.closedBall 0 (2 / t + 1)  ⊢ f t x * Ga x = 0
    · have : 2 / t ≤ r2 x := by simp at hx; /-> hx : 2 / t + 1 < ‖x‖ -/ linarith [le_r2 x]
      have : χ (t * r2 x) = 0 := χ.zero_of_le_dist (by rw [dist_zero_right]; /-> ⊢ χ.rOut ≤ ‖t * r2 x‖ -/ exact ((div_le_iff₀' ht).1 this).trans (le_abs_self _))
      simp [f, this]
    --> i j : Fin N;  x : Fin N → Space
    --> ⊢ f t (x ∘ ⇑(Equiv.swap i j)) * Ga (x ∘ ⇑(Equiv.swap i j)) = f t x * Ga x
    · have : r2 (x ∘ Equiv.swap i j) = r2 x := Equiv.sum_comp _ fun i => ‖x i‖ ^ 2
      simp only [f, Ga, this, ← ev_ren, hP]
  have h2 : ContinuousAt (fun t => qf g b E (f t) (f' t)) 0 := by
    refine (continuousAt_const.mul (tendsto_finset_sum _ fun p _ => ?_)).add (EE_lim (by fun_prop) (tame_ev P).norm (by unfold Function.uncurry f; fun_prop) fun t x _ => ?_)
    --> p : Fin N × Fin 3;  x✝ : p ∈ univ
    --> ⊢ Filter.Tendsto (fun t => EE fun x => f' t p x ^ 2) (nhds 0) (nhds (EE fun x => f' 0 p x ^ 2))
    · have := EE_lim (F := fun t => f' t p) (tame_const 1) (G := fun x => B * 1 * ‖2 * co (x p.1) p.2‖ * ‖ev P x‖ + 1 * ‖ev (pderiv p P) x‖) (by fun_prop)
        (by unfold Function.uncurry f' co; fun_prop) fun t x ht => norm_add_le_of_le (E := ℝ)
          (norm_mul_le_of_le (norm_mul_le_of_le (norm_mul_le_of_le (hB _) ht) le_rfl) le_rfl) (norm_mul_le_of_le (χ1 _) le_rfl)
      --> this : ContinuousAt (fun t => EE fun x => 1 * f' t p x ^ 2) 0
      simpa only [one_mul] using this.tendsto
    --> t : ℝ;  x : Cf N;  x✝ : |t| ≤ 1  ⊢ |f t x| ≤ ‖ev P x‖
    · exact (norm_mul_le_of_le (α := ℝ) (χ1 _) le_rfl).trans_eq (one_mul _)
  have := ge_of_tendsto (h2.tendsto.mono_left (nhdsWithin_le_nhds (s := Set.Ioi 0))) (eventually_nhdsWithin_of_forall h1)
  --> this : 0 ≤ qf g b E (f 0) (f' 0)
  simpa [f, f', χ0] using this

end BEC
end

/-! ## Approximation by polynomials, and the centre of mass -/
noncomputable section
namespace BEC
open MeasureTheory MvPolynomial Finset
variable {N : ℕ}

@[simp] theorem ev_add (P Q : NP N) (x) : ev (P + Q) x = ev P x + ev Q x := map_add _ _ _
@[simp] theorem ev_sub (P Q : NP N) (x) : ev (P - Q) x = ev P x - ev Q x := map_sub _ _ _
@[simp] theorem ev_mul (P Q : NP N) (x) : ev (P * Q) x = ev P x * ev Q x := map_mul _ _ _
@[simp] theorem ev_smul (c : ℝ) (P : NP N) (x) : ev (c • P) x = c * ev P x := map_smul _ _ _
@[simp] theorem ev_X (p) (x : Cf N) : ev (X p) x = co (x p.1) p.2 := aeval_X _ _
@[simp] theorem ev_C (c) (x : Cf N) : ev (C c) x = c := aeval_C _ _
@[simp] theorem ev_sum {ι : Type*} (s : Finset ι) (P : ι → NP N) (x) : ev (∑ i ∈ s, P i) x = ∑ i ∈ s, ev (P i) x := map_sum _ _ _

theorem cont_Ga : Continuous (Ga (N := N)) := smooth_Ga.continuous
theorem Tame.mem {f : Cf N → ℝ} (h : Tame f) : MemLp (fun x => f x * Ga x) 2 :=
  (memLp_two_iff_integrable_sq (h.1.mul cont_Ga).aestronglyMeasurable).2 (by simpa [Ga_sq, mul_pow, mul_comm] using (h.pow 2).intE)

theorem zero_of_char {h : Cf N → ℝ} (hi : Integrable h) (hz : ∀ L : StrongDual ℝ (Cf N), ∫ x, h x • Complex.exp (L x * Complex.I) = 0) : h =ᵐ[volume] 0 := by
  have := isFiniteMeasure_withDensity_ofReal hi.2
  --> this : IsFiniteMeasure (volume.withDensity fun x => ENNReal.ofReal (h x))
  have := isFiniteMeasure_withDensity_ofReal hi.neg.2
  --> this : IsFiniteMeasure (volume.withDensity fun x => ENNReal.ofReal ((-h) x))
  have e : volume.withDensity (fun x => ENNReal.ofReal (h x)) = volume.withDensity (fun x => ENNReal.ofReal ((-h) x)) := by
    refine Measure.ext_of_charFunDual (funext fun L => ?_)
    --> L : StrongDual ℝ (Cf N)
    --> ⊢ charFunDual … L = charFunDual (volume.withDensity fun x => ENNReal.ofReal ((-h) x)) L
    have i (g : Cf N → ℝ) (hg : Integrable g) : Integrable fun x => (ENNReal.ofReal (g x)).toReal • Complex.exp (L x * Complex.I) :=
      by
      have := (hg.pos_part.ofReal (𝕜 := ℂ)).mul_bdd (g := fun x => Complex.exp (L x * Complex.I)) (c := 1) (Continuous.aestronglyMeasurable (by fun_prop)) (by simp)
      --> this : Integrable (fun x => ↑(max (g x) 0) * Complex.exp (↑(L x) * Complex.I)) volume
      simpa [ENNReal.toReal_ofReal'] using this
    rw [charFunDual_apply, charFunDual_apply, integral_withDensity_eq_integral_toReal_smul₀ hi.aemeasurable.ennreal_ofReal (by simp),
      integral_withDensity_eq_integral_toReal_smul₀ hi.neg.aemeasurable.ennreal_ofReal (by simp), ← sub_eq_zero, ← integral_sub (i _ hi) (i _ hi.neg), ← hz L]
    --> ⊢ ∫ (a : Cf N), (ENNReal.ofReal (h a)).toReal • Complex.exp (↑(L a) * Complex.I) - (ENNReal.ofReal ((-h) a)).toReal • Complex.exp (↑(L a) * Complex.I) = ∫ (x : Cf N), h x • Complex.exp (↑(L x) * Complex.I)
    simp only [← sub_smul, ENNReal.toReal_ofReal', Pi.neg_apply, max_zero_sub_max_neg_zero_eq_self]
  filter_upwards [(withDensity_eq_iff_of_sigmaFinite hi.aemeasurable.ennreal_ofReal hi.neg.aemeasurable.ennreal_ofReal).1 e] with x hx
  --> x : Cf N;  hx : ENNReal.ofReal (h x) = ENNReal.ofReal ((-h) x)  ⊢ h x = 0 x
  have := congrArg ENNReal.toReal hx
  --> this : (ENNReal.ofReal (h x)).toReal = (ENNReal.ofReal ((-h) x)).toReal
  rwa [ENNReal.toReal_ofReal', ENNReal.toReal_ofReal', ← sub_eq_zero, Pi.neg_apply, max_zero_sub_max_neg_zero_eq_self] at this

theorem zero_of_moments {f : Cf N → ℝ} (hf : MemLp f 2) (hz : ∀ P : NP N, ∫ x, f x * (ev P x * Ga x) = 0) : f =ᵐ[volume] 0 := by
  have cG := cont_Ga (N := N)
  --> cG : Continuous Ga
  have i (L : StrongDual ℝ (Cf N)) : Integrable fun x => f x * (Real.exp |L x| * Ga x) := by
    refine hf.integrable_mul ((memLp_two_iff_integrable_sq (Continuous.aestronglyMeasurable (by fun_prop))).2 ?_)
    --> ⊢ Integrable (fun x => (Real.exp |L x| * Ga x) ^ 2) volume
    have := (tame_r2 (N := N)).1
    --> this : Continuous r2
    refine ((tame_const (1 : ℝ)).int (Q := fun x => r2 x - 2 * |L x|) (by fun_prop) ((‖L‖ + 1) ^ 2) fun x => ?_).congr (.of_forall fun x => ?_)
    --> x : Cf N  ⊢ ‖x‖ ≤ r2 x - 2 * |L x| + (‖L‖ + 1) ^ 2
    · have : |L x| ≤ _ := L.le_opNorm x
      --> this : |L x| ≤ ‖L‖ * ‖x‖
      nlinarith [sq_le_r2 x, sq_nonneg (‖x‖ - ‖L‖ - 1), norm_nonneg x]
    --> x : Cf N
    --> ⊢ (fun x => Real.exp (-(r2 x - 2 * |L x|)) • 1) x = (fun x => (Real.exp |L x| * Ga x) ^ 2) x
    · simp only [Ga, sq, ← Real.exp_add, smul_eq_mul, mul_one]; congr 1; /-> ⊢ -(r2 x - 2 * |L x|) = |L x| + -r2 x / 2 + (|L x| + -r2 x / 2) -/ ring
  have := zero_of_char (h := fun x => f x * Ga x) (by simpa using i 0) fun L => by
    --> L : StrongDual ℝ (Cf N)  ⊢ ∫ (x : Cf N), (f x * Ga x) • Complex.exp (↑(L x) * Complex.I) = 0
    obtain ⟨P, hP⟩ : ∃ P : NP N, ∀ x, ev P x = L x := ⟨∑ p, L (dir p) • X p, fun x => by
      --> x : Cf N  ⊢ ev (∑ p, L (dir p) • X p) x = L x
      have : x = ∑ p : Fin N × Fin 3, co (x p.1) p.2 • dir p := by
        ext i k; have := fun p => co_dir p (i, k); simp only [co] at this; /-> i : Fin N;  k : Fin 3;  this : ∀ (p : Fin N × Fin 3), (dir p i).ofLp k = if (i, k) = p then 1 else 0  ⊢ (x i).ofLp k = ((∑ p, co (x p.1) p.2 • dir p) i).ofLp k -/ simp [this, co]
      conv_rhs => rw [this]
      --> ⊢ ev (∑ p, L (dir p) • X p) x = L (∑ p, co (x p.1) p.2 • dir p)
      simp [mul_comm]⟩
    have hs (x) : HasSum (fun n : ℕ => |f x * Ga x| * (|L x| ^ n / n.factorial)) (|f x * Ga x| * Real.exp |L x|) := by
      rw [Real.exp_eq_exp_ℝ]; /-> ⊢ HasSum (fun n => |f x * Ga x| * (|L x| ^ n / ↑n.factorial)) (|f x * Ga x| * NormedSpace.exp |L x|) -/ exact (NormedSpace.expSeries_div_hasSum_exp |L x|).mul_left _
    refine (hasSum_integral_of_dominated_convergence (F := fun (n : ℕ) x => (f x * Ga x) • ((L x * Complex.I) ^ n / n.factorial))
      (fun n x => |f x * Ga x| * (|L x| ^ n / n.factorial)) (fun n => AEStronglyMeasurable.fun_smul (f := fun x => f x * Ga x) (g := fun x => (L x * Complex.I) ^ n / n.factorial) (hf.1.mul cG.aestronglyMeasurable) (Continuous.aestronglyMeasurable (by fun_prop)))
      (by simp) (.of_forall fun x => (hs x).summable) ?_ (.of_forall fun x => ?_)).unique ?_
    --> ⊢ Integrable (fun a => ∑' (n : ℕ), |f a * Ga a| * (|L a| ^ n / ↑n.factorial)) volume
    · refine (i L).abs.congr (.of_forall fun x => ?_)
      --> x : Cf N  ⊢ (fun a => |f a * (Real.exp |L a| * Ga a)|) x = … x
      simp only [(hs x).tsum_eq]; simp only [abs_mul, Real.abs_exp]; /-> ⊢ |f x| * (Real.exp |L x| * |Ga x|) = |f x| * |Ga x| * Real.exp |L x| -/ ring
    --> x : Cf N
    --> ⊢ HasSum (fun n => (f x * Ga x) • ((↑(L x) * Complex.I) ^ n / ↑n.factorial)) ((f x * Ga x) • Complex.exp (↑(L x) * Complex.I))
    · rw [Complex.exp_eq_exp_ℂ]; /-> ⊢ HasSum … ((f x * Ga x) • NormedSpace.exp (↑(L x) * Complex.I)) -/ exact (NormedSpace.expSeries_div_hasSum_exp (L x * Complex.I)).const_smul _
    --> ⊢ HasSum (fun n => ∫ (a : Cf N), (f a * Ga a) • ((↑(L a) * Complex.I) ^ n / ↑n.factorial)) 0
    · convert hasSum_zero with n
      --> n : ℕ  ⊢ ∫ (a : Cf N), (f a * Ga a) • ((↑(L a) * Complex.I) ^ n / ↑n.factorial) = 0
      have e (x) : (f x * Ga x) • ((L x * Complex.I) ^ n / n.factorial) = (f x * (ev (P ^ n) x * Ga x)) • (Complex.I ^ n / n.factorial) := by
        rw [show ev (P ^ n) x = ev P x ^ n from map_pow _ _ _, hP]; simp; /-> ⊢ ↑(f x) * ↑(Ga x) * … = ↑(f x) * (↑(L x) ^ n * ↑(Ga x)) * (Complex.I ^ n / ↑n.factorial) -/ ring
      simp only [e, integral_smul_const, hz, zero_smul]
  --> this : (fun x => f x * Ga x) =ᵐ[volume] 0
  filter_upwards [this] with x hx
  --> x : Cf N;  hx : f x * Ga x = 0 x  ⊢ f x = 0 x
  simpa [Ga] using hx

theorem inner_mem {f g : Cf N → ℝ} (hf : Tame f) (hg : Tame g) : inner ℝ (hf.mem.toLp _) (hg.mem.toLp _) = EE fun x => f x * g x := by
  refine integral_congr_ae ?_
  --> ⊢ (fun a => inner ℝ (↑↑… a) (↑↑… a)) =ᵐ[volume] fun x => Real.exp (-r2 x) * (fun x => f x * g x) x
  filter_upwards [hf.mem.coeFn_toLp, hg.mem.coeFn_toLp] with x h1 h2
  --> x : Cf N;  h1 : ↑↑(MemLp.toLp (fun x => f x * Ga x) ⋯) x = f x * Ga x
  --> h2 : ↑↑(MemLp.toLp (fun x => g x * Ga x) ⋯) x = g x * Ga x
  --> ⊢ inner ℝ (… x) (… x) = Real.exp (-r2 x) * (f x * g x)
  simp [h1, h2, Ga_sq]; /-> ⊢ g x * Ga x * (f x * Ga x) = Ga x ^ 2 * (f x * g x) -/ ring

def toL : NP N →ₗ[ℝ] Lp ℝ 2 (volume : Measure (Cf N)) where
  toFun P := (tame_ev P).mem.toLp _
  map_add' P Q := by rw [← MemLp.toLp_add]; congr 1; ext x; /-> x : Cf N  ⊢ ev (P + Q) x * Ga x = ((fun x => ev P x * Ga x) + fun x => ev Q x * Ga x) x -/ simp [add_mul]
  map_smul' c P := by rw [← MemLp.toLp_const_smul]; congr 1; ext x; /-> x : Cf N  ⊢ ev (c • P) x * Ga x = ((RingHom.id ℝ) c • fun x => ev P x * Ga x) x -/ simp [mul_assoc]

theorem exists_proj {f : Cf N → ℝ} (hf : Tame f) {η : ℝ} (hη : 0 < η) : ∃ (d : ℕ) (P : NP N), P.totalDegree ≤ d ∧
    EE (fun x => (f x - ev P x) ^ 2) ≤ η ∧ ∀ Q : NP N, Q.totalDegree ≤ d → EE (fun x => ev Q x * f x) = EE fun x => ev Q x * ev P x := by
  have hd : (LinearMap.range (toL (N := N))).topologicalClosure = ⊤ := by
    rw [Submodule.topologicalClosure_eq_top_iff, Submodule.eq_bot_iff]
    --> ⊢ ∀ x ∈ toL.rangeᗮ, x = 0
    refine fun u hu => Lp.eq_zero_iff_ae_eq_zero.2 (zero_of_moments (Lp.memLp u) fun P => (integral_congr_ae ?_).trans (hu _ ⟨P, rfl⟩))
    --> u : ↥(Lp ℝ 2 volume);  hu : u ∈ toL.rangeᗮ;  P : NP N
    --> ⊢ (fun x => ↑↑u x * (ev P x * Ga x)) =ᵐ[volume] fun a => inner ℝ (↑↑(toL P) a) (↑↑u a)
    filter_upwards [(tame_ev P).mem.coeFn_toLp] with x hx
    --> x : Cf N;  hx : ↑↑(MemLp.toLp (fun x => ev P x * Ga x) ⋯) x = ev P x * Ga x
    --> ⊢ ↑↑u x * (ev P x * Ga x) = inner ℝ (↑↑(toL P) x) (↑↑u x)
    simp [toL, hx]
  set u := hf.mem.toLp _
  obtain ⟨_, ⟨P0, rfl⟩, h0⟩ := Metric.mem_closure_iff.1 (Submodule.dense_iff_topologicalClosure_eq_top.2 hd u) _ (Real.sqrt_pos.2 hη)
  --> P0 : NP N;  h0 : dist u (toL P0) < √η
  let K := (restrictTotalDegree (Fin N × Fin 3) ℝ P0.totalDegree).map toL
  obtain ⟨_, ⟨P, hP, rfl⟩, ho⟩ := Submodule.HasOrthogonalProjection.exists_orthogonal (K := K) u
  --> P : NP N;  hP : P ∈ ↑(restrictTotalDegree (Fin N × Fin 3) ℝ (totalDegree P0));  ho : u - toL P ∈ Kᗮ
  have hm (Q : NP N) (h : Q.totalDegree ≤ P0.totalDegree) : toL Q ∈ K := ⟨Q, (mem_restrictTotalDegree _ _ _).2 h, rfl⟩
  replace hP := (mem_restrictTotalDegree _ _ _).1 hP
  --> hP : totalDegree P ≤ totalDegree P0
  refine ⟨_, P, hP, ?_, fun Q hQ => ?_⟩
  --> ⊢ (EE fun x => (f x - ev P x) ^ 2) ≤ η
  · have h1 := norm_add_sq_eq_norm_sq_add_norm_sq_real (ho _ (K.sub_mem (hm P hP) (hm P0 le_rfl)))
    --> h1 : ‖toL P - toL P0 + (u - toL P)‖ * ‖toL P - toL P0 + (u - toL P)‖ = ‖toL P - toL P0‖ * ‖toL P - toL P0‖ + ‖u - toL P‖ * ‖u - toL P‖
    rw [sub_add_sub_cancel'] at h1
    --> h1 : ‖u - toL P0‖ * ‖u - toL P0‖ = ‖toL P - toL P0‖ * ‖toL P - toL P0‖ + ‖u - toL P‖ * ‖u - toL P‖
    rw [dist_eq_norm, Real.lt_sqrt (norm_nonneg _)] at h0
    --> h0 : ‖u - toL P0‖ ^ 2 < η
    have e : u - toL P = (hf.sub (tame_ev P)).mem.toLp _ := by
      refine (MemLp.toLp_sub hf.mem (tame_ev P).mem).symm.trans ?_; congr 1; ext x; /-> x : Cf N  ⊢ ((fun x => f x * Ga x) - fun x => ev P x * Ga x) x = (f x - ev P x) * Ga x -/ simp [sub_mul]
    --> e : u - toL P = MemLp.toLp (fun x => (f x - ev P x) * Ga x) ⋯
    simp only [sq]
    --> ⊢ (EE fun x => (f x - ev P x) * (f x - ev P x)) ≤ η
    rw [← inner_mem (hf.sub (tame_ev P)) (hf.sub (tame_ev P)), ← e, real_inner_self_eq_norm_mul_norm]
    --> ⊢ ‖u - toL P‖ * ‖u - toL P‖ ≤ η
    linarith [mul_self_nonneg ‖toL P - toL P0‖]
  --> Q : NP N;  hQ : totalDegree Q ≤ totalDegree P0
  · rw [← inner_mem (tame_ev Q) hf, ← inner_mem (tame_ev Q) (tame_ev P), ← sub_eq_zero, ← inner_sub_right]
    --> ⊢ inner ℝ (MemLp.toLp (fun x => ev Q x * Ga x) ⋯) (MemLp.toLp (fun x => f x * Ga x) ⋯ - MemLp.toLp (fun x => ev P x * Ga x) ⋯) = 0
    exact ho _ (hm Q hQ)

theorem deg_pderiv {σ : Type*} {P : MvPolynomial σ ℝ} {p : σ} {m} (h : m ∈ (pderiv p P).support) : (m.sum fun _ e => e) + 1 ≤ P.totalDegree := by
  rw [mem_support_iff, coeff_pderiv] at h
  --> h : coeff (m + fun₀ | p => 1) P * (↑(m p) + 1) ≠ 0
  simpa [Finsupp.sum_add_index'] using le_totalDegree (mem_support_iff.2 (left_ne_zero_of_mul h))
theorem deg_pderiv_le {σ : Type*} (P : MvPolynomial σ ℝ) (p : σ) : (pderiv p P).totalDegree ≤ P.totalDegree - 1 :=
  Finset.sup_le fun m h => by have := deg_pderiv h; /-> this : (m.sum fun x e => e) + 1 ≤ P.totalDegree  ⊢ (m.sum fun x e => e) ≤ P.totalDegree - 1 -/ omega
theorem pderiv_deg0 {σ : Type*} {P : MvPolynomial σ ℝ} (h : P.totalDegree = 0) (p : σ) : pderiv p P = 0 := by
  rw [totalDegree_eq_zero_iff_eq_C.1 h, pderiv_C]

theorem EE_close {U f F : Cf N → ℝ} (hU : Tame U) (hf : Tame f) (hF : Tame F) {B δ : ℝ} (hB : ∀ x, |U x| ≤ B) (h0 : 0 < δ) (h1 : δ ≤ 1)
    (n : EE (fun x => f x ^ 2) = 1) (c : EE (fun x => (f x - F x) ^ 2) ≤ δ ^ 2) :
    EE (fun x => U x * F x ^ 2) ≤ EE (fun x => U x * f x ^ 2) + 3 * B * δ := by
  have B0 : 0 ≤ B := (abs_nonneg _).trans (hB 0)
  have := EE_mono (f := fun x => δ * (U x * F x ^ 2)) (g := fun x => δ * (U x * f x ^ 2) + B * (δ ^ 2 * f x ^ 2 + 2 * (f x - F x) ^ 2)) (by fun_prop) (by fun_prop) fun x => by
    --> x : Cf N  ⊢ δ * (U x * F x ^ 2) ≤ δ * (U x * f x ^ 2) + B * (δ ^ 2 * f x ^ 2 + 2 * (f x - F x) ^ 2)
    have : |δ * (F x ^ 2 - f x ^ 2)| ≤ δ ^ 2 * f x ^ 2 + 2 * (f x - F x) ^ 2 := abs_le.2
      ⟨by nlinarith [sq_nonneg (δ * f x - (f x - F x)), sq_nonneg (f x - F x)], by nlinarith [sq_nonneg (δ * f x + (f x - F x)), sq_nonneg (f x - F x)]⟩
    have := (le_abs_self _).trans (norm_mul_le_of_le (α := ℝ) (hB x) this)
    --> this : U x * (δ * (F x ^ 2 - f x ^ 2)) ≤ B * (δ ^ 2 * f x ^ 2 + 2 * (f x - F x) ^ 2)
    linarith
  --> this : (EE fun x => δ * (U x * F x ^ 2)) ≤ EE fun x => δ * (U x * f x ^ 2) + B * (δ ^ 2 * f x ^ 2 + 2 * (f x - F x) ^ 2)
  rw [EE_add (by fun_prop) (by fun_prop), EE_mul, EE_mul, EE_mul, EE_add (by fun_prop) (by fun_prop), EE_mul, EE_mul, n] at this
  --> this : (δ * EE fun x => U x * F x ^ 2) ≤ (δ * EE fun x => U x * f x ^ 2) + B * (δ ^ 2 * 1 + 2 * EE fun x => (f x - F x) ^ 2)
  exact le_of_mul_le_mul_left (by nlinarith) h0

/-- Every state is close, in norm and in energy, to a symmetric polynomial times the Gaussian. -/
theorem approx (g b E : ℝ) {ψ : Cf N → ℝ} (hψ : IsState N ψ) {η : ℝ} (hη : 0 < η) : ∃ P : NP N, (∀ σ, ren σ P = P) ∧
    (∫ x, (ψ x - ev P x * Ga x) ^ 2) ≤ η ^ 2 ∧ |EE (fun x => ev P x ^ 2) - 1| ≤ η ∧
    qf g b E (ev P) (fun p => ev (pderiv p P)) ≤ energy (Vt g b) ψ - E + η := by
  obtain ⟨hs, hc, hp, hn⟩ := hψ
  --> hs : ContDiff ℝ (↑⊤) ψ;  hc : HasCompactSupport ψ
  --> hp : ∀ (i j : Fin N) (x : Fin N → Space), ψ (x ∘ ⇑(Equiv.swap i j)) = ψ x
  --> hn : ∫ (x : Fin N → Space), ψ x ^ 2 = 1
  have G0 (x : Cf N) : Ga x ≠ 0 := (Real.exp_pos _).ne'
  obtain ⟨f, sf, cf, rfl⟩ : ∃ f : Cf N → ℝ, ContDiff ℝ (⊤ : ℕ∞) f ∧ HasCompactSupport f ∧ ψ = fun x => f x * Ga x :=
    ⟨fun x => ψ x * (Ga x)⁻¹, hs.mul (smooth_Ga.inv G0), hc.mul_right, by simp [G0]⟩
  --> ⊢ ∃ P, … ∧ ∫ (x : Cf N), ((fun x => f x * Ga x) x - ev P x * Ga x) ^ 2 ≤ η ^ 2 ∧ |(EE fun x => ev P x ^ 2) - 1| ≤ η ∧ … ≤ (energy (Vt g b) fun x => f x * Ga x) - E + η
  have hf := tame_of_cpt sf.continuous cf
  --> hf : Tame f
  obtain ⟨f', hf', df⟩ : ∃ f' : Fin N × Fin 3 → Cf N → ℝ, (∀ p, Tame (f' p)) ∧ ∀ p, Der (dir p) f (f' p) :=
    ⟨_, fun p => tame_of_cpt ((sf.continuous_fderiv (by simp)).clm_apply continuous_const) (cf.fderiv_apply ℝ (dir p)),
      fun p => der_fderiv (sf.differentiable (by simp)) (dir p)⟩
  have he := energy_eq g b E sf hf hf' df
  --> he : (energy (Vt g b) fun x => f x * Ga x) - E * ∫ (x : Cf N), (f x * Ga x) ^ 2 = qf g b E f f'
  rw [hn, mul_one] at he
  --> he : (energy (Vt g b) fun x => f x * Ga x) - E = qf g b E f f'
  have n : EE (fun x => f x ^ 2) = 1 := by simpa [EE, Ga_sq, mul_pow, mul_comm] using hn
  have pf (σ : Equiv.Perm (Fin N)) : ∀ x, f (x ∘ σ) = f x := by
    induction σ using Equiv.Perm.swap_induction_on with
    --> ⊢ ∀ (x : Fin N → Space), f (x ∘ ⇑1) = f x
    | one => simp
    | swap_mul σ i j _ ih =>
      --> i j : Fin N;  a✝ : i ≠ j;  ih : ∀ (x : Fin N → Space), f (x ∘ ⇑σ) = f x
      --> ⊢ ∀ (x : Fin N → Space), f (x ∘ ⇑(Equiv.swap i j * σ)) = f x
      refine fun x => (ih (x ∘ Equiv.swap i j)).trans ?_
      --> x : Fin N → Space  ⊢ f (x ∘ ⇑(Equiv.swap i j)) = f x
      have : r2 (x ∘ Equiv.swap i j) = r2 x := Equiv.sum_comp _ fun i => ‖x i‖ ^ 2
      simpa [Ga, this] using hp i j x
  obtain ⟨B, B0, hB⟩ : ∃ B, 0 ≤ B ∧ ∀ x : Cf N, |3 * N / 2 - E + Vi g b x| ≤ B := ⟨‖3 * N / 2 - E‖ + ∑ i : Fin N, ∑ j ∈ Iio i, ‖g‖ * 1, by positivity, fun x =>
    norm_add_le_of_le (E := ℝ) le_rfl (norm_sum_le_of_le _ fun i _ => norm_sum_le_of_le _ fun j _ =>
      norm_mul_le_of_le le_rfl ((Real.norm_of_nonneg (gau_pos _ _).le).trans_le (gau_le _ _)))⟩
  obtain ⟨δ, h0, h1, h2⟩ : ∃ δ : ℝ, 0 < δ ∧ δ ≤ 1 ∧ δ ≤ η / (3 * (B + 1)) := ⟨min 1 (η / (3 * (B + 1))), by positivity, min_le_left _ _, min_le_right _ _⟩
  rw [le_div_iff₀ (by positivity)] at h2
  --> h2 : δ * (3 * (B + 1)) ≤ η
  have Bδ := mul_nonneg B0 h0.le
  --> Bδ : 0 ≤ B * δ
  obtain ⟨d, P, hd, hP, ho⟩ := exists_proj hf (pow_pos h0 2)
  --> d : ℕ;  P : NP N;  hd : totalDegree P ≤ d;  hP : (EE fun x => (f x - ev P x) ^ 2) ≤ δ ^ 2
  --> ho : ∀ (Q : NP N), totalDegree Q ≤ d → (EE fun x => ev Q x * f x) = EE fun x => ev Q x * ev P x
  refine ⟨P, fun σ => ?_, ?_, ?_, ?_⟩
  --> σ : Equiv.Perm (Fin N)  ⊢ (ren σ) P = P
  · have dr (σ) (Q : NP N) (h : Q.totalDegree ≤ d) : (ren σ Q).totalDegree ≤ d := (totalDegree_rename_le _ _).trans h
    obtain ⟨Q, hQ⟩ : ∃ Q, Q = ren σ P - P := ⟨_, rfl⟩
    have dQ : Q.totalDegree ≤ d := hQ ▸ (totalDegree_sub _ _).trans (max_le (dr _ _ hd) hd)
    have e := ho _ (dr σ.symm Q dQ)
    --> e : (EE fun x => ev ((ren (Equiv.symm σ)) Q) x * f x) = EE fun x => ev ((ren (Equiv.symm σ)) Q) x * ev P x
    rw [← EE_perm _ σ, eq_comm, ← EE_perm _ σ] at e
    --> e : (EE fun x => ev ((ren (Equiv.symm σ)) Q) (x ∘ ⇑σ) * ev P (x ∘ ⇑σ)) = EE fun x => ev ((ren (Equiv.symm σ)) Q) (x ∘ ⇑σ) * f (x ∘ ⇑σ)
    simp only [ev_ren, Function.comp_assoc, Equiv.self_comp_symm, Function.comp_id, pf] at e
    --> e : (EE fun x => ev Q x * ev P (x ∘ ⇑σ)) = EE fun x => ev Q x * f x
    rw [ho Q dQ, ← sub_eq_zero] at e
    --> e : ((EE fun x => ev Q x * ev P (x ∘ ⇑σ)) - EE fun x => ev Q x * ev P x) = 0
    simp only [← ev_ren] at e
    --> e : ((EE fun x => ev Q x * ev ((ren σ) P) x) - EE fun x => ev Q x * ev P x) = 0
    rw [← EE_sub (by fun_prop) (by fun_prop)] at e
    --> e : (EE fun x => ev Q x * ev ((ren σ) P) x - ev Q x * ev P x) = 0
    simp only [← mul_sub, ← ev_sub, ← hQ] at e
    --> e : (EE fun x => ev Q x * ev Q x) = 0
    have t : Tame fun x => ev Q x * ev Q x := by fun_prop
    have := (Continuous.ae_eq_iff_eq volume (tame_r2.1.neg.rexp.mul t.1) (continuous_const (y := 0))).1
      ((integral_eq_zero_iff_of_nonneg (fun x => mul_nonneg (Real.exp_pos _).le (mul_self_nonneg _)) t.intE).1 e)
    --> this : ((fun y => Real.exp ((-r2) y)) * fun x => ev Q x * ev Q x) = fun x => 0
    exact ev_inj fun x => by simpa [hQ, sub_eq_zero] using congrFun this x
  --> ⊢ ∫ (x : Cf N), ((fun x => f x * Ga x) x - ev P x * Ga x) ^ 2 ≤ η ^ 2
  · refine le_trans (le_of_eq ?_) (hP.trans (by gcongr; /-> ⊢ δ ≤ η -/ linarith))
    --> ⊢ ∫ (x : Cf N), ((fun x => f x * Ga x) x - ev P x * Ga x) ^ 2 = EE fun x => (f x - ev P x) ^ 2
    unfold EE; congr 1; ext x; rw [Ga_sq]; /-> x : Cf N  ⊢ ((fun x => f x * Ga x) x - ev P x * Ga x) ^ 2 = Ga x ^ 2 * (fun x => (f x - ev P x) ^ 2) x -/ ring
  --> ⊢ |(EE fun x => ev P x ^ 2) - 1| ≤ η
  · have a := EE_close (tame_const 1) hf (tame_ev P) (B := 1) (by simp) h0 h1 n hP
    --> a : (EE fun x => 1 * ev P x ^ 2) ≤ (EE fun x => 1 * f x ^ 2) + 3 * 1 * δ
    have b := EE_close (tame_const (-1)) hf (tame_ev P) (B := 1) (by simp) h0 h1 n hP
    --> he : (energy (Vt g b✝) fun x => f x * Ga x) - E = qf g b✝ E f f'
    --> hB : ∀ (x : Cf N), |3 * ↑N / 2 - E + Vi g b✝ x| ≤ B
    --> b : (EE fun x => -1 * ev P x ^ 2) ≤ (EE fun x => -1 * f x ^ 2) + 3 * 1 * δ
    simp only [EE_mul, n] at a b
    --> a : (1 * EE fun x => ev P x ^ 2) ≤ 1 * 1 + 3 * 1 * δ
    --> b : (-1 * EE fun x => ev P x ^ 2) ≤ -1 * 1 + 3 * 1 * δ
    rw [abs_le]; /-> ⊢ -η ≤ (EE fun x => ev P x ^ 2) - 1 ∧ (EE fun x => ev P x ^ 2) - 1 ≤ η -/ constructor <;> linarith
  --> ⊢ (qf g b E (ev P) fun p => ev ((pderiv p) P)) ≤ (energy (Vt g b) fun x => f x * Ga x) - E + η
  · have a := EE_close (by fun_prop) hf (tame_ev P) hB h0 h1 n hP
    --> a : (EE fun x => (3 * ↑N / 2 - E + Vi g b x) * ev P x ^ 2) ≤ (EE fun x => (3 * ↑N / 2 - E + Vi g b x) * f x ^ 2) + 3 * B * δ
    suffices ∀ p ∈ univ, EE (fun x => ev (pderiv p P) x ^ 2) ≤ EE (fun x => f' p x ^ 2) by
      --> this : ∀ p ∈ univ, (EE fun x => ev ((pderiv p) P) x ^ 2) ≤ EE fun x => f' p x ^ 2
      have := sum_le_sum this
      --> this : (∑ i, EE fun x => ev ((pderiv i) P) x ^ 2) ≤ ∑ i, EE fun x => f' i x ^ 2
      rw [he]; unfold qf; /-> ⊢ ((1 / 2 * ∑ p, EE fun x => (fun p => ev ((pderiv p) P)) p x ^ 2) + EE fun x => (3 * ↑N / 2 - E + Vi g b x) * ev P x ^ 2) ≤ ((1 / 2 * ∑ p, EE fun x => f' p x ^ 2) + EE fun x => (3 * ↑N / 2 - E + Vi g b x) * f x ^ 2) + η -/ linarith
    intro p _
    --> p : Fin N × Fin 3;  a✝ : p ∈ univ
    have hfp := hf' p
    --> hfp : Tame (f' p)
    have key {h h' : Cf N → ℝ} (t : Tame h) (t' : Tame h') (dh : Der (dir p) h h') :
        EE (fun x => ev ((2 : ℝ) • (X p * pderiv p P) - pderiv p (pderiv p P)) x * h x) = EE fun x => ev (pderiv p P) x * h' x := by
      have := EE_ibp ((der_ev p (pderiv p P)).mul dh) (by fun_prop) (by fun_prop)
      --> this : (EE fun x => ev ((pderiv p) ((pderiv p) P)) x * h x + ev ((pderiv p) P) x * h' x) = EE fun x => 2 * co (x p.1) p.2 * (ev ((pderiv p) P) x * h x)
      rw [EE_add (by fun_prop) (by fun_prop), ← eq_sub_iff_add_eq', ← EE_sub (by fun_prop) (by fun_prop)] at this
      --> this : (EE fun x => ev ((pderiv p) P) x * h' x) = EE fun x => … - ev ((pderiv p) ((pderiv p) P)) x * h x
      rw [this]; /-> ⊢ … = EE fun x => 2 * co (x p.1) p.2 * (ev ((pderiv p) P) x * h x) - ev ((pderiv p) ((pderiv p) P)) x * h x -/ exact EE_congr fun x => by simp; /-> x : Cf N  ⊢ (2 * (co (x p.1) p.2 * ev ((pderiv p) P) x) - ev ((pderiv p) ((pderiv p) P)) x) * h x = … -/ ring
    have e := ho ((2 : ℝ) • (X p * pderiv p P) - pderiv p (pderiv p P)) (by
      --> ⊢ totalDegree (2 • (X p * (pderiv p) P) - (pderiv p) ((pderiv p) P)) ≤ d
      by_cases z : P.totalDegree = 0
      --> z : totalDegree P = 0
      · simp [pderiv_deg0 z]
      --> z : ¬totalDegree P = 0
      have := deg_pderiv_le P p; have := deg_pderiv_le (pderiv p P) p
      --> this✝ : ((pderiv p) P).totalDegree ≤ totalDegree P - 1
      --> this : ((pderiv p) ((pderiv p) P)).totalDegree ≤ ((pderiv p) P).totalDegree - 1
      exact (totalDegree_sub _ _).trans (max_le ((totalDegree_smul_le _ _).trans ((totalDegree_mul _ _).trans (by rw [totalDegree_X]; omega))) (by omega)))
    --> e : (EE fun x => ev (2 • (X p * (pderiv p) P) - (pderiv p) ((pderiv p) P)) x * f x) = EE fun x => ev (2 • (X p * (pderiv p) P) - (pderiv p) ((pderiv p) P)) x * ev P x
    rw [key hf hfp (df p), key (tame_ev _) (tame_ev _) (der_ev p P)] at e
    --> e : (EE fun x => ev ((pderiv p) P) x * f' p x) = EE fun x => ev ((pderiv p) P) x * ev ((pderiv p) P) x
    have := EE_mono (f := fun x => 2 * (ev (pderiv p P) x * f' p x)) (g := fun x => ev (pderiv p P) x ^ 2 + f' p x ^ 2) (by fun_prop) (by fun_prop)
      fun x => by linarith [sq_nonneg (ev (pderiv p P) x - f' p x)]
    --> this : (EE fun x => 2 * (ev ((pderiv p) P) x * f' p x)) ≤ EE fun x => ev ((pderiv p) P) x ^ 2 + f' p x ^ 2
    rw [EE_mul, EE_add (by fun_prop) (by fun_prop), e] at this
    --> this : (2 * EE fun x => ev ((pderiv p) P) x * ev ((pderiv p) P) x) ≤ (EE fun x => ev ((pderiv p) P) x ^ 2) + EE fun x => f' p x ^ 2
    simp only [← sq] at this; /-> this : (2 * EE fun x => ev ((pderiv p) P) x ^ 2) ≤ (EE fun x => ev ((pderiv p) P) x ^ 2) + EE fun x => f' p x ^ 2 -/ linarith

theorem ladder {V : Type*} [AddCommGroup V] [Module ℝ V] (S : Submodule ℝ V) (q : V →ₗ[ℝ] V →ₗ[ℝ] ℝ) (A B : V →ₗ[ℝ] V) {c : ℝ} (hc : 0 < c)
    (hA : ∀ v ∈ S, A v ∈ S) (hB : ∀ v ∈ S, B v ∈ S) (sy : ∀ v w, q v w = q w v) (adj : ∀ v w, q v (B w) = q (A v) w)
    (ccr : ∀ v, A (B v) = B (A v) + c • v) (h : ∀ v ∈ S, A v = 0 → 0 ≤ q v v) (n : ℕ) :
    ∀ v ∈ S, (A ^ n) (A v) = 0 → 0 ≤ q v v ∧ q (A v) (A v) ≤ n * c * q v v := by
  have cn (n : ℕ) : ∀ v, (A ^ n) (A (B v)) = B ((A ^ n) (A v)) + ((n + 1) * c) • (A ^ n) v := by
    induction n with
    --> ⊢ ∀ (v : V), (A ^ 0) (A (B v)) = B ((A ^ 0) (A v)) + ((↑0 + 1) * c) • (A ^ 0) v
    | zero => simpa using ccr
    --> ih : ∀ (v : V), (A ^ n) (A (B v)) = B ((A ^ n) (A v)) + ((↑n + 1) * c) • (A ^ n) v
    --> ⊢ ∀ (v : V), (A ^ (n + 1)) (A (B v)) = B ((A ^ (n + 1)) (A v)) + ((↑(n + 1) + 1) * c) • (A ^ (n + 1)) v
    | succ n ih => intro v; simp only [pow_succ', Module.End.mul_apply]; rw [ih, show (A ^ n) (A v) = A ((A ^ n) v) by rw [← Module.End.mul_apply, ← pow_succ, pow_succ']; rfl]; simp only [map_add, map_smul, ccr]; push_cast; rw [add_assoc, ← add_smul]; congr 2; /-> v : V  ⊢ c + (↑n + 1) * c = (↑n + 1 + 1) * c -/ ring
  induction n with
  --> ⊢ ∀ v ∈ S, (A ^ 0) (A v) = 0 → 0 ≤ (q v) v ∧ (q (A v)) (A v) ≤ ↑0 * c * (q v) v
  | zero => intro v hv e; simp at e; /-> v : V;  hv : v ∈ S;  e : A v = 0 -/ simp [e, h v hv e]
  | succ n ih =>
    --> ih : ∀ v ∈ S, (A ^ n) (A v) = 0 → 0 ≤ (q v) v ∧ (q (A v)) (A v) ≤ ↑n * c * (q v) v
    --> ⊢ ∀ v ∈ S, (A ^ (n + 1)) (A v) = 0 → 0 ≤ (q v) v ∧ (q (A v)) (A v) ≤ ↑(n + 1) * c * (q v) v
    intro v hv e
    --> v : V;  hv : v ∈ S;  e : (A ^ (n + 1)) (A v) = 0
    rw [pow_succ, Module.End.mul_apply] at e
    --> e : (A ^ n) (A (A v)) = 0
    obtain ⟨h1, h2⟩ := ih _ (hA v hv) e
    --> h1 : 0 ≤ (q (A v)) (A v);  h2 : (q (A (A v))) (A (A v)) ≤ ↑n * c * (q (A v)) (A v)
    have k0 : 0 < ((n : ℝ) + 1) * c := by positivity
    have h3 := (ih ((((n : ℝ) + 1) * c) • v - B (A v)) (S.sub_mem (S.smul_mem _ hv) (hB _ (hA _ hv))) (by simp [cn, e])).1
    --> h3 : 0 ≤ (q (((↑n + 1) * c) • v - B (A v))) (((↑n + 1) * c) • v - B (A v))
    have e1 := adj v (A v)
    --> e1 : (q v) (B (A v)) = (q (A v)) (A v)
    have e2 := (sy _ _).trans e1
    --> e2 : (q (B (A v))) v = (q (A v)) (A v)
    have e3 : q (B (A v)) (B (A v)) = q (A (A v)) (A (A v)) + c * q (A v) (A v) := by rw [adj, sy, ccr, map_add, adj, map_smul]; /-> ⊢ (q (A (A v))) (A (A v)) + c • (q (A v)) (A v) = (q (A (A v))) (A (A v)) + c * (q (A v)) (A v) -/ rfl
    simp only [map_sub, map_smul, LinearMap.sub_apply, LinearMap.smul_apply, smul_eq_mul, e1, e2, e3] at h3
    --> h3 : 0 ≤ (↑n + 1) * c * ((↑n + 1) * c * (q v) v - (q (A v)) (A v)) - ((↑n + 1) * c * (q (A v)) (A v) - ((q (A (A v))) (A (A v)) + c * (q (A v)) (A v)))
    have : q (A v) (A v) ≤ (n + 1) * c * q v v := le_of_mul_le_mul_left (a := ((n : ℝ) + 1) * c) (by linarith) k0
    exact ⟨nonneg_of_mul_nonneg_right (h1.trans this) k0, by simpa using this⟩

def IW {U : Cf N → ℝ} (h : Tame U) : NP N →ₗ[ℝ] ℝ where
  toFun P := EE fun x => U x * ev P x
  map_add' P Q := by simp only [ev_add, mul_add]; /-> ⊢ (EE fun x => U x * ev P x + U x * ev Q x) = (EE fun x => U x * ev P x) + EE fun x => U x * ev Q x -/ exact EE_add (by fun_prop) (by fun_prop)
  map_smul' c P := by simp [mul_left_comm _ c, EE_mul]

def AA (k : Fin 3) : NP N →ₗ[ℝ] NP N := ∑ i, (pderiv (i, k)).toLinearMap
theorem AA_apply (k) (P : NP N) : AA k P = ∑ i, pderiv (i, k) P := by simp [AA]
theorem AA_mul (k) (P Q : NP N) : AA k (P * Q) = AA k P * Q + P * AA k Q := by
  simp only [AA_apply, pderiv_mul, sum_add_distrib, sum_mul, mul_sum]
def BB (k : Fin 3) : NP N →ₗ[ℝ] NP N := (2 : ℝ) • LinearMap.mulLeft ℝ (∑ i, X (i, k)) - AA k
theorem pderiv_comm' {σ : Type*} (p q : σ) (P : MvPolynomial σ ℝ) : pderiv p (pderiv q P) = pderiv q (pderiv p P) := by
  by_cases h : p = q
  --> h : p = q
  · rw [h]
  --> h : ¬p = q
  ext m; /-> m : σ →₀ ℕ  ⊢ coeff m ((pderiv p) ((pderiv q) P)) = coeff m ((pderiv q) ((pderiv p) P)) -/ simp [coeff_pderiv, h, Ne.symm h, add_right_comm m (Finsupp.single p 1), mul_right_comm]
theorem pd_AA (p k) (P : NP N) : pderiv p (AA k P) = AA k (pderiv p P) := by simp only [AA_apply, map_sum, pderiv_comm' p]
theorem pd_BB (p k) (P : NP N) : pderiv p (BB k P) = BB k (pderiv p P) + if k = p.2 then (2 : ℝ) • P else 0 := by
  by_cases h : k = p.2 <;> simp [BB, pd_AA, pderiv_X, Pi.single_apply, Prod.ext_iff, h]; /-> h : k = p.2  ⊢ 2 • ((∑ x, X (x, p.2)) * (pderiv p) P) + 2 • P - (AA p.2) ((pderiv p) P) = 2 • ((∑ x, X (x, p.2)) * (pderiv p) P) - (AA p.2) ((pderiv p) P) + 2 • P -/ abel
theorem AA_AA (j k) (P : NP N) : AA j (AA k P) = AA k (AA j P) := by simp only [AA_apply j, map_sum, pd_AA]
theorem AA_BB (j k) (P : NP N) : AA j (BB k P) = BB k (AA j P) + if k = j then (2 * N : ℝ) • P else 0 := by
  simp only [AA_apply j, map_sum, pd_BB, sum_add_distrib]
  --> ⊢ (∑ x, (BB k) ((pderiv (x, j)) P) + ∑ x, if k = j then 2 • P else 0) = ∑ x, (BB k) ((pderiv (x, j)) P) + if k = j then (2 * ↑N) • P else 0
  split_ifs <;> simp only [sum_const, card_univ, Fintype.card_fin] <;> module

theorem IW_adj {U : Cf N → ℝ} (h : Tame U) (hU : ∀ x y, U (x + fun _ => y) = U x) (k) (P Q : NP N) : IW h (P * BB k Q) = IW h (AA k P * Q) := by
  have d : Der (fun _ => EuclideanSpace.single k 1 : Cf N) U fun _ => 0 := der_lin fun x t => by rw [smul_zero, add_zero]; /-> x : Fin N → EuclideanSpace ℝ (Fin 3);  t : ℝ  ⊢ U (x + t • fun x => EuclideanSpace.single k 1) = U x -/ exact hU x (t • EuclideanSpace.single k 1)
  --> d : Der (fun x => EuclideanSpace.single k 1) U fun x => 0
  have := ibp (μ := volume) (by fun_prop) (by fun_prop) tame_r2.1 le_r2 (by fun_prop) (d.mul (der_ev' _ (P * Q))) (der_r2' _)
  --> this : ∫ (x : Cf N), Real.exp (-r2 x) • (0 * ev (P * Q) x + U x * ∑ p, co (EuclideanSpace.single k 1) p.2 * ev ((pderiv p) (P * Q)) x) = ∫ (x : Cf N), Real.exp (-r2 x) • (∑ p, co (EuclideanSpace.single k 1) p.2 * (2 * co (x p.1) p.2)) • (U x * ev (P * Q) x)
  have e (j) : co (EuclideanSpace.single k 1) j = if j = k then 1 else 0 := by simp [co]
  have : IW h (AA k (P * Q)) = IW h ((2 : ℝ) • ((∑ i, X (i, k)) * (P * Q))) := by
    generalize P * Q = R at this
    --> R : NP N
    --> this : ∫ (x : Cf N), Real.exp (-r2 x) • (0 * ev R x + U x * ∑ p, co (EuclideanSpace.single k 1) p.2 * ev ((pderiv p) R) x) = ∫ (x : Cf N), Real.exp (-r2 x) • … • (U x * ev R x)
    --> ⊢ (IW h) ((AA k) R) = (IW h) (2 • ((∑ i, X (i, k)) * R))
    refine Eq.trans ?_ (this.trans ?_) <;> refine congrArg (integral volume) (funext fun x => ?_)
    --> x : Cf N
    --> ⊢ Real.exp (-r2 x) * (fun x => U x * ev ((AA k) R) x) x = Real.exp (-r2 x) • (0 * ev R x + U x * ∑ p, co (EuclideanSpace.single k 1) p.2 * ev ((pderiv p) R) x)
    · simp [e, Fintype.sum_prod_type, AA_apply]
    --> x : Cf N
    --> ⊢ Real.exp (-r2 x) • (∑ p, co (EuclideanSpace.single k 1) p.2 * (2 * co (x p.1) p.2)) • (U x * ev R x) = Real.exp (-r2 x) * (fun x => U x * ev (2 • ((∑ i, X (i, k)) * R)) x) x
    · simp [e, Fintype.sum_prod_type, ← mul_sum]; /-> ⊢ (2 * ∑ i, co (x i) k) * (U x * ev R x) = U x * (2 * ((∑ i, co (x i) k) * ev R x)) -/ ring
  rw [← sub_eq_zero, ← map_sub, ← sub_eq_zero.2 this.symm, ← map_sub]
  --> ⊢ (IW h) (P * (BB k) Q - (AA k) P * Q) = (IW h) (2 • ((∑ i, X (i, k)) * (P * Q)) - (AA k) (P * Q))
  congr 1; simp [BB, AA_mul, smul_eq_C_mul]; /-> ⊢ P * (C 2 * ((∑ i, X (i, k)) * Q) - (AA k) Q) - (AA k) P * Q = C 2 * ((∑ i, X (i, k)) * (P * Q)) - ((AA k) P * Q + P * (AA k) Q) -/ ring

/-- The centre of mass is an oscillator, whose excitation energy adds to the lowest energy. -/
theorem poly_com (hN : 0 < N) {g b E : ℝ} (hE : ∀ φ, IsState N φ → E ≤ energy (Vt g b) φ) {P : NP N} (hP : ∀ σ, ren σ P = P) :
    1 / (2 * N) * ∑ k, EE (fun x => (∑ i, ev (pderiv (i, k) P) x) ^ 2) ≤ qf g b E (ev P) fun p => ev (pderiv p P) := by
  have t1 : Tame fun _ : Cf N => (1 : ℝ) := tame_const _
  --> t1 : Tame fun x => 1
  have t2 : Tame fun x : Cf N => 3 * N / 2 - E + Vi g b x := by fun_prop
  obtain ⟨q, hq⟩ : ∃ q : NP N →ₗ[ℝ] NP N →ₗ[ℝ] ℝ, ∀ P Q, q P Q = 1 / 2 * ∑ p, IW t1 (pderiv p P * pderiv p Q) + IW t2 (P * Q) - 1 / (2 * N) * ∑ k, IW t1 (AA k P * AA k Q) :=
    ⟨LinearMap.mk₂ ℝ _ (by intros; simp only [map_add, add_mul, sum_add_distrib]; ring) (by intros; simp [← mul_sum]; /-> ⊢ 2⁻¹ * (c✝ * ∑ i, (IW t1) ((pderiv i) m✝ * (pderiv i) n✝)) + c✝ * (IW t2) (m✝ * n✝) - (↑N)⁻¹ * 2⁻¹ * (c✝ * ∑ i, (IW t1) ((AA i) m✝ * (AA i) n✝)) = c✝ * (2⁻¹ * ∑ p, (IW t1) ((pderiv p) m✝ * (pderiv p) n✝) + (IW t2) (m✝ * n✝) - (↑N)⁻¹ * 2⁻¹ * ∑ k, (IW t1) ((AA k) m✝ * (AA k) n✝)) -/ ring)
      (by intros; simp only [map_add, mul_add, sum_add_distrib]; ring) (by intros; simp [← mul_sum]; ring), fun _ _ => LinearMap.mk₂_apply ..⟩
  have hq' (P : NP N) : q P P = qf g b E (ev P) (fun p => ev (pderiv p P)) - 1 / (2 * N) * ∑ k, IW t1 (AA k P * AA k P) := by
    rw [hq]; /-> ⊢ 1 / 2 * ∑ p, (IW t1) ((pderiv p) P * (pderiv p) P) + (IW t2) (P * P) - … = (qf g b E (ev P) fun p => ev ((pderiv p) P)) - 1 / (2 * ↑N) * ∑ k, (IW t1) ((AA k) P * (AA k) P) -/ simp [qf, IW, sq]
  have rA (σ k) (P : NP N) : ren σ (AA k P) = AA k (ren σ P) := by
    rw [AA_apply, AA_apply, map_sum, eq_comm, ← Equiv.sum_comp σ]
    --> ⊢ ∑ i, (pderiv (σ i, k)) ((ren σ) P) = ∑ x, (ren σ) ((pderiv (x, k)) P)
    exact sum_congr rfl fun i _ => pderiv_rename (σ.injective.prodMap Function.injective_id) (i, k) P
  have key (s : Finset (Fin 3)) : ∀ P : NP N, (∀ σ, ren σ P = P) → (∀ k ∉ s, AA k P = 0) → 0 ≤ q P P := by
    induction s using Finset.induction with
    --> ⊢ ∀ (P : NP N), (∀ (σ : Equiv.Perm (Fin N)), (ren σ) P = P) → (∀ k ∉ ∅, (AA k) P = 0) → 0 ≤ (q P) P
    | empty => intro P h1 h2; simp at h2; /-> hP : ∀ (σ : Equiv.Perm (Fin N)), (ren σ) P✝ = P✝;  h1 : ∀ (σ : Equiv.Perm (Fin N)), (ren σ) P = P;  h2 : ∀ (k : Fin 3), (AA k) P = 0 -/ simpa [hq', h2] using poly_ge hE h1
    | insert k s _ ih =>
      --> k : Fin 3;  a✝ : k ∉ s
      --> ih : ∀ (P : NP N), (∀ (σ : Equiv.Perm (Fin N)), (ren σ) P = P) → (∀ k ∉ s, (AA k) P = 0) → 0 ≤ (q P) P
      --> ⊢ ∀ (P : NP N), (∀ (σ : Equiv.Perm (Fin N)), (ren σ) P = P) → (∀ k_1 ∉ insert k s, (AA k_1) P = 0) → 0 ≤ (q P) P
      intro P h1 h2
      --> hP : ∀ (σ : Equiv.Perm (Fin N)), (ren σ) P✝ = P✝;  h1 : ∀ (σ : Equiv.Perm (Fin N)), (ren σ) P = P
      --> h2 : ∀ k_1 ∉ insert k s, (AA k_1) P = 0
      let S : Submodule ℝ (NP N) :=
        { carrier := {P | (∀ σ, ren σ P = P) ∧ ∀ j ∉ insert k s, AA j P = 0}
          zero_mem' := by simp
          add_mem' := fun a b => ⟨fun σ => by simp [a.1, b.1], fun j h => by simp [a.2 j h, b.2 j h]⟩
          smul_mem' := fun c _ a => ⟨fun σ => by simp [a.1], fun j h => by simp [a.2 j h]⟩ }
      have nil (n : ℕ) : ∀ P : NP N, P.totalDegree ≤ n → (AA k ^ n) (AA k P) = 0 := by
        induction n with
        --> ⊢ ∀ (P : NP N), totalDegree P ≤ 0 → (AA k ^ 0) ((AA k) P) = 0
        | zero => intro P h; /-> hP : ∀ (σ : Equiv.Perm (Fin N)), (ren σ) P✝¹ = P✝¹;  h1 : ∀ (σ : Equiv.Perm (Fin N)), (ren σ) P✝ = P✝;  h2 : ∀ k_1 ∉ insert k s, (AA k_1) P✝ = 0;  h : totalDegree P ≤ 0 -/ simp [AA_apply, pderiv_deg0 (Nat.le_zero.1 h)]
        | succ n ih =>
          --> ih : ∀ (P : NP N), totalDegree P ≤ n → (AA k ^ n) ((AA k) P) = 0
          --> ⊢ ∀ (P : NP N), totalDegree P ≤ n + 1 → (AA k ^ (n + 1)) ((AA k) P) = 0
          intro P h; rw [pow_succ]; refine ih _ ?_
          --> hP : ∀ (σ : Equiv.Perm (Fin N)), (ren σ) P✝¹ = P✝¹;  h1 : ∀ (σ : Equiv.Perm (Fin N)), (ren σ) P✝ = P✝
          --> h2 : ∀ k_1 ∉ insert k s, (AA k_1) P✝ = 0;  h : totalDegree P ≤ n + 1  ⊢ totalDegree ((AA k) P) ≤ n
          rw [AA_apply]; /-> ⊢ (∑ i, (pderiv (i, k)) P).totalDegree ≤ n -/ exact totalDegree_finsetSum_le fun i _ => (deg_pderiv_le _ _).trans (by omega)
      refine (ladder S q (AA k) (BB k) (c := 2 * N) (by positivity) (fun v a => ⟨fun σ => by rw [rA, a.1], fun j h => by rw [AA_AA, a.2 j h, map_zero]⟩)
        (fun v a => ⟨fun σ => ?_, fun j h => ?_⟩) (fun v w => ?_) (fun v w => ?_) (fun v => by simp [AA_BB]) (fun v a e => ih v a.1 fun j h => ?_) _ P ⟨h1, h2⟩ (nil _ P le_rfl)).1
      --> v : NP N;  a : v ∈ S;  σ : Equiv.Perm (Fin N)  ⊢ (ren σ) ((BB k) v) = (BB k) v
      · have : ren σ (∑ i, X (i, k)) = ∑ i, X (i, k) := by simpa [ren] using Equiv.sum_comp σ fun i => (X (i, k) : NP N)
        simp only [BB, LinearMap.sub_apply, LinearMap.smul_apply, LinearMap.mulLeft_apply, map_sub, map_smul, map_mul, this, rA, a.1]
      --> v : NP N;  a : v ∈ S;  j : Fin 3;  h : j ∉ insert k s  ⊢ (AA j) ((BB k) v) = 0
      · rw [AA_BB, a.2 j h, if_neg (by rintro rfl; simp at h)]; /-> ⊢ (BB k) 0 + 0 = 0 -/ simp
      --> v w : NP N  ⊢ (q v) w = (q w) v
      · simp only [hq, mul_comm v, mul_comm (pderiv _ v), mul_comm (AA _ v)]
      --> v w : NP N  ⊢ (q v) ((BB k) w) = (q ((AA k) v)) w
      · have : (N : ℝ) ≠ 0 := by positivity
        simp only [hq, pd_BB, AA_BB, mul_add, map_add, IW_adj t1 (by simp), IW_adj t2 (by simp [Vi]), sum_add_distrib, pd_AA, AA_AA _ k v]
        simp [apply_ite (IW t1), Fintype.sum_prod_type, ← mul_sum]
        --> ⊢ 2⁻¹ * ∑ x, ∑ y, (IW t1) ((AA k) ((pderiv (x, y)) v) * (pderiv (x, y)) w) + ∑ i, (IW t1) ((pderiv (i, k)) v * w) + (IW t2) ((AA k) v * w) - ((↑N)⁻¹ * 2⁻¹ * ∑ x, (IW t1) ((AA k) ((AA x) v) * (AA x) w) + (↑N)⁻¹ * 2⁻¹ * (2 * ↑N * (IW t1) ((AA k) v * w))) = 2⁻¹ * ∑ x, ∑ y, (IW t1) ((AA k) ((pderiv (x, y)) v) * (pderiv (x, y)) w) + (IW t2) ((AA k) v * w) - (↑N)⁻¹ * 2⁻¹ * ∑ x, (IW t1) ((AA k) ((AA x) v) * (AA x) w)
        rw [← map_sum (IW t1) (fun i => pderiv (i, k) v * w), ← sum_mul, ← AA_apply]
        --> ⊢ … + (IW t1) ((AA k) v * w) + (IW t2) ((AA k) v * w) - … = …
        field_simp; /-> ⊢ ↑N * (… + 2 * (IW t1) ((AA k) v * w) + 2 * (IW ⋯) ((AA k) v * w)) - (… + 2 * (IW t1) ((AA k) v * w) * ↑N) = ↑N * (… + 2 * (IW ⋯) ((AA k) v * w)) - … -/ ring
      --> v : NP N;  a : v ∈ S;  e : (AA k) v = 0;  j : Fin 3;  h : j ∉ s  ⊢ (AA j) v = 0
      · by_cases e' : j = k
        --> e' : j = k
        · rwa [e']
        --> e' : ¬j = k
        · exact a.2 j (by simp [h, e'])
  simpa [hq', IW, sq, AA_apply] using key univ P hP (by simp)

end BEC
end

/-! ## Solid harmonics and Gaussian forms, in the coordinates (x - iy)/2, z, -(x + iy)/2 -/
noncomputable section
namespace BEC
open MvPolynomial Finset Numerics

abbrev P3 := MvPolynomial (Fin 3) ℝ
def R2 : P3 := X 1 * X 1 - (4 : ℝ) • (X 0 * X 2)
def dd (q : Fin 3) : P3 →ₗ[ℝ] P3 := (pderiv q).toLinearMap
theorem dd_mul (q) (P Q : P3) : dd q (P * Q) = dd q P * Q + P * dd q Q := pderiv_mul
@[simp] theorem dd_X (q r) : dd q (X r) = if r = q then 1 else 0 := by simp [dd, Pi.single_apply]
@[simp] theorem dd_one (q) : dd q 1 = 0 := by simp [dd]
theorem dd_comm (q r) (P : P3) : dd q (dd r P) = dd r (dd q P) := pderiv_comm' _ _ _
def Lap : P3 →ₗ[ℝ] P3 := dd 1 * dd 1 - dd 0 * dd 2
def xD (q r : Fin 3) : P3 →ₗ[ℝ] P3 := LinearMap.mulLeft ℝ (X q) * dd r
def Eu : P3 →ₗ[ℝ] P3 := xD 0 0 + xD 1 1 + xD 2 2
def Le : P3 →ₗ[ℝ] P3 := xD 1 0 + (2 : ℝ) • xD 2 1
def Lf : P3 →ₗ[ℝ] P3 := xD 1 2 + (2 : ℝ) • xD 0 1
def Lz : P3 →ₗ[ℝ] P3 := xD 2 2 - xD 0 0
def Nop : P3 →ₗ[ℝ] P3 := Eu - (1 / 2 : ℝ) • Lap
macro "pring" : tactic => `(tactic| ((try simp only [smul_eq_C_mul, map_add, map_sub, map_mul, map_neg, map_ofNat, map_one, map_natCast, map_intCast]) <;> ring1))
macro "pder" : tactic => `(tactic| (simp [Eu, Le, Lf, Lz, Lap, xD, R2, dd_mul, dd_comm 1 0, dd_comm 2 0, dd_comm 2 1] <;> pring))
theorem Eu_mul (P Q : P3) : Eu (P * Q) = Eu P * Q + P * Eu Q := by pder
theorem Le_mul (P Q : P3) : Le (P * Q) = Le P * Q + P * Le Q := by pder
theorem Lf_mul (P Q : P3) : Lf (P * Q) = Lf P * Q + P * Lf Q := by pder
theorem Lz_mul (P Q : P3) : Lz (P * Q) = Lz P * Q + P * Lz Q := by pder
theorem Eu_R2 (P : P3) : Eu (R2 * P) = R2 * Eu P + (2 : ℝ) • (R2 * P) := by pder
theorem Lap_R2 (P : P3) : Lap (R2 * P) = R2 * Lap P + (4 : ℝ) • Eu P + (6 : ℝ) • P := by pder
theorem Lap_Eu (P : P3) : Lap (Eu P) = Eu (Lap P) + (2 : ℝ) • Lap P := by pder

def Y : ℕ → ℤ → P3
  | 0, m => if m = 0 then 1 else 0
  | l + 1, m => X 0 * Y l (m + 1) + X 1 * Y l m + X 2 * Y l (m - 1)

theorem Y_out (l : ℕ) : ∀ m : ℤ, l < m ∨ m < -l → Y l m = 0 := by
  induction l with
  --> ⊢ ∀ (m : ℤ), ↑0 < m ∨ m < -↑0 → Y 0 m = 0
  | zero => intro m h; /-> m : ℤ;  h : ↑0 < m ∨ m < -↑0 -/ rw [Y, if_neg (by omega)]
  --> ih : ∀ (m : ℤ), ↑l < m ∨ m < -↑l → Y l m = 0
  --> ⊢ ∀ (m : ℤ), ↑(l + 1) < m ∨ m < -↑(l + 1) → Y (l + 1) m = 0
  | succ l ih => intro m h; rw [Y, ih _ (by omega), ih _ (by omega), ih _ (by omega)]; /-> m : ℤ;  h : ↑(l + 1) < m ∨ m < -↑(l + 1)  ⊢ X 0 * 0 + X 1 * 0 + X 2 * 0 = 0 -/ simp
theorem dd_Y (l : ℕ) : ∀ m, dd 0 (Y l m) = (l : ℝ) • Y (l - 1) (m + 1) ∧ dd 1 (Y l m) = (l : ℝ) • Y (l - 1) m ∧ dd 2 (Y l m) = (l : ℝ) • Y (l - 1) (m - 1) := by
  induction l with
  --> ⊢ ∀ (m : ℤ), (dd 0) (Y 0 m) = ↑0 • Y (0 - 1) (m + 1) ∧ (dd 1) (Y 0 m) = ↑0 • Y (0 - 1) m ∧ (dd 2) (Y 0 m) = ↑0 • Y (0 - 1) (m - 1)
  | zero => intro m; /-> m : ℤ -/ by_cases h : m = 0 <;> simp [Y, h]
  | succ l ih =>
    --> ih : ∀ (m : ℤ), (dd 0) (Y l m) = ↑l • Y (l - 1) (m + 1) ∧ (dd 1) (Y l m) = ↑l • Y (l - 1) m ∧ (dd 2) (Y l m) = ↑l • Y (l - 1) (m - 1)
    --> ⊢ ∀ (m : ℤ), (dd 0) (Y (l + 1) m) = ↑(l + 1) • Y (l + 1 - 1) (m + 1) ∧ (dd 1) (Y (l + 1) m) = ↑(l + 1) • Y (l + 1 - 1) m ∧ (dd 2) (Y (l + 1) m) = ↑(l + 1) • Y (l + 1 - 1) (m - 1)
    intro m; rw [Y]; simp only [map_add, dd_mul, ih]
    --> m : ℤ  ⊢ (long)
    cases l with
    --> ih : ∀ (m : ℤ), (dd 0) (Y 0 m) = ↑0 • Y (0 - 1) (m + 1) ∧ (dd 1) (Y 0 m) = ↑0 • Y (0 - 1) m ∧ (dd 2) (Y 0 m) = ↑0 • Y (0 - 1) (m - 1)
    --> ⊢ (long)
    | zero => simp
    --> ih : ∀ (m : ℤ), (dd 0) (Y (l + 1) m) = ↑(l + 1) • Y (l + 1 - 1) (m + 1) ∧ (dd 1) (Y (l + 1) m) = ↑(l + 1) • Y (l + 1 - 1) m ∧ (dd 2) (Y (l + 1) m) = ↑(l + 1) • Y (l + 1 - 1) (m - 1)
    --> ⊢ (long)
    | succ l => refine ⟨?_, ?_, ?_⟩ <;> simp [Y] <;> pring
theorem Lap_Y (l m) : Lap (Y l m) = 0 := by simp [Lap, dd_Y]
theorem Eu_Y (l : ℕ) : ∀ m, Eu (Y l m) = (l : ℝ) • Y l m := by
  induction l with
  --> ⊢ ∀ (m : ℤ), Eu (Y 0 m) = ↑0 • Y 0 m
  | zero => simp [Eu, xD, dd_Y]
  --> ih : ∀ (m : ℤ), Eu (Y l m) = ↑l • Y l m  ⊢ ∀ (m : ℤ), Eu (Y (l + 1) m) = ↑(l + 1) • Y (l + 1) m
  | succ l ih => intro m; simp only [Y, map_add, Eu_mul, ih]; /-> m : ℤ  ⊢ Eu (X 0) * Y l (m + 1) + X 0 * ↑l • Y l (m + 1) + (Eu (X 1) * Y l m + X 1 * ↑l • Y l m) + (Eu (X 2) * Y l (m - 1) + X 2 * ↑l • Y l (m - 1)) = ↑(l + 1) • (X 0 * Y l (m + 1) + X 1 * Y l m + X 2 * Y l (m - 1)) -/ pder
theorem Lz_Y (l : ℕ) : ∀ m : ℤ, Lz (Y l m) = (m : ℝ) • Y l m := by
  induction l with
  --> ⊢ ∀ (m : ℤ), Lz (Y 0 m) = ↑m • Y 0 m
  | zero => intro m; by_cases h : m = 0 <;> simp [Y, h, Lz, xD]
  --> ih : ∀ (m : ℤ), Lz (Y l m) = ↑m • Y l m  ⊢ ∀ (m : ℤ), Lz (Y (l + 1) m) = ↑m • Y (l + 1) m
  | succ l ih => intro m; simp only [Y, map_add, Lz_mul, ih]; /-> m : ℤ  ⊢ Lz (X 0) * Y l (m + 1) + X 0 * ↑(m + 1) • Y l (m + 1) + (Lz (X 1) * Y l m + X 1 * ↑m • Y l m) + (Lz (X 2) * Y l (m - 1) + X 2 * ↑(m - 1) • Y l (m - 1)) = ↑m • (X 0 * Y l (m + 1) + X 1 * Y l m + X 2 * Y l (m - 1)) -/ pder
theorem Le_Y (l : ℕ) : ∀ m : ℤ, Le (Y l m) = (l + m + 1 : ℝ) • Y l (m + 1) := by
  induction l with
  --> ⊢ ∀ (m : ℤ), Le (Y 0 m) = (↑0 + ↑m + 1) • Y 0 (m + 1)
  | zero => intro m; simp [Le, xD, dd_Y]; /-> m : ℤ  ⊢ 0 = (↑m + 1) • Y 0 (m + 1) -/ by_cases h : m = -1 <;> simp [Y, h, add_eq_zero_iff_eq_neg]
  --> ih : ∀ (m : ℤ), Le (Y l m) = (↑l + ↑m + 1) • Y l (m + 1)
  --> ⊢ ∀ (m : ℤ), Le (Y (l + 1) m) = (↑(l + 1) + ↑m + 1) • Y (l + 1) (m + 1)
  | succ l ih => intro m; simp only [Y, map_add, Le_mul, ih]; /-> m : ℤ  ⊢ Le (X 0) * Y l (m + 1) + X 0 * (↑l + ↑(m + 1) + 1) • Y l (m + 1 + 1) + (Le (X 1) * Y l m + X 1 * (↑l + ↑m + 1) • Y l (m + 1)) + (Le (X 2) * Y l (m - 1) + X 2 * (↑l + ↑(m - 1) + 1) • Y l (m - 1 + 1)) = (↑(l + 1) + ↑m + 1) • (X 0 * Y l (m + 1 + 1) + X 1 * Y l (m + 1) + X 2 * Y l (m + 1 - 1)) -/ pder
theorem Lf_Y (l : ℕ) : ∀ m : ℤ, Lf (Y l m) = (l - m + 1 : ℝ) • Y l (m - 1) := by
  induction l with
  --> ⊢ ∀ (m : ℤ), Lf (Y 0 m) = (↑0 - ↑m + 1) • Y 0 (m - 1)
  | zero => intro m; simp [Lf, xD, dd_Y]; /-> m : ℤ  ⊢ 0 = (-↑m + 1) • Y 0 (m - 1) -/ by_cases h : m = 1 <;> simp [Y, h, sub_eq_zero]
  --> ih : ∀ (m : ℤ), Lf (Y l m) = (↑l - ↑m + 1) • Y l (m - 1)
  --> ⊢ ∀ (m : ℤ), Lf (Y (l + 1) m) = (↑(l + 1) - ↑m + 1) • Y (l + 1) (m - 1)
  | succ l ih => intro m; simp only [Y, map_add, Lf_mul, ih]; /-> m : ℤ  ⊢ Lf (X 0) * Y l (m + 1) + X 0 * (↑l - ↑(m + 1) + 1) • Y l (m + 1 - 1) + (Lf (X 1) * Y l m + X 1 * (↑l - ↑m + 1) • Y l (m - 1)) + (Lf (X 2) * Y l (m - 1) + X 2 * (↑l - ↑(m - 1) + 1) • Y l (m - 1 - 1)) = (↑(l + 1) - ↑m + 1) • (X 0 * Y l (m - 1 + 1) + X 1 * Y l (m - 1) + X 2 * Y l (m - 1 - 1)) -/ pder

def sf (k : ℤ) : ℝ := if 0 ≤ k then √(k.toNat.factorial : ℝ) else 0
theorem sf_pos {k : ℤ} (h : 0 ≤ k) : 0 < sf k := by rw [sf, if_pos h]; /-> ⊢ 0 < √↑k.toNat.factorial -/ positivity
theorem sf_neg {k : ℤ} (h : k < 0) : sf k = 0 := if_neg (by omega)
theorem sf_nat {k : ℤ} (n : ℕ) (h : k = n) : sf k = √(n.factorial : ℝ) := by simp [sf, h]
theorem sf_succ {k : ℤ} (h : 0 ≤ k) : sf (k + 1) = √(k + 1 : ℝ) * sf k := by
  lift k to ℕ using h
  --> k : ℕ  ⊢ sf (↑k + 1) = √(↑↑k + 1) * sf ↑k
  rw [sf_nat (k + 1) (by simp), sf_nat k rfl, ← Real.sqrt_mul (by positivity)]; /-> ⊢ √↑(k + 1).factorial = √((↑↑k + 1) * ↑k.factorial) -/ simp [Nat.factorial_succ]
def fi (k : ℤ) : ℝ := (sf k ^ 2)⁻¹
theorem fi_succ (k j : ℤ) (h : j = k + 1) : fi k = j * fi j := by
  subst h
  --> ⊢ fi k = ↑(k + 1) * fi (k + 1)
  rcases lt_trichotomy k (-1) with h | rfl | h
  --> h : k < -1
  · simp [fi, sf_neg (show k < 0 by omega), sf_neg (show k + 1 < 0 by omega)]
  --> ⊢ fi (-1) = ↑(-1 + 1) * fi (-1 + 1)
  · simp [fi, sf]
  --> h : -1 < k
  · have h : 0 ≤ k := by omega
    have := sf_pos h
    --> this : 0 < sf k
    rw [fi, fi, sf_succ h, mul_pow, Real.sq_sqrt (by positivity)]; push_cast; /-> ⊢ (sf k ^ 2)⁻¹ = (↑k + 1) * ((↑k + 1) * sf k ^ 2)⁻¹ -/ field_simp
def ν (l : ℕ) (m : ℤ) : ℝ := sf (l + m) * sf (l - m)
theorem ν_neg (l m) : ν l (-m) = ν l m := by simp [ν, mul_comm, sub_eq_add_neg]
theorem ν_out {l : ℕ} {m : ℤ} (h : l < m ∨ m < -l) : ν l m = 0 := mul_eq_zero.2 (h.symm.imp (fun _ => sf_neg (by omega)) fun _ => sf_neg (by omega))
theorem ν_pos {l : ℕ} {m : ℤ} (h : ¬(l < m ∨ m < -l)) : 0 < ν l m := mul_pos (sf_pos (by omega)) (sf_pos (by omega))
def sn (m : ℤ) : ℝ := (-1) ^ m
theorem sn_add (a b) : sn (a + b) = sn a * sn b := zpow_add₀ (by simp) _ _
theorem sn_neg (a) : sn (-a) = sn a := by simp [sn, ← inv_zpow]
theorem sn_sq (a) : sn a * sn a = 1 := by simp [sn, ← mul_zpow]
theorem sn_succ (a) : sn (a + 1) = -sn a := by rw [sn_add]; /-> ⊢ sn a * sn 1 = -sn a -/ simp [sn]
theorem sn_pred (a) : sn (a - 1) = -sn a := by rw [sub_eq_add_neg, sn_add]; /-> ⊢ sn a * sn (-1) = -sn a -/ simp [sn]

def RY (j l : ℕ) (m : ℤ) : P3 := ν l m • (R2 ^ j * Y l m)
theorem RY_succ (j l m) : RY (j + 1) l m = R2 * RY j l m := by simp [RY, pow_succ', mul_assoc]
theorem RY_add (i j l m) : R2 ^ i * RY j l m = RY (i + j) l m := by simp [RY, pow_add, mul_assoc]
theorem Y_eq (l m) : Y l m = (ν l m)⁻¹ • RY 0 l m := by
  by_cases h : l < m ∨ m < -l
  --> h : ↑l < m ∨ m < -↑l
  · simp [RY, Y_out l m h]
  --> h : ¬(↑l < m ∨ m < -↑l)
  · simp [RY, (ν_pos h).ne']
theorem Eu_RY (j l : ℕ) (m) : Eu (RY j l m) = (2 * j + l : ℝ) • RY j l m := by
  induction j with
  --> ⊢ Eu (RY 0 l m) = (2 * ↑0 + ↑l) • RY 0 l m
  | zero => simp [RY, Eu_Y]; /-> ⊢ ν l m • ↑l • Y l m = ↑l • ν l m • Y l m -/ module
  --> ih : Eu (RY j l m) = (2 * ↑j + ↑l) • RY j l m
  --> ⊢ Eu (RY (j + 1) l m) = (2 * ↑(j + 1) + ↑l) • RY (j + 1) l m
  | succ j ih => rw [RY_succ, Eu_R2, ih, mul_smul_comm]; push_cast; /-> ⊢ (2 * ↑j + ↑l) • (R2 * RY j l m) + 2 • (R2 * RY j l m) = (2 * (↑j + 1) + ↑l) • (R2 * RY j l m) -/ module
theorem Lap_RY (j l : ℕ) (m) : Lap (RY j l m) = (2 * j * (2 * j + 2 * l + 1) : ℝ) • RY (j - 1) l m := by
  induction j with
  --> ⊢ Lap (RY 0 l m) = (2 * ↑0 * (2 * ↑0 + 2 * ↑l + 1)) • RY (0 - 1) l m
  | zero => simp [RY, Lap_Y]
  --> ih : Lap (RY j l m) = (2 * ↑j * (2 * ↑j + 2 * ↑l + 1)) • RY (j - 1) l m
  --> ⊢ Lap (RY (j + 1) l m) = (2 * ↑(j + 1) * (2 * ↑(j + 1) + 2 * ↑l + 1)) • RY (j + 1 - 1) l m
  | succ j ih => rw [RY_succ, Lap_R2, ih, mul_smul_comm, Eu_RY, ← RY_succ]; /-> ⊢ (2 * ↑j * (2 * ↑j + 2 * ↑l + 1)) • RY (j - 1 + 1) l m + 4 • (2 * ↑j + ↑l) • RY j l m + 6 • RY j l m = … -/ cases j <;> simp <;> module
theorem Nop_RY (j l : ℕ) (m) : Nop (RY j l m) = (2 * j + l : ℝ) • RY j l m - (j * (2 * j + 2 * l + 1) : ℝ) • RY (j - 1) l m := by
  simp only [Nop, LinearMap.sub_apply, LinearMap.smul_apply, Eu_RY, Lap_RY]; /-> ⊢ (2 * ↑j + ↑l) • RY j l m - (1 / 2) • (2 * ↑j * (2 * ↑j + 2 * ↑l + 1)) • RY (j - 1) l m = … -/ module

def Sp (d : ℕ) (m : ℤ) : Submodule ℝ P3 := .span ℝ {P | ∃ j l, 2 * j + l = d ∧ P = RY j l m}
theorem Sp_ind {d m P} (h : P ∈ Sp d m) (f : P3 →ₗ[ℝ] P3) (S : Submodule ℝ P3) (g : ∀ j l, 2 * j + l = d → f (RY j l m) ∈ S) : f P ∈ S :=
  (Submodule.span_le (p := S.comap f)).2 (by rintro _ ⟨j, l, e, rfl⟩; exact g j l e) h
theorem RY_mem {j l d : ℕ} (m) (h : 2 * j + l = d) : RY j l m ∈ Sp d m := Submodule.subset_span ⟨j, l, h, rfl⟩
theorem Y_mem (l m) : Y l m ∈ Sp l m := by rw [Y_eq]; /-> ⊢ (ν l m)⁻¹ • RY 0 l m ∈ Sp l m -/ exact Submodule.smul_mem _ _ (RY_mem _ (by simp))
theorem Sp_R2 {d e m P} (i) (h : P ∈ Sp d m) (he : e = 2 * i + d) : R2 ^ i * P ∈ Sp e m :=
  Sp_ind h (LinearMap.mulLeft ℝ (R2 ^ i)) _ fun j l e => by rw [LinearMap.mulLeft_apply, RY_add]; /-> ⊢ RY (i + j) l m ∈ Sp e✝ m -/ exact RY_mem _ (by omega)
theorem XY_mem (l : ℕ) (m : ℤ) : X 0 * Y l (m + 1) ∈ Sp (l + 1) m ∧ X 1 * Y l m ∈ Sp (l + 1) m ∧ X 2 * Y l (m - 1) ∈ Sp (l + 1) m := by
  have a := Y_mem (l + 1) m
  --> a : Y (l + 1) m ∈ Sp (l + 1) m
  have b : X 1 * Y l m + (2 : ℝ) • (X 2 * Y l (m - 1)) ∈ Sp (l + 1) m := by
    rw [← Submodule.smul_mem_iff _ (show (l + 1 : ℝ) ≠ 0 by positivity)]
    --> ⊢ (↑l + 1) • (X 1 * Y l m + 2 • (X 2 * Y l (m - 1))) ∈ Sp (l + 1) m
    have : Le (Y (l + 1) (m - 1)) ∈ Sp (l + 1) m := by rw [Le_Y, sub_add_cancel]; /-> ⊢ (↑(l + 1) + ↑(m - 1) + 1) • Y (l + 1) m ∈ Sp (l + 1) m -/ exact Submodule.smul_mem _ _ a
    convert this using 1; simp [Le, xD, dd_Y]; /-> ⊢ (↑l + 1) • 2 • (X 2 * Y l (m - 1)) = 2 • (↑l + 1) • (X 2 * Y l (m - 1)) -/ module
  have c : R2 * dd 0 (Y l (m - 1)) ∈ Sp (l + 1) m := by
    cases l with
    --> a : Y (0 + 1) m ∈ Sp (0 + 1) m;  b : X 1 * Y 0 m + 2 • (X 2 * Y 0 (m - 1)) ∈ Sp (0 + 1) m
    --> ⊢ R2 * (dd 0) (Y 0 (m - 1)) ∈ Sp (0 + 1) m
    | zero => simp [dd_Y]
    --> a : Y (l + 1 + 1) m ∈ Sp (l + 1 + 1) m
    --> b : X 1 * Y (l + 1) m + 2 • (X 2 * Y (l + 1) (m - 1)) ∈ Sp (l + 1 + 1) m
    --> ⊢ R2 * (dd 0) (Y (l + 1) (m - 1)) ∈ Sp (l + 1 + 1) m
    | succ l => simp only [dd_Y, mul_smul_comm]; /-> ⊢ ↑(l + 1) • (R2 * Y (l + 1 - 1) (m - 1 + 1)) ∈ Sp (l + 1 + 1) m -/ exact Submodule.smul_mem _ _ (by simpa using Sp_R2 (e := l + 1 + 1) 1 (Y_mem l m) (by omega))
  have e (P : P3) : R2 * dd 0 P = X 1 * Le P - (2 : ℝ) • (X 2 * (Eu P - Lz P)) := by pder
  rw [e, Le_Y, Eu_Y, Lz_Y] at c
  --> c : X 1 * (↑l + ↑(m - 1) + 1) • Y l (m - 1 + 1) - 2 • (X 2 * (↑l • Y l (m - 1) - ↑(m - 1) • Y l (m - 1))) ∈ Sp (l + 1) m
  have h2 : X 2 * Y l (m - 1) ∈ Sp (l + 1) m := by
    rw [← Submodule.smul_mem_iff _ (show (4 * l + 2 : ℝ) ≠ 0 by positivity)]
    --> ⊢ (4 * ↑l + 2) • (X 2 * Y l (m - 1)) ∈ Sp (l + 1) m
    convert sub_mem (Submodule.smul_mem _ (l + m : ℝ) b) c using 1; simp only [sub_add_cancel]; push_cast; /-> ⊢ (4 * ↑l + 2) • (X 2 * Y l (m - 1)) = (↑l + ↑m) • (X 1 * Y l m + 2 • (X 2 * Y l (m - 1))) - (X 1 * (↑l + (↑m - 1) + 1) • Y l m - 2 • (X 2 * (↑l • Y l (m - 1) - (↑m - 1) • Y l (m - 1)))) -/ pring
  have h1 := (Submodule.add_mem_iff_left _ (Submodule.smul_mem _ _ h2)).1 b
  --> h1 : X 1 * Y l m ∈ Sp (l + 1) m
  rw [Y] at a
  --> a : X 0 * Y l (m + 1) + X 1 * Y l m + X 2 * Y l (m - 1) ∈ Sp (l + 1) m
  exact ⟨(Submodule.add_mem_iff_left _ h1).1 ((Submodule.add_mem_iff_left _ h2).1 a), h1, h2⟩
theorem Sp_X {d m m' P} (q : Fin 3) (h : P ∈ Sp d m) (e : m + q.val = m' + 1) : X q * P ∈ Sp (d + 1) m' := by
  refine Sp_ind h (LinearMap.mulLeft ℝ (X q)) _ fun j l hj => ?_
  --> j l : ℕ;  hj : 2 * j + l = d  ⊢ (LinearMap.mulLeft ℝ (X q)) (RY j l m) ∈ Sp (d + 1) m'
  rw [LinearMap.mulLeft_apply, RY, mul_smul_comm, mul_left_comm]
  --> ⊢ ν l m • (R2 ^ j * (X q * Y l m)) ∈ Sp (d + 1) m'
  refine Submodule.smul_mem _ _ (Sp_R2 (d := l + 1) j ?_ (by omega))
  --> ⊢ X q * Y l m ∈ Sp (l + 1) m'
  obtain ⟨a, b, c⟩ := XY_mem l m'
  --> a : X 0 * Y l (m' + 1) ∈ Sp (l + 1) m';  b : X 1 * Y l m' ∈ Sp (l + 1) m'
  --> c : X 2 * Y l (m' - 1) ∈ Sp (l + 1) m'
  fin_cases q <;> simp at e
  --> e : m = m' + 1  ⊢ X ((fun i => i) ⟨0, ⋯⟩) * Y l m ∈ Sp (l + 1) m'
  · rwa [e]
  --> e : m = m'  ⊢ X ((fun i => i) ⟨1, ⋯⟩) * Y l m ∈ Sp (l + 1) m'
  · rwa [e]
  --> e : m + 2 = m' + 1  ⊢ X ((fun i => i) ⟨2, ⋯⟩) * Y l m ∈ Sp (l + 1) m'
  · rwa [show m = m' - 1 by omega]
theorem Sp_Y {d m P} (h : P ∈ Sp d m) (l : ℕ) : ∀ k, Y l k * P ∈ Sp (d + l) (k + m) := by
  induction l with
  --> ⊢ ∀ (k : ℤ), Y 0 k * P ∈ Sp (d + 0) (k + m)
  | zero => intro k; /-> k : ℤ -/ by_cases e : k = 0 <;> simp [Y, e, h]
  | succ l ih =>
    --> ih : ∀ (k : ℤ), Y l k * P ∈ Sp (d + l) (k + m)
    --> ⊢ ∀ (k : ℤ), Y (l + 1) k * P ∈ Sp (d + (l + 1)) (k + m)
    intro k; simp only [Y, add_mul, mul_assoc]
    --> k : ℤ
    --> ⊢ X 0 * (Y l (k + 1) * P) + X 1 * (Y l k * P) + X 2 * (Y l (k - 1) * P) ∈ Sp (d + (l + 1)) (k + m)
    exact add_mem (add_mem (Sp_X 0 (ih _) (by simp; omega)) (Sp_X 1 (ih _) (by simp))) (Sp_X 2 (ih _) (by simp; /-> ⊢ k - 1 + m + 2 = k + m + 1 -/ omega))

structure IsG (W : P3 →ₗ[ℝ] P3 →ₗ[ℝ] ℝ) (s c : ℝ) : Prop where
  sy : ∀ P Q, W P Q = W Q P
  x0 : ∀ P Q, W (X 0 * P) Q = -(s * W (dd 2 P) Q + c * W P (dd 2 Q)) / 2
  x1 : ∀ P Q, W (X 1 * P) Q = s * W (dd 1 P) Q + c * W P (dd 1 Q)
  x2 : ∀ P Q, W (X 2 * P) Q = -(s * W (dd 0 P) Q + c * W P (dd 0 Q)) / 2

theorem poch_succ (d j) : poch d (j + 1) = poch d j * ((d + 3) / 2 + j) := prod_range_succ _ _
theorem poch_zero (d) : poch d 0 = 1 := prod_range_zero _
theorem mu_pos (l j) : 0 < mu l j := by unfold mu poch J0; /-> ⊢ 0 < (∏ i ∈ range j, ((↑(2 * l) + 3) / 2 + ↑i)) * (↑l.factorial * ↑(2 * l).factorial / 2 ^ l) / 2 ^ l -/ positivity

/-- The pairing of two normalised harmonics. -/
def dl (l l' : ℕ) (m m' : ℤ) : ℝ := if (l = l' ∧ m + m' = 0) ∧ ¬(l < m ∨ m < -l) then sn m else 0

namespace IsG
variable {W : P3 →ₗ[ℝ] P3 →ₗ[ℝ] ℝ} {s c : ℝ} (h : IsG W s c)
include h
theorem euler (P Q) : W (Eu P) Q = s * W (Lap P) Q + c * (W (dd 1 P) (dd 1 Q) - (W (dd 0 P) (dd 2 Q) + W (dd 2 P) (dd 0 Q)) / 2) := by
  simp [Eu, Lap, xD, h.x0, h.x1, h.x2, dd_comm 2 0]; /-> ⊢ (-(c * (W ((dd 0) P)) ((dd 2) Q)) + -(s * (W ((dd 0) ((dd 2) P))) Q)) / 2 + (s * (W ((dd 1) ((dd 1) P))) Q + c * (W ((dd 1) P)) ((dd 1) Q)) + (-(c * (W ((dd 2) P)) ((dd 0) Q)) + -(s * (W ((dd 0) ((dd 2) P))) Q)) / 2 = s * ((W ((dd 1) ((dd 1) P))) Q - (W ((dd 0) ((dd 2) P))) Q) + … -/ ring
theorem rsq (P Q) : W (R2 * P) Q = s * (3 * W P Q + W (Eu P) Q + W P (Eu Q)) + (c ^ 2 - s ^ 2) * W P (Lap Q) := by
  rw [h.sy P (Eu Q), h.euler, h.euler, h.sy (Lap Q), h.sy (dd 0 Q), h.sy (dd 1 Q), h.sy (dd 2 Q)]
  --> ⊢ (W (R2 * P)) Q = s * (3 * (W P) Q + (s * (W (Lap P)) Q + c * ((W ((dd 1) P)) ((dd 1) Q) - ((W ((dd 0) P)) ((dd 2) Q) + (W ((dd 2) P)) ((dd 0) Q)) / 2)) + (s * (W P) (Lap Q) + c * ((W ((dd 1) P)) ((dd 1) Q) - ((W ((dd 2) P)) ((dd 0) Q) + (W ((dd 0) P)) ((dd 2) Q)) / 2))) + (c ^ 2 - s ^ 2) * (W P) (Lap Q)
  simp [R2, sub_mul, mul_assoc, Lap, dd_mul, h.x0, h.x1, h.x2, dd_comm 2 0]; ring
theorem YY (l : ℕ) : ∀ l' m m', W (Y l m) (Y l' m') = if l = l' ∧ m + m' = 0 then sn m * c ^ l * J0 l * (fi (l + m) * fi (l - m)) * W 1 1 else 0 := by
  have st (l m Q) : W (Y (l + 1) m) Q = c * (W (Y l m) (dd 1 Q) - (W (Y l (m + 1)) (dd 2 Q) + W (Y l (m - 1)) (dd 0 Q)) / 2) := by
    simp [Y, h.x0, h.x1, h.x2, dd_Y]; /-> ⊢ (-(c * (W (Y l (m + 1))) ((dd 2) Q)) + -(s * (↑l * (W (Y (l - 1) m)) Q))) / 2 + (s * (↑l * (W (Y (l - 1) m)) Q) + c * (W (Y l m)) ((dd 1) Q)) + (-(c * (W (Y l (m - 1))) ((dd 0) Q)) + -(s * (↑l * (W (Y (l - 1) m)) Q))) / 2 = … -/ ring
  induction l with
  | zero =>
    --> ⊢ ∀ (l' : ℕ) (m m' : ℤ), (W (Y 0 m)) (Y l' m') = if 0 = l' ∧ m + m' = 0 then sn m * c ^ 0 * J0 0 * (fi (↑0 + m) * fi (↑0 - m)) * (W 1) 1 else 0
    rintro (_ | l') m m'
    --> m m' : ℤ  ⊢ (W (Y 0 m)) (Y 0 m') = if 0 = 0 ∧ m + m' = 0 then … else 0
    · rcases lt_trichotomy m 0 with e | rfl | e
      --> e : m < 0
      · simp [Y, e.ne, fi, sf_neg e]
      --> ⊢ (W (Y 0 0)) (Y 0 m') = if 0 = 0 ∧ 0 + m' = 0 then sn 0 * c ^ 0 * J0 0 * (fi (↑0 + 0) * fi (↑0 - 0)) * (W 1) 1 else 0
      · by_cases e : m' = 0 <;> simp [Y, e, sn, J0, fi, sf]
      --> e : 0 < m
      · simp [Y, e.ne', fi, sf_neg (neg_neg_of_pos e)]
    --> l' : ℕ;  m m' : ℤ  ⊢ (W (Y 0 m)) (Y (l' + 1) m') = if 0 = l' + 1 ∧ m + m' = 0 then … else 0
    · rw [h.sy, st]; /-> ⊢ c * ((W (Y l' m')) ((dd 1) (Y 0 m)) - ((W (Y l' (m' + 1))) ((dd 2) (Y 0 m)) + (W (Y l' (m' - 1))) ((dd 0) (Y 0 m))) / 2) = … -/ simp [dd_Y]
  | succ l ih =>
    --> ih : ∀ (l' : ℕ) (m m' : ℤ), (W (Y l m)) (Y l' m') = if l = l' ∧ m + m' = 0 then sn m * c ^ l * J0 l * (fi (↑l + m) * fi (↑l - m)) * (W 1) 1 else 0
    --> ⊢ ∀ (l' : ℕ) (m m' : ℤ), (W (Y (l + 1) m)) (Y l' m') = if l + 1 = l' ∧ m + m' = 0 then sn m * c ^ (l + 1) * J0 (l + 1) * (fi (↑(l + 1) + m) * fi (↑(l + 1) - m)) * (W 1) 1 else 0
    rintro (_ | l') m m'
    --> m m' : ℤ  ⊢ (W (Y (l + 1) m)) (Y 0 m') = if l + 1 = 0 ∧ m + m' = 0 then … else 0
    · simp [st, dd_Y]
    --> l' : ℕ;  m m' : ℤ  ⊢ (W (Y (l + 1) m)) (Y (l' + 1) m') = if l + 1 = l' + 1 ∧ m + m' = 0 then … else 0
    simp only [st, dd_Y, map_smul, ih, Nat.add_sub_cancel, add_left_inj, show m + 1 + (m' - 1) = m + m' by ring, show m - 1 + (m' + 1) = m + m' by ring]
    --> ⊢ c * ((↑(l' + 1) • if l = l' ∧ m + m' = 0 then sn m * c ^ l * J0 l * (fi (↑l + m) * fi (↑l - m)) * (W 1) 1 else 0) - ((↑(l' + 1) • if l = l' ∧ m + m' = 0 then sn (m + 1) * c ^ l * J0 l * (fi (↑l + (m + 1)) * fi (↑l - (m + 1))) * (W 1) 1 else 0) + ↑(l' + 1) • if l = l' ∧ m + m' = 0 then sn (m - 1) * c ^ l * J0 l * (fi (↑l + (m - 1)) * fi (↑l - (m - 1))) * (W 1) 1 else 0) / 2) = if l = l' ∧ m + m' = 0 then … else 0
    split_ifs with e
    --> e : l = l' ∧ m + m' = 0
    --> ⊢ c * (↑(l' + 1) • (… * (W 1) 1) - (↑(l' + 1) • (… * (W 1) 1) + ↑(l' + 1) • (… * (W 1) 1)) / 2) = …
    · obtain ⟨rfl, -⟩ := e
      --> ⊢ c * (↑(l + 1) • … - (↑(l + 1) • … + ↑(l + 1) • …) / 2) = …
      rw [fi_succ (l - (m + 1)) (l - m) (by ring), fi_succ (l + (m - 1)) (l + m) (by ring), fi_succ (l + m) (l + 1 + m) (by ring), fi_succ (l - m) (l + 1 - m) (by ring)]
      --> ⊢ c * (↑(l + 1) • (sn m * c ^ l * J0 l * (↑(↑l + 1 + m) * fi (↑l + 1 + m) * (↑(↑l + 1 - m) * fi (↑l + 1 - m))) * (W 1) 1) - (↑(l + 1) • (sn (m + 1) * c ^ l * J0 l * (fi (↑l + (m + 1)) * (↑(↑l - m) * (↑(↑l + 1 - m) * fi (↑l + 1 - m)))) * (W 1) 1) + ↑(l + 1) • (sn (m - 1) * c ^ l * J0 l * (↑(↑l + m) * (↑(↑l + 1 + m) * fi (↑l + 1 + m)) * fi (↑l - (m - 1))) * (W 1) 1)) / 2) = …
      simp only [J0, sn_succ, sn_pred, Nat.mul_succ, Nat.factorial_succ, smul_eq_mul]; push_cast; ring_nf
    --> e : ¬(l = l' ∧ m + m' = 0)  ⊢ c * (↑(l' + 1) • 0 - (↑(l' + 1) • 0 + ↑(l' + 1) • 0) / 2) = 0
    · simp
theorem RY0 (j l l' m m') : W (RY 0 l m) (RY j l' m') = dl l l' m m' * W 1 1 * ((2 * s) ^ j * poch (2 * l) j * c ^ l * J0 l) := by
  unfold dl
  --> ⊢ (W (RY 0 l m)) (RY j l' m') = (if (l = l' ∧ m + m' = 0) ∧ ¬(↑l < m ∨ m < -↑l) then sn m else 0) * (W 1) 1 * …
  induction j with
  | zero =>
    --> ⊢ (W (RY 0 l m)) (RY 0 l' m') = … * ((2 * s) ^ 0 * poch (2 * l) 0 * c ^ l * J0 l)
    by_cases o : l < m ∨ m < -l
    --> o : ↑l < m ∨ m < -↑l
    · rw [if_neg (by tauto)]; /-> ⊢ (W (RY 0 l m)) (RY 0 l' m') = 0 * (W 1) 1 * ((2 * s) ^ 0 * poch (2 * l) 0 * c ^ l * J0 l) -/ simp [RY, ν_out o]
    --> o : ¬(↑l < m ∨ m < -↑l)
    by_cases e : l = l' ∧ m + m' = 0
    --> e : l = l' ∧ m + m' = 0
    · rw [if_pos ⟨e, o⟩]
      --> ⊢ (W (RY 0 l m)) (RY 0 l' m') = sn m * (W 1) 1 * ((2 * s) ^ 0 * poch (2 * l) 0 * c ^ l * J0 l)
      obtain ⟨rfl, rfl⟩ : l = l' ∧ m' = -m := by omega
      --> ⊢ (W (RY 0 l m)) (RY 0 l (-m)) = sn m * (W 1) 1 * ((2 * s) ^ 0 * poch (2 * l) 0 * c ^ l * J0 l)
      have a := sf_pos (k := l + m) (by omega); have b := sf_pos (k := l - m) (by omega)
      --> a : 0 < sf (↑l + m);  b : 0 < sf (↑l - m)
      simp [RY, h.YY, ν_neg, poch_zero]; unfold ν fi; /-> ⊢ sf (↑l + m) * sf (↑l - m) * (sf (↑l + m) * sf (↑l - m) * (sn m * c ^ l * J0 l * ((sf (↑l + m) ^ 2)⁻¹ * (sf (↑l - m) ^ 2)⁻¹) * (W 1) 1)) = sn m * (W 1) 1 * (c ^ l * J0 l) -/ field_simp
    --> e : ¬(l = l' ∧ m + m' = 0)
    · simp [RY, h.YY, e]
  | succ j ih =>
    --> ih : (W (RY 0 l m)) (RY j l' m') = (if (l = l' ∧ m + m' = 0) ∧ ¬(↑l < m ∨ m < -↑l) then sn m else 0) * (W 1) 1 * ((2 * s) ^ j * poch (2 * l) j * c ^ l * J0 l)
    --> ⊢ (W (RY 0 l m)) (RY (j + 1) l' m') = … * ((2 * s) ^ (j + 1) * poch (2 * l) (j + 1) * c ^ l * J0 l)
    rw [h.sy, RY_succ, h.rsq]
    --> ⊢ s * (3 * (W (RY j l' m')) (RY 0 l m) + (W (Eu (RY j l' m'))) (RY 0 l m) + (W (RY j l' m')) (Eu (RY 0 l m))) + (c ^ 2 - s ^ 2) * (W (RY j l' m')) (Lap (RY 0 l m)) = …
    simp only [Eu_RY, Lap_RY, map_smul, LinearMap.smul_apply, smul_eq_mul]
    --> ⊢ s * (3 * (W (RY j l' m')) (RY 0 l m) + (2 * ↑j + ↑l') * (W (RY j l' m')) (RY 0 l m) + (2 * ↑0 + ↑l) * (W (RY j l' m')) (RY 0 l m)) + (c ^ 2 - s ^ 2) * (2 * ↑0 * (2 * ↑0 + 2 * ↑l + 1) * (W (RY j l' m')) (RY (0 - 1) l m)) = …
    rw [h.sy (RY j l' m') (RY 0 l m), ih, poch_succ]
    split_ifs with e
    --> e : (l = l' ∧ m + m' = 0) ∧ ¬(↑l < m ∨ m < -↑l)  ⊢ (long)
    · rw [← e.1.1]; push_cast; ring
    --> e : ¬((l = l' ∧ m + m' = 0) ∧ ¬(↑l < m ∨ m < -↑l))  ⊢ (long)
    · simp
end IsG

theorem IsG.RYY {W p} (h : IsG W (vs p) (vc p)) (i l l' m m') : ∀ j, W (RY i l m) (RY j l' m') = dl l l' m m' * (W 1 1 * √(1 + 2 * bb p) ^ 3) * JW p l i j := by
  induction i with
  | zero =>
    --> ⊢ ∀ (j : ℕ), (W (RY 0 l m)) (RY j l' m') = dl l l' m m' * ((W 1) 1 * √(1 + 2 * bb p) ^ 3) * JW p l 0 j
    intro j
    --> j : ℕ
    have : 0 < √(1 + 2 * bb p) := by unfold bb; /-> ⊢ 0 < √(1 + 2 * (↑p / rr ^ 2)) -/ positivity
    rw [h.RY0, JW, if_pos rfl]; /-> ⊢ dl l l' m m' * (W 1) 1 * ((2 * vs p) ^ j * poch (2 * l) j * vc p ^ l * J0 l) = … * ((2 * vs p) ^ j * poch (2 * l) j * vc p ^ l * J0 l / √(1 + 2 * bb p) ^ 3) -/ field_simp
  | succ i ih =>
    --> ih : ∀ (j : ℕ), (W (RY i l m)) (RY j l' m') = dl l l' m m' * ((W 1) 1 * √(1 + 2 * bb p) ^ 3) * JW p l i j
    --> ⊢ ∀ (j : ℕ), (W (RY (i + 1) l m)) (RY j l' m') = … * JW p l (i + 1) j
    intro j
    --> j : ℕ
    rw [JW, if_neg (by omega), RY_succ, h.rsq]
    --> ⊢ vs p * (3 * (W (RY i l m)) (RY j l' m') + (W (Eu (RY i l m))) (RY j l' m') + (W (RY i l m)) (Eu (RY j l' m'))) + (vc p ^ 2 - vs p ^ 2) * (W (RY i l m)) (Lap (RY j l' m')) = … * (vs p * (1 + 2 * ↑(i + 1) + 2 * ↑j + 2 * ↑l) * JW p l (i + 1 - 1) j + (vc p ^ 2 - vs p ^ 2) * (2 * ↑j * (2 * ↑j + 2 * ↑l + 1)) * JW p l (i + 1 - 1) (j - 1))
    simp only [Eu_RY, Lap_RY, map_smul, LinearMap.smul_apply, smul_eq_mul, ih, dl]
    split_ifs with e
    --> e : (l = l' ∧ m + m' = 0) ∧ ¬(↑l < m ∨ m < -↑l)
    --> ⊢ vs p * (3 * (sn m * ((W 1) 1 * √(1 + 2 * bb p) ^ 3) * JW p l i j) + (2 * ↑i + ↑l) * (sn m * ((W 1) 1 * √(1 + 2 * bb p) ^ 3) * JW p l i j) + (2 * ↑j + ↑l') * (sn m * ((W 1) 1 * √(1 + 2 * bb p) ^ 3) * JW p l i j)) + (vc p ^ 2 - vs p ^ 2) * (2 * ↑j * (2 * ↑j + 2 * ↑l' + 1) * (sn m * ((W 1) 1 * √(1 + 2 * bb p) ^ 3) * JW p l i (j - 1))) = sn m * ((W 1) 1 * √(1 + 2 * bb p) ^ 3) * …
    · rw [← e.1.1]; push_cast; /-> ⊢ vs p * (… + (2 * ↑j + ↑l) * …) + (vc p ^ 2 - vs p ^ 2) * (2 * ↑j * (2 * ↑j + 2 * ↑l + 1) * …) = … * (vs p * (1 + 2 * (↑i + 1) + 2 * ↑j + 2 * ↑l) * JW p l i j + … * JW p l i (j - 1)) -/ ring
    --> e : ¬((l = l' ∧ m + m' = 0) ∧ ¬(↑l < m ∨ m < -↑l))
    --> ⊢ vs p * (3 * (0 * ((W 1) 1 * √(1 + 2 * bb p) ^ 3) * JW p l i j) + (2 * ↑i + ↑l) * (0 * ((W 1) 1 * √(1 + 2 * bb p) ^ 3) * JW p l i j) + (2 * ↑j + ↑l') * (0 * ((W 1) 1 * √(1 + 2 * bb p) ^ 3) * JW p l i j)) + (vc p ^ 2 - vs p ^ 2) * (2 * ↑j * (2 * ↑j + 2 * ↑l' + 1) * (0 * ((W 1) 1 * √(1 + 2 * bb p) ^ 3) * JW p l i (j - 1))) = 0 * ((W 1) 1 * √(1 + 2 * bb p) ^ 3) * …
    · simp

theorem lin_zero (f : P3 →ₗ[ℝ] ℝ) (h : ∀ j l m, f (RY j l m) = 0) (P : P3) : f P = 0 := by
  induction P using MvPolynomial.induction_on generalizing f with
  --> a : ℝ  ⊢ f (C a) = 0
  | C a => rw [show (C a : P3) = a • Y 0 0 by simp [Y, smul_eq_C_mul], Y_eq]; /-> ⊢ f (a • (ν 0 0)⁻¹ • RY 0 0 0) = 0 -/ simp [h]
  --> p q : MvPolynomial (Fin 3) ℝ
  --> hp : ∀ (f : P3 →ₗ[ℝ] ℝ), (∀ (j l : ℕ) (m : ℤ), f (RY j l m) = 0) → f p = 0
  --> hq : ∀ (f : P3 →ₗ[ℝ] ℝ), (∀ (j l : ℕ) (m : ℤ), f (RY j l m) = 0) → f q = 0  ⊢ f (p + q) = 0
  | add p q hp hq => simp [hp f h, hq f h]
  | mul_X p q hp =>
    --> p : MvPolynomial (Fin 3) ℝ;  q : Fin 3
    --> hp : ∀ (f : P3 →ₗ[ℝ] ℝ), (∀ (j l : ℕ) (m : ℤ), f (RY j l m) = 0) → f p = 0  ⊢ f (p * X q) = 0
    rw [mul_comm]
    --> ⊢ f (X q * p) = 0
    refine hp (f ∘ₗ LinearMap.mulLeft ℝ (X q)) fun j l m => ?_
    --> j l : ℕ;  m : ℤ  ⊢ (f ∘ₗ LinearMap.mulLeft ℝ (X q)) (RY j l m) = 0
    exact (Submodule.span_le (p := LinearMap.ker f)).2 (by rintro _ ⟨j, l, e, rfl⟩; exact h ..) (Sp_X (m' := m + q.val - 1) q (RY_mem m rfl) (by ring))

end BEC
end

/-! ## The Gaussian integrals, and the orbitals -/
noncomputable section
namespace BEC
open MeasureTheory MvPolynomial Finset Numerics

def ζ (x : Space) : Fin 3 → ℂ := ![(co x 0 - Complex.I * co x 1) / 2, co x 2, -(co x 0 + Complex.I * co x 1) / 2]
def cv (P : P3) (x : Space) : ℂ := aeval (ζ x) P
@[fun_prop] theorem tame_cv (P : P3) : Tame (cv P) := tame_aeval (z := ζ) (fun p => by fin_cases p <;> simp [ζ] <;> fun_prop) P
@[simp] theorem cv_add (P Q x) : cv (P + Q) x = cv P x + cv Q x := map_add _ _ _
@[simp] theorem cv_sub (P Q x) : cv (P - Q) x = cv P x - cv Q x := map_sub _ _ _
@[simp] theorem cv_mul (P Q x) : cv (P * Q) x = cv P x * cv Q x := map_mul _ _ _
@[simp] theorem cv_one (x) : cv 1 x = 1 := map_one _
@[simp] theorem cv_smul (c : ℝ) (P x) : cv (c • P) x = c * cv P x := by simp [cv]
@[simp] theorem cv_X (q x) : cv (X q) x = ζ x q := aeval_X _ _
@[simp] theorem cv_sum {ι : Type*} (s : Finset ι) (P : ι → P3) (x) : cv (∑ i ∈ s, P i) x = ∑ i ∈ s, cv (P i) x := map_sum _ _ _
theorem der_cv (v : Space) (P : P3) : Der v (cv P) fun x => ∑ q, ζ v q * cv (dd q P) x :=
  der_aeval (𝕜 := ℂ) (z := ζ) (d := ζ v) (fun q => der_lin fun x t => by fin_cases q <;> simp [ζ, co] <;> ring) P
def cj : P3 →ₐ[ℝ] P3 := aeval ![-X 2, X 1, -X 0]
@[simp] theorem cj_X (q) : cj (X q) = ![-X 2, X 1, -X 0] q := aeval_X _ _
theorem cv_cj (P x) : cv (cj P) x = star (cv P x) := by
  induction P using MvPolynomial.induction_on with
  --> a : ℝ  ⊢ cv (cj (C a)) x = star (cv (C a) x)
  | C a => simp [cv, cj]
  --> p q : MvPolynomial (Fin 3) ℝ;  hp : cv (cj p) x = star (cv p x);  hq : cv (cj q) x = star (cv q x)
  --> ⊢ cv (cj (p + q)) x = star (cv (p + q) x)
  | add p q hp hq => simp [hp, hq]
  --> p : MvPolynomial (Fin 3) ℝ;  q : Fin 3;  hp : cv (cj p) x = star (cv p x)
  --> ⊢ cv (cj (p * X q)) x = star (cv (p * X q) x)
  | mul_X p q hp => simp only [map_mul, cv_mul, hp, star_mul']; congr 1; /-> ⊢ cv (cj (X q)) x = star (cv (X q) x) -/ fin_cases q <;> simp [cv, ζ] <;> ring

def Q2 (b : ℝ) (z : Space × Space) : ℝ := ‖z.1‖ ^ 2 + ‖z.2‖ ^ 2 + b * ‖z.1 - z.2‖ ^ 2
theorem bb_nonneg (p) : 0 ≤ bb p := by unfold bb; /-> ⊢ 0 ≤ ↑p / rr ^ 2 -/ positivity
theorem le_Q2 (p) (z : Space × Space) : ‖z‖ ≤ Q2 (bb p) z + 1 := by
  have := mul_nonneg (bb_nonneg p) (sq_nonneg ‖z.1 - z.2‖)
  --> this : 0 ≤ bb p * ‖z.1 - z.2‖ ^ 2
  unfold Q2; /-> ⊢ ‖z‖ ≤ ‖z.1‖ ^ 2 + ‖z.2‖ ^ 2 + bb p * ‖z.1 - z.2‖ ^ 2 + 1 -/ refine max_le ?_ ?_ <;> nlinarith [sq_nonneg (‖z.1‖ - 1), sq_nonneg (‖z.2‖ - 1), sq_nonneg ‖z.1‖, sq_nonneg ‖z.2‖]
theorem cont_Q2 (b) : Continuous (Q2 b) := by unfold Q2; /-> ⊢ Continuous fun z => ‖z.1‖ ^ 2 + ‖z.2‖ ^ 2 + b * ‖z.1 - z.2‖ ^ 2 -/ fun_prop
def I2 (p : ℕ) (f : Space × Space → ℂ) : ℂ := ∫ z, Real.exp (-Q2 (bb p) z) • f z ∂volume.prod volume
theorem I2_lin (p) {f g : Space × Space → ℂ} (hf : Tame f) (hg : Tame g) (a b : ℂ) : a * I2 p f + b * I2 p g = I2 p fun z => a * f z + b * g z := by
  unfold I2
  --> ⊢ a * ∫ (z : Space × Space), Real.exp (-Q2 (bb p) z) • f z ∂volume.prod volume + b * ∫ (z : Space × Space), Real.exp (-Q2 (bb p) z) • g z ∂volume.prod volume = ∫ (z : Space × Space), Real.exp (-Q2 (bb p) z) • (fun z => a * f z + b * g z) z ∂volume.prod volume
  rw [← integral_const_mul, ← integral_const_mul, ← integral_add ((hf.int (cont_Q2 _) 1 (le_Q2 p)).const_mul a) ((hg.int (cont_Q2 _) 1 (le_Q2 p)).const_mul b)]
  --> ⊢ ∫ (a_1 : Space × Space), a * Real.exp (-Q2 (bb p) a_1) • f a_1 + b * Real.exp (-Q2 (bb p) a_1) • g a_1 ∂volume.prod volume = …
  simp only [smul_add, mul_smul_comm]
theorem I2_mul (p) (f : Space × Space → ℂ) (a : ℂ) : I2 p (fun z => a * f z) = a * I2 p f := by
  simp only [I2, ← integral_const_mul, mul_smul_comm]
theorem I2_add (p) {f g : Space × Space → ℂ} (hf : Tame f) (hg : Tame g) : I2 p (fun z => f z + g z) = I2 p f + I2 p g := by
  simpa using (I2_lin p hf hg 1 1).symm
def WC (p : ℕ) : P3 →ₗ[ℝ] P3 →ₗ[ℝ] ℂ := LinearMap.mk₂ ℝ (fun P Q => I2 p fun z => cv P z.1 * cv Q z.2)
  (by intros; simp only [cv_add, add_mul]; exact I2_add p (by fun_prop) (by fun_prop)) (by simp [mul_assoc, I2_mul])
  (by intros; simp only [cv_add, mul_add]; exact I2_add p (by fun_prop) (by fun_prop)) (by simp [mul_left_comm (cv _ _), I2_mul])
theorem WC_apply (p P Q) : WC p P Q = I2 p fun z => cv P z.1 * cv Q z.2 := rfl
theorem WC_symm (p P Q) : WC p P Q = WC p Q P := by
  simp only [WC_apply, I2]; rw [← integral_prod_swap]
  --> ⊢ ∫ (z : Space × Space), Real.exp (-Q2 (bb p) z.swap) • (cv P z.swap.1 * cv Q z.swap.2) ∂volume.prod volume = ∫ (z : Space × Space), Real.exp (-Q2 (bb p) z) • (cv Q z.1 * cv P z.2) ∂volume.prod volume
  congr 1; ext z; simp only [Q2, Prod.fst_swap, Prod.snd_swap]; /-> z : Space × Space  ⊢ Real.exp (-(‖z.2‖ ^ 2 + ‖z.1‖ ^ 2 + bb p * ‖z.2 - z.1‖ ^ 2)) • (cv P z.2 * cv Q z.1) = Real.exp (-(‖z.1‖ ^ 2 + ‖z.2‖ ^ 2 + bb p * ‖z.1 - z.2‖ ^ 2)) • (cv Q z.1 * cv P z.2) -/ rw [norm_sub_rev, add_comm (‖z.2‖ ^ 2), mul_comm (cv _ _)]

theorem WC_ibp (p P Q) (v : Space) : I2 p (fun z => (∑ k, co v k * co z.1 k : ℝ) * (cv P z.1 * cv Q z.2)) =
    ∑ q, ζ v q * (vs p * WC p (dd q P) Q + vc p * WC p P (dd q Q)) := by
  let u : Space × Space := (vs p • v, vc p • v)
  have d1 : Der u (fun z => cv P z.1) (fun z => ∑ q, ζ u.1 q * cv (dd q P) z.1) := fun z => der_cv u.1 P z.1
  have d2 : Der u (fun z => cv Q z.2) (fun z => ∑ q, ζ u.2 q * cv (dd q Q) z.2) := fun z => der_cv u.2 Q z.2
  have d3 : Der u (Q2 (bb p)) fun z => ∑ k, co v k * co z.1 k := fun z => by
    --> z : Space × Space
    --> ⊢ HasDerivAt (fun t => Q2 (bb p) (z + t • u)) ((fun z => ∑ k, co v k * co z.1 k) z) 0
    have b := bb_nonneg p
    --> b : 0 ≤ bb p
    have (t : ℝ) : Q2 (bb p) (z + t • u) = Q2 (bb p) z + (t * (∑ k, co v k * co z.1 k) + t ^ 2 * Q2 (bb p) u) := by
      simp only [Q2, nsq]; simp [Fin.sum_univ_three, co, u, vs, vc]; field_simp; ring
    simpa [this] using ((hasDerivAt_id (0 : ℝ)).mul_const (∑ k, co v k * co z.1 k)).fun_add ((hasDerivAt_pow 2 (0 : ℝ)).mul_const (Q2 (bb p) u))
  have : I2 p _ = I2 p _ := ibp (μ := volume.prod volume) (by fun_prop) (by fun_prop) (cont_Q2 _) (le_Q2 p) (by fun_prop) (d1.mul d2) d3
  --> this : (I2 p fun x => (∑ q, ζ u.1 q * cv ((dd q) P) x.1) * cv Q x.2 + cv P x.1 * ∑ q, ζ u.2 q * cv ((dd q) Q) x.2) = I2 p fun z => (∑ k, co v k * co z.1 k) • (cv P z.1 * cv Q z.2)
  simp only [Complex.real_smul] at this
  --> this : … = I2 p fun z => ↑(∑ k, co v k * co z.1 k) * (cv P z.1 * cv Q z.2)
  have e (c : ℝ) (q) : ζ (c • v) q = c * ζ v q := by fin_cases q <;> simp [ζ, co] <;> ring
  rw [← this]
  --> ⊢ (I2 p fun x => (∑ q, ζ u.1 q * cv ((dd q) P) x.1) * cv Q x.2 + cv P x.1 * ∑ q, ζ u.2 q * cv ((dd q) Q) x.2) = …
  simp (disch := fun_prop) only [Fin.sum_univ_three, WC_apply, ← I2_mul, ← I2_add, u, e]
  congr 1; ext z; /-> z : Space × Space  ⊢ (long) -/ ring

theorem WC_X (p P Q) : WC p (X 0 * P) Q = -(vs p * WC p (dd 2 P) Q + vc p * WC p P (dd 2 Q)) / 2 ∧
    WC p (X 1 * P) Q = vs p * WC p (dd 1 P) Q + vc p * WC p P (dd 1 Q) ∧
    WC p (X 2 * P) Q = -(vs p * WC p (dd 0 P) Q + vc p * WC p P (dd 0 Q)) / 2 := by
  have e (j k) : co (EuclideanSpace.single k 1) j = if j = k then 1 else 0 := by simp [co]
  have h (k) := WC_ibp p P Q (EuclideanSpace.single k 1)
  --> h : ∀ (k : Fin 3), (I2 p fun z => ↑(∑ k_1, co (EuclideanSpace.single k 1) k_1 * co z.1 k_1) * (cv P z.1 * cv Q z.2)) = ∑ q, ζ (EuclideanSpace.single k 1) q * (↑(vs p) * ((WC p) ((dd q) P)) Q + ↑(vc p) * ((WC p) P) ((dd q) Q))
  simp only [e, ite_mul, one_mul, zero_mul, sum_ite_eq', mem_univ, if_true] at h
  --> h : ∀ (k : Fin 3), (I2 p fun z => ↑(co z.1 k) * (cv P z.1 * cv Q z.2)) = …
  have l := I2_lin p (f := fun z => co z.1 0 * (cv P z.1 * cv Q z.2)) (g := fun z => co z.1 1 * (cv P z.1 * cv Q z.2)) (by fun_prop) (by fun_prop)
  --> l : ∀ (a b : ℂ), ((a * I2 p fun z => ↑(co z.1 0) * (cv P z.1 * cv Q z.2)) + b * I2 p fun z => ↑(co z.1 1) * (cv P z.1 * cv Q z.2)) = I2 p fun z => a * (↑(co z.1 0) * (cv P z.1 * cv Q z.2)) + b * (↑(co z.1 1) * (cv P z.1 * cv Q z.2))
  refine ⟨Eq.trans ?_ ((l (1 / 2) (-Complex.I / 2)).symm.trans ?_), Eq.trans ?_ ((h 2).trans ?_), Eq.trans ?_ ((l (-1 / 2) (-Complex.I / 2)).symm.trans ?_)⟩
  --> ⊢ ((WC p) (X 0 * P)) Q = I2 p fun z => 1 / 2 * (↑(co z.1 0) * (cv P z.1 * cv Q z.2)) + -Complex.I / 2 * (↑(co z.1 1) * (cv P z.1 * cv Q z.2))
  all_goals first
    | (refine congrArg (I2 p) (funext fun z => ?_); simp [ζ]; ring)
    | (simp [h, Fin.sum_univ_three, ζ, e] <;> (ring_nf; simp only [Complex.I_sq]; ring))

theorem gauss3 {b : ℝ} (h : 0 < b) : ∫ x : Space, Real.exp (-b * ‖x‖ ^ 2) = √(Real.pi / b) ^ 3 := by
  rw [GaussianFourier.integral_rexp_neg_mul_sq_norm h, Real.sqrt_eq_rpow, ← Real.rpow_natCast, ← Real.rpow_mul (by positivity)]
  norm_num
theorem WC_one (p) : WC p 1 1 = (Real.pi ^ 3 / √(1 + 2 * bb p) ^ 3 : ℝ) := by
  have h := bb_nonneg p
  --> h : 0 ≤ bb p
  have i := (tame_const (1 : ℝ)).int (μ := volume.prod volume) (cont_Q2 _) 1 (le_Q2 p)
  --> i : Integrable (fun x => Real.exp (-Q2 (bb p) x) • 1) (volume.prod volume)
  simp only [WC_apply, I2, cv_one, Complex.real_smul, smul_eq_mul, mul_one] at i ⊢
  --> i : Integrable (fun x => Real.exp (-Q2 (bb p) x)) (volume.prod volume)
  --> ⊢ ∫ (z : Space × Space), ↑(Real.exp (-Q2 (bb p) z)) ∂volume.prod volume = ↑(Real.pi ^ 3 / √(1 + 2 * bb p) ^ 3)
  rw [integral_complex_ofReal, integral_prod _ i]; congr 1
  --> ⊢ ∫ (x : Space) (y : Space), Real.exp (-Q2 (bb p) (x, y)) = Real.pi ^ 3 / √(1 + 2 * bb p) ^ 3
  generalize bb p = b at *
  --> b : ℝ;  h : 0 ≤ b;  i : Integrable (fun x => Real.exp (-Q2 b x)) (volume.prod volume)
  --> ⊢ ∫ (x : Space) (y : Space), Real.exp (-Q2 b (x, y)) = Real.pi ^ 3 / √(1 + 2 * b) ^ 3
  have e (x y : Space) : Real.exp (-Q2 b (x, y)) = Real.exp (-((1 + 2 * b) / (1 + b)) * ‖x‖ ^ 2) * Real.exp (-(1 + b) * ‖y - (b / (1 + b)) • x‖ ^ 2) := by
    rw [← Real.exp_add]; congr 1; simp only [Q2, nsq]; simp [Fin.sum_univ_three, co]; field_simp; ring
  simp only [e, integral_const_mul, integral_sub_right_eq_self (fun y : Space => Real.exp (-(1 + b) * ‖y‖ ^ 2)), integral_mul_const]
  --> ⊢ (∫ (a : Space), Real.exp (-((1 + 2 * b) / (1 + b)) * ‖a‖ ^ 2)) * ∫ (x : Space), Real.exp (-(1 + b) * ‖x‖ ^ 2) ∂volume = Real.pi ^ 3 / √(1 + 2 * b) ^ 3
  rw [gauss3 (by positivity), gauss3 (by positivity), ← mul_pow, ← div_pow, ← Real.sqrt_mul (by positivity)]
  --> ⊢ √(Real.pi / ((1 + 2 * b) / (1 + b)) * (Real.pi / (1 + b))) ^ 3 = (Real.pi / √(1 + 2 * b)) ^ 3
  congr 1; rw [Real.sqrt_eq_iff_eq_sq (by positivity) (by positivity), div_pow, Real.sq_sqrt (by positivity)]; /-> ⊢ Real.pi / ((1 + 2 * b) / (1 + b)) * (Real.pi / (1 + b)) = Real.pi ^ 2 / (1 + 2 * b) -/ field_simp

/-- The integral of `P(x) Q(y) exp(-p |x - y|² / reach²)` against two normalised Gaussians. -/
def WR (p : ℕ) : P3 →ₗ[ℝ] P3 →ₗ[ℝ] ℝ := (WC p).compr₂ ((Real.pi ^ 3)⁻¹ • Complex.reLm)
theorem isG_WC (p) (f : ℂ →ₗ[ℝ] ℝ) : IsG ((WC p).compr₂ f) (vs p) (vc p) := by
  have a (c : ℝ) (z) : f (c * z) = c * f z := by rw [← Complex.real_smul, map_smul]; /-> ⊢ c • f z = c * f z -/ rfl
  have b (z) : f (z / 2) = f z / 2 := by simpa [div_eq_inv_mul] using a 2⁻¹ z
  refine ⟨fun P Q => congrArg f (WC_symm ..), ?_, ?_, ?_⟩ <;> intro P Q <;> simp only [LinearMap.compr₂_apply, WC_X, a, b, map_neg, map_add]
theorem isG_WR (p) : IsG (WR p) (vs p) (vc p) := isG_WC _ _
theorem WC_eq (p P Q) : WC p P Q = (Real.pi ^ 3 * WR p P Q : ℝ) := by
  refine Complex.ext (by rw [Complex.ofReal_re]; simp [WR]) ?_
  --> ⊢ (((WC p) P) Q).im = (↑(Real.pi ^ 3 * ((WR p) P) Q)).im
  have g := isG_WC p Complex.imLm
  --> g : IsG ((WC p).compr₂ Complex.imLm) (vs p) (vc p)
  have z : (WC p).compr₂ Complex.imLm 1 1 = 0 := by rw [LinearMap.compr₂_apply, WC_one, Complex.imLm_coe, Complex.ofReal_im]
  rw [Complex.ofReal_im, ← Complex.imLm_coe, ← LinearMap.compr₂_apply]
  --> ⊢ (((WC p).compr₂ Complex.imLm) P) Q = 0
  generalize (WC p).compr₂ Complex.imLm = W at g z
  --> W : P3 →ₗ[ℝ] P3 →ₗ[ℝ] ℝ;  g : IsG W (vs p) (vc p);  z : (W 1) 1 = 0  ⊢ (W P) Q = 0
  refine lin_zero (W.flip Q) (fun i l m => lin_zero (W (RY i l m)) (fun j l' m' => ?_) Q) P
  --> i l : ℕ;  m : ℤ;  j l' : ℕ;  m' : ℤ  ⊢ (W (RY i l m)) (RY j l' m') = 0
  rw [g.RYY, z]; /-> ⊢ dl l l' m m' * (0 * √(1 + 2 * bb p) ^ 3) * JW p l i j = 0 -/ simp
theorem WR_one (p) : WR p 1 1 * √(1 + 2 * bb p) ^ 3 = 1 := by
  have := bb_nonneg p
  --> this : 0 ≤ bb p
  simp only [WR, LinearMap.compr₂_apply, WC_one, LinearMap.smul_apply, Complex.reLm_coe, Complex.ofReal_re, smul_eq_mul]; /-> ⊢ (Real.pi ^ 3)⁻¹ * (Real.pi ^ 3 / √(1 + 2 * bb p) ^ 3) * √(1 + 2 * bb p) ^ 3 = 1 -/ field_simp
theorem WR_RY (p i j l l' m m') : WR p (RY i l m) (RY j l' m') = dl l l' m m' * JW p l i j := by rw [IsG.RYY (isG_WR p), WR_one, mul_one]
attribute [irreducible] WR

/-- The Gaussian mean. -/
def E1 : P3 →ₗ[ℝ] ℝ := (WR 0).flip 1
theorem E1_apply (P) : E1 P = WR 0 P 1 := rfl
theorem E1_one : E1 1 = 1 := by show WR 0 1 1 = 1; simpa [bb] using WR_one 0
theorem E1_X (P) : E1 (X 0 * P) = -E1 (dd 2 P) / 4 ∧ E1 (X 1 * P) = E1 (dd 1 P) / 2 ∧ E1 (X 2 * P) = -E1 (dd 0 P) / 4 := by
  have h := isG_WR 0
  --> h : IsG (WR 0) (vs 0) (vc 0)
  refine ⟨?_, ?_, ?_⟩ <;> simp [E1, h.x0, h.x1, h.x2, vs, bb] <;> ring
theorem E1_int (P) : ∫ x : Space, (Real.exp (-‖x‖ ^ 2) : ℂ) * cv P x = (√Real.pi ^ 3 * E1 P : ℝ) := by
  have h := WC_eq 0 P 1
  --> h : ((WC 0) P) 1 = ↑(Real.pi ^ 3 * ((WR 0) P) 1)
  have g := gauss3 one_pos
  --> g : ∫ (x : Space), Real.exp (-1 * ‖x‖ ^ 2) = √(Real.pi / 1) ^ 3
  simp only [neg_mul, one_mul, div_one] at g
  --> g : ∫ (x : Space), Real.exp (-‖x‖ ^ 2) = √Real.pi ^ 3
  have := integral_prod_mul (μ := volume) (ν := volume) (fun x : Space => (Real.exp (-‖x‖ ^ 2) : ℂ) * cv P x) fun x : Space => (Real.exp (-‖x‖ ^ 2) : ℂ)
  --> this : ∫ (z : Space × Space), ↑(Real.exp (-‖z.1‖ ^ 2)) * cv P z.1 * ↑(Real.exp (-‖z.2‖ ^ 2)) ∂volume.prod volume = (∫ (x : Space), ↑(Real.exp (-‖x‖ ^ 2)) * cv P x) * ∫ (y : Space), ↑(Real.exp (-‖y‖ ^ 2))
  rw [integral_complex_ofReal, g] at this
  --> this : … = … * ↑(√Real.pi ^ 3)
  refine mul_right_cancel₀ (b := ((√Real.pi ^ 3 : ℝ) : ℂ)) (Complex.ofReal_ne_zero.2 (by positivity)) (this.symm.trans (Eq.trans ?_ (h.trans ?_)))
  --> ⊢ ∫ (z : Space × Space), ↑(Real.exp (-‖z.1‖ ^ 2)) * cv P z.1 * ↑(Real.exp (-‖z.2‖ ^ 2)) ∂volume.prod volume = ((WC 0) P) 1
  · rw [WC_apply, I2]; congr 1; ext z; simp [Q2, bb, Complex.exp_add]; /-> z : Space × Space  ⊢ Complex.exp (-↑‖z.1‖ ^ 2) * cv P z.1 * Complex.exp (-↑‖z.2‖ ^ 2) = Complex.exp (-↑‖z.2‖ ^ 2) * Complex.exp (-↑‖z.1‖ ^ 2) * cv P z.1 -/ ring
  --> ⊢ ↑(Real.pi ^ 3 * ((WR 0) P) 1) = ↑(√Real.pi ^ 3 * E1 P) * ↑(√Real.pi ^ 3)
  · rw [← Complex.ofReal_mul, mul_right_comm, ← mul_pow, Real.mul_self_sqrt Real.pi_pos.le]; /-> ⊢ ↑(Real.pi ^ 3 * ((WR 0) P) 1) = ↑(Real.pi ^ 3 * E1 P) -/ rfl
attribute [irreducible] E1
def GG : P3 →ₗ[ℝ] P3 →ₗ[ℝ] ℝ := (LinearMap.mul ℝ P3).compr₂ E1
theorem GG_apply (P Q) : GG P Q = E1 (P * Q) := rfl
theorem isG_GG : IsG GG (1 / 2) (1 / 2) := by
  refine ⟨fun P Q => congrArg E1 (mul_comm ..), ?_, ?_, ?_⟩ <;> intro P Q <;> simp only [GG_apply, mul_assoc, E1_X, dd_mul, map_add] <;> ring
theorem GG_RY (i j l l' m m') : GG (RY i l m) (RY j l' m') = dl l l' m m' * mu l (i + j) := by
  have : GG (RY i l m) (RY j l' m') = GG (RY 0 l m) (RY (i + j) l' m') := by simp only [GG_apply, RY]; congr 1; /-> ⊢ ν l m • (R2 ^ i * Y l m) * ν l' m' • (R2 ^ j * Y l' m') = ν l m • (R2 ^ 0 * Y l m) * ν l' m' • (R2 ^ (i + j) * Y l' m') -/ pring
  rw [this, isG_GG.RY0, GG_apply, mul_one, E1_one, mu]; simp; left; /-> ⊢ poch (2 * l) (i + j) * (2 ^ l)⁻¹ * J0 l = poch (2 * l) (i + j) * J0 l / 2 ^ l -/ ring
theorem GG_Nop (P Q) : GG (Nop P) Q = GG P (Nop Q) := by
  have h := isG_GG
  --> h : IsG GG (1 / 2) (1 / 2)
  rw [h.sy P]; simp only [Nop, LinearMap.sub_apply, LinearMap.smul_apply, map_sub, map_smul, h.euler, smul_eq_mul, h.sy (dd _ Q)]; /-> ⊢ 1 / 2 * (GG (Lap P)) Q + 1 / 2 * ((GG ((dd 1) P)) ((dd 1) Q) - ((GG ((dd 0) P)) ((dd 2) Q) + (GG ((dd 2) P)) ((dd 0) Q)) / 2) - 1 / 2 * (GG (Lap P)) Q = 1 / 2 * (GG (Lap Q)) P + 1 / 2 * ((GG ((dd 1) P)) ((dd 1) Q) - ((GG ((dd 2) P)) ((dd 0) Q) + (GG ((dd 0) P)) ((dd 2) Q)) / 2) - 1 / 2 * (GG (Lap Q)) P -/ ring
theorem E1_Le (P) : E1 (Le P) = 0 := by simp [Le, xD, E1_X, dd_comm 1 0]; /-> ⊢ E1 ((dd 0) ((dd 1) P)) / 2 + 2 * (-E1 ((dd 0) ((dd 1) P)) / 4) = 0 -/ ring
theorem E1_Lf (P) : E1 (Lf P) = 0 := by simp [Lf, xD, E1_X, dd_comm 1 2]; /-> ⊢ E1 ((dd 2) ((dd 1) P)) / 2 + 2 * (-E1 ((dd 2) ((dd 1) P)) / 4) = 0 -/ ring
theorem E1_R2 {P : P3} {d : ℕ} (h : Eu P = (d : ℝ) • P) (j : ℕ) : Eu (R2 ^ j * P) = (2 * j + d : ℝ) • (R2 ^ j * P) ∧ E1 (R2 ^ j * P) = poch d j * E1 P := by
  induction j with
  --> ⊢ Eu (R2 ^ 0 * P) = (2 * ↑0 + ↑d) • (R2 ^ 0 * P) ∧ E1 (R2 ^ 0 * P) = poch d 0 * E1 P
  | zero => simp [h, poch_zero]
  | succ j ih =>
    --> ih : Eu (R2 ^ j * P) = (2 * ↑j + ↑d) • (R2 ^ j * P) ∧ E1 (R2 ^ j * P) = poch d j * E1 P
    --> ⊢ Eu (R2 ^ (j + 1) * P) = (2 * ↑(j + 1) + ↑d) • (R2 ^ (j + 1) * P) ∧ E1 (R2 ^ (j + 1) * P) = poch d (j + 1) * E1 P
    rw [pow_succ', mul_assoc, Eu_R2, ih.1, mul_smul_comm]
    --> ⊢ (2 * ↑j + ↑d) • (R2 * (R2 ^ j * P)) + 2 • (R2 * (R2 ^ j * P)) = (2 * ↑(j + 1) + ↑d) • (R2 * (R2 ^ j * P)) ∧ E1 (R2 * (R2 ^ j * P)) = poch d (j + 1) * E1 P
    refine ⟨by push_cast; module, ?_⟩
    --> ⊢ E1 (R2 * (R2 ^ j * P)) = poch d (j + 1) * E1 P
    have := isG_GG.rsq (R2 ^ j * P) 1
    --> this : (GG (R2 * (R2 ^ j * P))) 1 = 1 / 2 * (3 * (GG (R2 ^ j * P)) 1 + (GG (Eu (R2 ^ j * P))) 1 + (GG (R2 ^ j * P)) (Eu 1)) + ((1 / 2) ^ 2 - (1 / 2) ^ 2) * (GG (R2 ^ j * P)) (Lap 1)
    rw [ih.1] at this; simp [GG_apply, Eu, xD, ih.2] at this
    --> this : E1 (R2 * (R2 ^ j * P)) = 2⁻¹ * (3 * (poch d j * E1 P) + (2 * ↑j + ↑d) * (poch d j * E1 P))
    rw [this, poch_succ]; /-> ⊢ 2⁻¹ * (3 * (poch d j * E1 P) + (2 * ↑j + ↑d) * (poch d j * E1 P)) = poch d j * ((↑d + 3) / 2 + ↑j) * E1 P -/ ring

def Kp : P3 →ₗ[ℝ] P3 := LinearMap.mulLeft ℝ R2 - Eu - (3 / 2 : ℝ) • 1 + (1 / 4 : ℝ) • Lap
def Ul (l : ℕ) (m : ℤ) : ℕ → P3
  | 0 => RY 0 l m
  | n + 1 => Kp (Ul l m n)
macro "opalg" : tactic => `(tactic| (simp only [Kp, Nop, LinearMap.sub_apply, LinearMap.add_apply, LinearMap.smul_apply, LinearMap.mulLeft_apply, Module.End.one_apply,
  map_sub, map_add, map_smul, Eu_R2, Lap_R2, Lap_Eu]; module))
theorem Nop_Ul (l m n) : Nop (Ul l m n) = (2 * n + l : ℝ) • Ul l m n := by
  have e (P) : Nop (Kp P) = Kp (Nop P) + (2 : ℝ) • Kp P := by opalg
  induction n with
  --> ⊢ Nop (Ul l m 0) = (2 * ↑0 + ↑l) • Ul l m 0
  | zero => simp [Ul, Nop_RY]
  --> ih : Nop (Ul l m n) = (2 * ↑n + ↑l) • Ul l m n
  --> ⊢ Nop (Ul l m (n + 1)) = (2 * ↑(n + 1) + ↑l) • Ul l m (n + 1)
  | succ n ih => rw [Ul, e, ih, map_smul]; push_cast; /-> ⊢ (2 * ↑n + ↑l) • Kp (Ul l m n) + 2 • Kp (Ul l m n) = (2 * (↑n + 1) + ↑l) • Kp (Ul l m n) -/ module
theorem Lap_Ul (l m n) : Lap (Ul l m n) = (2 * n * (2 * n + 2 * l + 1) : ℝ) • Ul l m (n - 1) := by
  have e (P) : Lap (Kp P) = Kp (Lap P) + (4 : ℝ) • Nop P + (6 : ℝ) • P := by opalg
  induction n with
  --> ⊢ Lap (Ul l m 0) = (2 * ↑0 * (2 * ↑0 + 2 * ↑l + 1)) • Ul l m (0 - 1)
  | zero => simp [Ul, Lap_RY]
  --> ih : Lap (Ul l m n) = (2 * ↑n * (2 * ↑n + 2 * ↑l + 1)) • Ul l m (n - 1)
  --> ⊢ Lap (Ul l m (n + 1)) = (2 * ↑(n + 1) * (2 * ↑(n + 1) + 2 * ↑l + 1)) • Ul l m (n + 1 - 1)
  | succ n ih => rw [Ul, e, ih, map_smul, Nop_Ul]; /-> ⊢ (2 * ↑n * (2 * ↑n + 2 * ↑l + 1)) • Kp (Ul l m (n - 1)) + 4 • (2 * ↑n + ↑l) • Ul l m n + 6 • Ul l m n = … -/ cases n <;> simp [Ul] <;> module
theorem GG_Ul (l m m' n) : ∀ k, GG (Ul l m n) (Ul l m' k) = dl l l m m' * if n = k then n.factorial * mu l n else 0 := by
  have e (P Q) : GG (Kp P) Q = GG P (Lap Q) / 4 := by
    have := GG_Nop P Q
    --> this : (GG (Nop P)) Q = (GG P) (Nop Q)
    simp [Kp, Nop, isG_GG.rsq] at this ⊢; /-> this : (GG (Eu P)) Q - 2⁻¹ * (GG (Lap P)) Q = (GG P) (Eu Q) - 2⁻¹ * (GG P) (Lap Q)  ⊢ 2⁻¹ * (3 * (GG P) Q + (GG (Eu P)) Q + (GG P) (Eu Q)) - (GG (Eu P)) Q - 3 / 2 * (GG P) Q + 4⁻¹ * (GG (Lap P)) Q = (GG P) (Lap Q) / 4 -/ linarith
  induction n with
  | zero =>
    --> ⊢ ∀ (k : ℕ), (GG (Ul l m 0)) (Ul l m' k) = dl l l m m' * if 0 = k then ↑(Nat.factorial 0) * mu l 0 else 0
    rintro (_ | k)
    --> ⊢ (GG (Ul l m 0)) (Ul l m' 0) = dl l l m m' * if 0 = 0 then ↑(Nat.factorial 0) * mu l 0 else 0
    · simp [Ul, GG_RY]
    --> k : ℕ
    --> ⊢ (GG (Ul l m 0)) (Ul l m' (k + 1)) = dl l l m m' * if 0 = k + 1 then ↑(Nat.factorial 0) * mu l 0 else 0
    · rw [isG_GG.sy]; /-> ⊢ (GG (Ul l m' (k + 1))) (Ul l m 0) = dl l l m m' * if 0 = k + 1 then ↑(Nat.factorial 0) * mu l 0 else 0 -/ simp [Ul, e, Lap_RY]
  | succ n ih =>
    --> ih : ∀ (k : ℕ), (GG (Ul l m n)) (Ul l m' k) = dl l l m m' * if n = k then ↑n.factorial * mu l n else 0
    --> ⊢ ∀ (k : ℕ), (GG (Ul l m (n + 1))) (Ul l m' k) = dl l l m m' * if n + 1 = k then ↑(n + 1).factorial * mu l (n + 1) else 0
    rintro (_ | k) <;> rw [Ul.eq_2 l m n, e, Lap_Ul, map_smul, ih]
    --> ⊢ (2 * ↑0 * (2 * ↑0 + 2 * ↑l + 1)) • (dl l l m m' * if n = 0 - 1 then ↑n.factorial * mu l n else 0) / 4 = dl l l m m' * if n + 1 = 0 then ↑(n + 1).factorial * mu l (n + 1) else 0
    · simp
    --> k : ℕ
    --> ⊢ (2 * ↑(k + 1) * (2 * ↑(k + 1) + 2 * ↑l + 1)) • (dl l l m m' * if n = k + 1 - 1 then ↑n.factorial * mu l n else 0) / 4 = dl l l m m' * if n + 1 = k + 1 then ↑(n + 1).factorial * mu l (n + 1) else 0
    · by_cases h : n = k <;> simp [h, mu, poch_succ, Nat.factorial_succ]; /-> h : n = k  ⊢ 2 * (↑k + 1) * (2 * (↑k + 1) + 2 * ↑l + 1) * (dl l l m m' * (↑k.factorial * (poch (2 * l) k * J0 l / 2 ^ l))) / 4 = dl l l m m' * ((↑k + 1) * ↑k.factorial * (poch (2 * l) k * ((2 * ↑l + 3) / 2 + ↑k) * J0 l / 2 ^ l)) -/ ring
theorem un_top (l n) : ∀ j, n ≤ j → un l n j = if j = n then 1 else 0 := by
  induction n with
  --> ⊢ ∀ (j : ℕ), 0 ≤ j → un l 0 j = if j = 0 then 1 else 0
  | zero => intro j _; rw [un]; /-> j : ℕ;  a✝ : 0 ≤ j  ⊢ (if 0 = 0 then if j = 0 then 1 else 0 else (if j = 0 then 0 else un l (0 - 1) (j - 1)) - (↑j + ↑0 + ↑l + 1 / 2) * un l (0 - 1) j) = if j = 0 then 1 else 0 -/ simp
  --> ih : ∀ (j : ℕ), n ≤ j → un l n j = if j = n then 1 else 0
  --> ⊢ ∀ (j : ℕ), n + 1 ≤ j → un l (n + 1) j = if j = n + 1 then 1 else 0
  | succ n ih => intro j h; rw [un, if_neg (by omega), if_neg (by omega), Nat.add_sub_cancel, ih _ (by omega), ih _ (by omega)]; /-> j : ℕ;  h : n + 1 ≤ j  ⊢ ((if j - 1 = n then 1 else 0) - (↑j + ↑(n + 1) + ↑l + 1 / 2) * if j = n then 1 else 0) = if j = n + 1 then 1 else 0 -/ grind
theorem Ul_eq (l m n B) (h : n < B) : Ul l m n = ∑ j ∈ range B, un l n j • RY j l m := by
  induction n with
  --> h : 0 < B  ⊢ Ul l m 0 = ∑ j ∈ range B, un l 0 j • RY j l m
  | zero => simp [Ul, un_top, h]
  | succ n ih =>
    --> ih : n < B → Ul l m n = ∑ j ∈ range B, un l n j • RY j l m;  h : n + 1 < B
    --> ⊢ Ul l m (n + 1) = ∑ j ∈ range B, un l (n + 1) j • RY j l m
    have e (P) : Kp P = R2 * P - (1 / 2 : ℝ) • (Eu P + (3 : ℝ) • P + Nop P) := by opalg
    have : ∑ j ∈ range B, R2 * un l n j • RY j l m = ∑ j ∈ range B, (if j = 0 then 0 else un l n (j - 1)) • RY j l m := by
      obtain ⟨B, rfl⟩ : ∃ b, B = b + 1 := ⟨B - 1, by omega⟩
      --> ⊢ ∑ j ∈ range (B + 1), R2 * un l n j • RY j l m = ∑ j ∈ range (B + 1), …
      rw [sum_range_succ, sum_range_succ', un_top l n B (by omega), if_neg (by omega)]; /-> ⊢ ∑ x ∈ range B, R2 * un l n x • RY x l m + R2 * 0 • RY B l m = ∑ k ∈ range B, (if k + 1 = 0 then 0 else un l n (k + 1 - 1)) • RY (k + 1) l m + (if 0 = 0 then 0 else un l n (0 - 1)) • RY 0 l m -/ simp [RY_succ]
    rw [Ul, e, Nop_Ul, ih (by omega), mul_sum, this]
    --> ⊢ ∑ j ∈ range B, (if j = 0 then 0 else un l n (j - 1)) • RY j l m - (1 / 2) • (Eu (∑ j ∈ range B, un l n j • RY j l m) + 3 • ∑ j ∈ range B, un l n j • RY j l m + (2 * ↑n + ↑l) • ∑ j ∈ range B, un l n j • RY j l m) = …
    simp only [map_sum, smul_sum, ← sum_add_distrib, ← sum_sub_distrib, map_smul, Eu_RY]
    --> ⊢ ∑ x ∈ range B, ((if x = 0 then 0 else un l n (x - 1)) • RY x l m - (1 / 2) • (un l n x • (2 * ↑x + ↑l) • RY x l m + 3 • un l n x • RY x l m + (2 * ↑n + ↑l) • un l n x • RY x l m)) = …
    refine sum_congr rfl fun j _ => ?_
    --> j : ℕ;  x✝ : j ∈ range B
    --> ⊢ (if j = 0 then 0 else un l n (j - 1)) • RY j l m - (1 / 2) • (un l n j • (2 * ↑j + ↑l) • RY j l m + 3 • un l n j • RY j l m + (2 * ↑n + ↑l) • un l n j • RY j l m) = un l (n + 1) j • RY j l m
    rw [un.eq_1 l (n + 1), if_neg n.succ_ne_zero]; push_cast; /-> ⊢ … = ((if j = 0 then 0 else un l n (j - 1)) - (↑j + (↑n + 1) + ↑l + 1 / 2) * un l n j) • RY j l m -/ module

def vn (s l : ℕ) : ℝ := ∑ k ∈ range (nr l), hv s l k ^ 2
def ee (l : ℕ) (m : ℤ) : ℕ → ℕ → P3
  | 0, n => (√(n.factorial * mu l n))⁻¹ • Ul l m n
  | s + 1, n => ee l m s n - (2 * hv s l n / vn s l) • ∑ k ∈ range (nr l), hv s l k • ee l m s k
theorem quot_eq (a b) : quot a b = a / b := by unfold quot; /-> ⊢ (if b = 0 then 0 else a / b) = a / b -/ split_ifs with h <;> simp [h]
theorem hv_out {s l n} (h : KK ≤ l + 2 * n) : hv s l n = 0 := if_neg (by omega)
theorem ee_eq (l m B) (hB : nr l ≤ B) (s) : ∀ n < B, ee l m s n = ∑ j ∈ range B, rs s l n j • RY j l m := by
  induction s with
  --> ⊢ ∀ n < B, ee l m 0 n = ∑ j ∈ range B, rs 0 l n j • RY j l m
  | zero => intro n h; rw [ee, Ul_eq _ _ _ B h, smul_sum]; /-> n : ℕ;  h : n < B  ⊢ ∑ x ∈ range B, (√(↑n.factorial * mu l n))⁻¹ • un l n x • RY x l m = ∑ j ∈ range B, rs 0 l n j • RY j l m -/ exact sum_congr rfl fun j _ => by rw [rs, if_pos rfl]; /-> j : ℕ;  x✝ : j ∈ range B  ⊢ (√(↑n.factorial * mu l n))⁻¹ • un l n j • RY j l m = (un l n j / √(↑n.factorial * mu l n)) • RY j l m -/ module
  | succ s ih =>
    --> ih : ∀ n < B, ee l m s n = ∑ j ∈ range B, rs s l n j • RY j l m
    --> ⊢ ∀ n < B, ee l m (s + 1) n = ∑ j ∈ range B, rs (s + 1) l n j • RY j l m
    intro n h
    --> n : ℕ;  h : n < B
    rw [ee, ih n h, sum_congr rfl fun k hk => congrArg (hv s l k • ·) (ih k ((mem_range.1 hk).trans_le hB))]
    --> ⊢ ∑ j ∈ range B, rs s l n j • RY j l m - (2 * hv s l n / vn s l) • ∑ k ∈ range (nr l), hv s l k • ∑ j ∈ range B, rs s l k j • RY j l m = …
    simp only [smul_sum]; rw [sum_comm, ← sum_sub_distrib]
    --> ⊢ ∑ x ∈ range B, (rs s l n x • RY x l m - ∑ x_1 ∈ range (nr l), (2 * hv s l n / vn s l) • hv s l x_1 • rs s l x_1 x • RY x l m) = …
    refine sum_congr rfl fun j _ => ?_
    --> j : ℕ;  x✝ : j ∈ range B
    --> ⊢ rs s l n j • RY j l m - ∑ x ∈ range (nr l), (2 * hv s l n / vn s l) • hv s l x • rs s l x j • RY j l m = rs (s + 1) l n j • RY j l m
    rw [rs.eq_1 (s + 1), if_neg s.succ_ne_zero]; /-> ⊢ … = (rs (s + 1 - 1) l n j - quot (2 * hv (s + 1 - 1) l n) (∑ m ∈ range (nr l), hv (s + 1 - 1) l m ^ 2) * ∑ m ∈ range (nr l), hv (s + 1 - 1) l m * rs (s + 1 - 1) l m j) • RY j l m -/ simp only [Nat.add_sub_cancel, sub_smul, mul_smul, sum_smul, smul_sum, vn, quot_eq]
theorem ee_orth (l m m' s) : ∀ n k, GG (ee l m s n) (ee l m' s k) = if n = k then dl l l m m' else 0 := by
  induction s with
  | zero =>
    --> ⊢ ∀ (n k : ℕ), (GG (ee l m 0 n)) (ee l m' 0 k) = if n = k then dl l l m m' else 0
    intro n k
    --> n k : ℕ
    by_cases h : n = k
    --> h : n = k
    · have p : 0 < k.factorial * mu l k := by have := mu_pos l k; /-> this : 0 < mu l k -/ positivity
      simp only [ee, map_smul, LinearMap.smul_apply, GG_Ul, h, if_true, smul_eq_mul]
      --> ⊢ (√(↑k.factorial * mu l k))⁻¹ * ((√(↑k.factorial * mu l k))⁻¹ * (dl l l m m' * (↑k.factorial * mu l k))) = dl l l m m'
      rw [← mul_assoc, ← mul_inv, Real.mul_self_sqrt p.le, mul_comm, mul_inv_cancel_right₀ p.ne']
    --> h : ¬n = k
    · simp [ee, GG_Ul, h]
  | succ s ih =>
    --> ih : ∀ (n k : ℕ), (GG (ee l m s n)) (ee l m' s k) = if n = k then dl l l m m' else 0
    --> ⊢ ∀ (n k : ℕ), (GG (ee l m (s + 1) n)) (ee l m' (s + 1) k) = if n = k then dl l l m m' else 0
    intro n k; rw [ee, ee]
    --> n k : ℕ
    --> ⊢ (GG (ee l m s n - (2 * hv s l n / vn s l) • ∑ k ∈ range (nr l), hv s l k • ee l m s k)) (ee l m' s k - (2 * hv s l k / vn s l) • ∑ k ∈ range (nr l), hv s l k • ee l m' s k) = if n = k then dl l l m m' else 0
    have o (n) (h : n ∉ range (nr l)) : hv s l n = 0 := hv_out (by simp [nr] at h; /-> h : (KK - l) / 2 < n  ⊢ KK ≤ l + 2 * n -/ omega)
    have a (n) : GG (ee l m s n) (∑ k ∈ range (nr l), hv s l k • ee l m' s k) = hv s l n * dl l l m m' := by
      simp only [map_sum, map_smul, ih]; /-> ⊢ (∑ x ∈ range (nr l), hv s l x • if n = x then dl l l m m' else 0) = hv s l n * dl l l m m' -/ rw [sum_eq_single n] <;> simp +contextual [o, eq_comm]
    have b (n) : GG (∑ k ∈ range (nr l), hv s l k • ee l m s k) (ee l m' s n) = hv s l n * dl l l m m' := by
      simp only [map_sum, map_smul, LinearMap.sum_apply, LinearMap.smul_apply, ih]; /-> ⊢ (∑ x ∈ range (nr l), hv s l x • if x = n then dl l l m m' else 0) = hv s l n * dl l l m m' -/ rw [sum_eq_single n] <;> simp +contextual [o]
    have c : GG (∑ k ∈ range (nr l), hv s l k • ee l m s k) (∑ k ∈ range (nr l), hv s l k • ee l m' s k) = vn s l * dl l l m m' := by
      rw [map_sum (GG _)]; /-> ⊢ ∑ x ∈ range (nr l), … (hv s l x • ee l m' s x) = vn s l * dl l l m m' -/ simp only [map_smul, b, vn, sum_mul, smul_eq_mul, sq, mul_assoc]
    simp only [map_sub, map_smul, LinearMap.sub_apply, LinearMap.smul_apply, a, b, c, ih, smul_eq_mul]
    --> ⊢ (if n = k then dl l l m m' else 0) - 2 * hv s l n / vn s l * (hv s l k * dl l l m m') - 2 * hv s l k / vn s l * (hv s l n * dl l l m m' - 2 * hv s l n / vn s l * (vn s l * dl l l m m')) = if n = k then dl l l m m' else 0
    by_cases z : vn s l = 0
    --> z : vn s l = 0
    · simp [z]
    --> z : ¬vn s l = 0
    · field_simp; /-> ⊢ (if n = k then dl l l m m' else 0) * vn s l - 2 * hv s l n * hv s l k * dl l l m m' - 2 * hv s l n * hv s l k * dl l l m m' * (1 - 2) = (if n = k then dl l l m m' else 0) * vn s l -/ ring
theorem Nop_ee {l n} (h : KK ≤ l + 2 * n) (m s) : Nop (ee l m s n) = (2 * n + l : ℝ) • ee l m s n := by
  induction s with
  --> ⊢ Nop (ee l m 0 n) = (2 * ↑n + ↑l) • ee l m 0 n
  | zero => rw [ee, map_smul, Nop_Ul, smul_comm]
  --> ih : Nop (ee l m s n) = (2 * ↑n + ↑l) • ee l m s n
  --> ⊢ Nop (ee l m (s + 1) n) = (2 * ↑n + ↑l) • ee l m (s + 1) n
  | succ s ih => simpa [ee, hv_out h] using ih

/-- Polynomials of degree less than `d`. -/
def Vd (d : ℕ) : Submodule ℝ P3 := .span ℝ {P | ∃ j l m, l + 2 * j < d ∧ P = RY j l m}
theorem Vd_le {d} {S : Submodule ℝ P3} (g : ∀ j l m, l + 2 * j < d → RY j l m ∈ S) : Vd d ≤ S :=
  Submodule.span_le.2 (by rintro _ ⟨j, l, m, e, rfl⟩; /-> j l : ℕ;  m : ℤ;  e : l + 2 * j < d  ⊢ RY j l m ∈ ↑S -/ exact g j l m e)
theorem RY_Vd {j l d : ℕ} (m) (h : l + 2 * j < d) : RY j l m ∈ Vd d := Submodule.subset_span ⟨j, l, m, h, rfl⟩
theorem Vd_mono {d e} (h : d ≤ e) : Vd d ≤ Vd e := Vd_le fun _ _ _ _ => RY_Vd _ (by omega)
theorem Vd_X {d P} (h : P ∈ Vd d) (q) : X q * P ∈ Vd (d + 1) :=
  Vd_le (S := (Vd (d + 1)).comap (LinearMap.mulLeft ℝ (X q))) (fun j l m e =>
    (Submodule.span_le (p := Vd (d + 1))).2 (by rintro _ ⟨j, l, e, rfl⟩; exact RY_Vd _ (by omega)) (Sp_X (m' := m + q.val - 1) q (RY_mem m rfl) (by ring))) h
theorem Vd_dd {d P} (h : P ∈ Vd d) (q) : dd q P ∈ Vd d := by
  have r {d P} (h : P ∈ Vd d) : R2 * P ∈ Vd (d + 2) := by
    simp only [R2, sub_mul, smul_mul_assoc, mul_assoc]; /-> ⊢ X 1 * (X 1 * P) - 4 • (X 0 * (X 2 * P)) ∈ Vd (d + 2) -/ exact sub_mem (Vd_X (Vd_X h _) _) (Submodule.smul_mem _ _ (Vd_X (Vd_X h _) _))
  refine Vd_le (S := (Vd d).comap (dd q)) (fun j l m e => Vd_mono e (?_ : dd q _ ∈ _)) h
  --> j l : ℕ;  m : ℤ;  e : l + 2 * j < d  ⊢ (dd q) (RY j l m) ∈ Vd (l + 2 * j).succ
  clear e
  induction j with
  | zero =>
    --> ⊢ (dd q) (RY 0 l m) ∈ Vd (l + 2 * 0).succ
    have (k : ℤ) : Y (l - 1) k ∈ Vd (l + 1) := by rw [Y_eq]; /-> ⊢ (ν (l - 1) k)⁻¹ • RY 0 (l - 1) k ∈ Vd (l + 1) -/ exact Submodule.smul_mem _ _ (RY_Vd _ (by omega))
    fin_cases q <;> simp [RY, dd_Y] <;> exact Submodule.smul_mem _ _ (Submodule.smul_mem _ _ (this _))
  | succ j ih =>
    --> ih : (dd q) (RY j l m) ∈ Vd (l + 2 * j).succ  ⊢ (dd q) (RY (j + 1) l m) ∈ Vd (l + 2 * (j + 1)).succ
    rw [RY_succ, dd_mul]; refine add_mem ?_ (r ih)
    --> ⊢ (dd q) R2 * RY j l m ∈ Vd (l + 2 * (j + 1)).succ
    have (k : Fin 3) : X k * RY j l m ∈ Vd (l + 2 * (j + 1) + 1) := Vd_X (RY_Vd _ (by omega)) _
    fin_cases q <;> simp [R2, dd_mul, add_mul, this, Submodule.smul_mem, add_mem]
theorem ee_Vd {l d} (hd : KK ≤ d) (m s) : ∀ n, l + 2 * n < d → ee l m s n ∈ Vd d := by
  induction s with
  | zero =>
    --> ⊢ ∀ (n : ℕ), l + 2 * n < d → ee l m 0 n ∈ Vd d
    intro n h; rw [ee, Ul_eq _ _ _ _ n.lt_succ_self]
    --> n : ℕ;  h : l + 2 * n < d
    --> ⊢ (√(↑n.factorial * mu l n))⁻¹ • ∑ j ∈ range n.succ, un l n j • RY j l m ∈ Vd d
    exact Submodule.smul_mem _ _ (sum_mem fun j hj => Submodule.smul_mem _ _ (RY_Vd _ (by simp at hj; /-> j : ℕ;  hj : j ≤ n  ⊢ l + 2 * j < d -/ omega)))
  | succ s ih =>
    --> ih : ∀ (n : ℕ), l + 2 * n < d → ee l m s n ∈ Vd d
    --> ⊢ ∀ (n : ℕ), l + 2 * n < d → ee l m (s + 1) n ∈ Vd d
    refine fun n h => sub_mem (ih n h) (Submodule.smul_mem _ _ (sum_mem fun k _ => ?_))
    --> n : ℕ;  h : l + 2 * n < d;  k : ℕ;  x✝ : k ∈ range (nr l)  ⊢ hv s l k • ee l m s k ∈ Vd d
    by_cases o : KK ≤ l + 2 * k
    --> o : KK ≤ l + 2 * k
    · simp [hv_out o]
    --> o : ¬KK ≤ l + 2 * k
    · exact Submodule.smul_mem _ _ (ih _ (by omega))
theorem ee_span {l d m} (hd : KK ≤ d) (S : Submodule ℝ P3) (s) (h : ∀ n, l + 2 * n < d → ee l m s n ∈ S) (j) : l + 2 * j < d → RY j l m ∈ S := by
  induction s with
  | zero =>
    --> h : ∀ (n : ℕ), l + 2 * n < d → ee l m 0 n ∈ S
    induction j using Nat.strong_induction_on with | _ j ih => ?_
    --> ih : ∀ m_1 < j, l + 2 * m_1 < d → RY m_1 l m ∈ S
    intro e; have := h j e; have p := mu_pos l j
    --> e : l + 2 * j < d;  this : ee l m 0 j ∈ S;  p : 0 < mu l j
    rw [ee, S.smul_mem_iff (by positivity), Ul_eq _ _ _ _ j.lt_succ_self, sum_range_succ, un_top _ _ _ le_rfl,
      S.add_mem_iff_right (sum_mem fun i hi => S.smul_mem _ (ih i (mem_range.1 hi) (by simp at hi; omega)))] at this
    --> this : (if j = j then 1 else 0) • RY j l m ∈ S
    simpa using this
  | succ s ih =>
    --> ih : (∀ (n : ℕ), l + 2 * n < d → ee l m s n ∈ S) → l + 2 * j < d → RY j l m ∈ S
    --> h : ∀ (n : ℕ), l + 2 * n < d → ee l m (s + 1) n ∈ S
    refine ih fun n e => (S.sub_mem_iff_left ?_).1 (h n e)
    --> n : ℕ;  e : l + 2 * n < d  ⊢ (2 * hv s l n / vn s l) • ∑ k ∈ range (nr l), hv s l k • ee l m s k ∈ S
    by_cases z : vn s l = 0
    --> z : vn s l = 0
    · simp [z]
    --> z : ¬vn s l = 0
    have : ∑ k ∈ range (nr l), hv s l k • ee l m (s + 1) k ∈ S := sum_mem fun k _ => by
      --> k : ℕ;  x✝ : k ∈ range (nr l)  ⊢ hv s l k • ee l m (s + 1) k ∈ S
      by_cases o : KK ≤ l + 2 * k
      --> o : KK ≤ l + 2 * k
      · simp [hv_out o]
      --> o : ¬KK ≤ l + 2 * k
      · exact S.smul_mem _ (h _ (by omega))
    have t : ∑ k ∈ range (nr l), hv s l k * (2 * hv s l k / vn s l) = 2 / vn s l * ∑ k ∈ range (nr l), hv s l k ^ 2 := by
      rw [mul_sum]; /-> ⊢ ∑ k ∈ range (nr l), hv s l k * (2 * hv s l k / vn s l) = ∑ i ∈ range (nr l), 2 / vn s l * hv s l i ^ 2 -/ exact sum_congr rfl fun _ _ => by ring
    simp only [ee, smul_sub, sum_sub_distrib, smul_smul, ← sum_smul] at this
    --> this : ∑ x ∈ range (nr l), hv s l x • ee l m s x - (∑ i ∈ range (nr l), hv s l i * (2 * hv s l i / vn s l)) • ∑ k ∈ range (nr l), hv s l k • ee l m s k ∈ S
    rw [t, ← vn, div_mul_cancel₀ _ z] at this
    --> this : ∑ x ∈ range (nr l), hv s l x • ee l m s x - 2 • ∑ k ∈ range (nr l), hv s l k • ee l m s k ∈ S
    refine S.smul_mem _ ?_; convert S.neg_mem this using 1; /-> ⊢ … = -(∑ x ∈ range (nr l), hv s l x • ee l m s x - 2 • ∑ k ∈ range (nr l), hv s l k • ee l m s k) -/ module

end BEC
end

/-! ## Angular momentum and matrix elements -/
noncomputable section
namespace BEC
open MvPolynomial Finset Numerics

theorem fIt (h : Facts) : type_of% h.1 := h.1
theorem fTop (h : Facts) : type_of% h.2.1 := h.2.1
theorem fPin (h : Facts) : type_of% h.2.2.1 := h.2.2.1
theorem fFold (h : Facts) : type_of% h.2.2.2.1 := h.2.2.2.1
theorem fList (h : Facts) : type_of% h.2.2.2.2.1 := h.2.2.2.2.1
theorem fFull (h : Facts) : type_of% h.2.2.2.2.2.1 := h.2.2.2.2.2.1
theorem fBase (h : Facts) : type_of% h.2.2.2.2.2.2.1 := h.2.2.2.2.2.2.1
theorem fQ0 (h : Facts) : type_of% h.2.2.2.2.2.2.2.1 := h.2.2.2.2.2.2.2.1
theorem fTail (h : Facts) : type_of% h.2.2.2.2.2.2.2.2.1 := h.2.2.2.2.2.2.2.2.1
theorem fXb (h : Facts) : type_of% h.2.2.2.2.2.2.2.2.2.1 := h.2.2.2.2.2.2.2.2.2.1
theorem fTpsd (h : Facts) : type_of% h.2.2.2.2.2.2.2.2.2.2.1 := h.2.2.2.2.2.2.2.2.2.2.1
theorem fQ1 (h : Facts) : type_of% h.2.2.2.2.2.2.2.2.2.2.2.1 := h.2.2.2.2.2.2.2.2.2.2.2.1
theorem fX (h : Facts) : type_of% h.2.2.2.2.2.2.2.2.2.2.2.2.1 := h.2.2.2.2.2.2.2.2.2.2.2.2.1
theorem fZ2 (h : Facts) : type_of% h.2.2.2.2.2.2.2.2.2.2.2.2.2.1 := h.2.2.2.2.2.2.2.2.2.2.2.2.2.1
theorem fModes (h : Facts) : type_of% h.2.2.2.2.2.2.2.2.2.2.2.2.2.2.1 := h.2.2.2.2.2.2.2.2.2.2.2.2.2.2.1
theorem fRank (h : Facts) : type_of% h.2.2.2.2.2.2.2.2.2.2.2.2.2.2.2.1 := h.2.2.2.2.2.2.2.2.2.2.2.2.2.2.2.1
theorem fConf (h : Facts) : type_of% h.2.2.2.2.2.2.2.2.2.2.2.2.2.2.2.2.1 := h.2.2.2.2.2.2.2.2.2.2.2.2.2.2.2.2.1
theorem fEnergy (h : Facts) : type_of% h.2.2.2.2.2.2.2.2.2.2.2.2.2.2.2.2.2.1 := h.2.2.2.2.2.2.2.2.2.2.2.2.2.2.2.2.2.1
theorem fLow (h : Facts) : type_of% h.2.2.2.2.2.2.2.2.2.2.2.2.2.2.2.2.2.2.1 := h.2.2.2.2.2.2.2.2.2.2.2.2.2.2.2.2.2.2.1
theorem fUp (h : Facts) : type_of% h.2.2.2.2.2.2.2.2.2.2.2.2.2.2.2.2.2.2.2.1 := h.2.2.2.2.2.2.2.2.2.2.2.2.2.2.2.2.2.2.2.1

@[ext] structure Mode where
  l : ℕ
  n : ℕ
  m : ℤ
deriving DecidableEq
abbrev Out (l : ℕ) (m : ℤ) : Prop := l < m ∨ m < -l
def box (L : ℕ) (f : ℕ → ℕ) : Finset Mode :=
  ((range L).sigma fun l => range (f l) ×ˢ range (2 * l + 1)).image fun x => ⟨x.1, x.2.1, x.2.2 - x.1⟩
theorem mem_box {L f} {i : Mode} : i ∈ box L f ↔ i.l < L ∧ i.n < f i.l ∧ -i.l ≤ i.m ∧ i.m ≤ i.l := by
  rw [box, mem_image]; constructor
  --> ⊢ (∃ a ∈ (range L).sigma fun l => range (f l) ×ˢ range (2 * l + 1), { l := a.fst, n := a.snd.1, m := ↑a.snd.2 - ↑a.fst } = i) → …
  · rintro ⟨⟨l, n, k⟩, h, rfl⟩; simp at h ⊢; /-> l n k : ℕ;  h : l < L ∧ n < f l ∧ k ≤ 2 * l  ⊢ l < L ∧ n < f l ∧ ↑k ≤ ↑l + ↑l -/ omega
  --> ⊢ … → ∃ a ∈ (range L).sigma fun l => range (f l) ×ˢ range (2 * l + 1), { l := a.fst, n := a.snd.1, m := ↑a.snd.2 - ↑a.fst } = i
  · intro h; /-> h : i.l < L ∧ i.n < f i.l ∧ -↑i.l ≤ i.m ∧ i.m ≤ ↑i.l -/ exact ⟨⟨i.l, i.n, (i.m + i.l).toNat⟩, by simp; omega, by ext <;> simp; /-> ⊢ max (i.m + ↑i.l) 0 - ↑i.l = i.m -/ omega⟩
theorem sum_box (L f) (F : Mode → ℝ) : ∑ i ∈ box L f, F i = ∑ l ∈ range L, ∑ n ∈ range (f l), ∑ k ∈ range (2 * l + 1), F ⟨l, n, k - l⟩ := by
  rw [box, sum_image, sum_sigma]
  --> ⊢ ∑ a ∈ range L, ∑ s ∈ range (f a) ×ˢ range (2 * a + 1), F { l := ⟨a, s⟩.fst, n := ⟨a, s⟩.snd.1, m := ↑⟨a, s⟩.snd.2 - ↑⟨a, s⟩.fst } = …
  · simp only [sum_product]
  --> ⊢ Set.InjOn (fun x => { l := x.fst, n := x.snd.1, m := ↑x.snd.2 - ↑x.fst }) ↑((range L).sigma fun l => range (f l) ×ˢ range (2 * l + 1))
  · rintro ⟨l, n, k⟩ - ⟨l', n', k'⟩ - h; simp at h ⊢; /-> l n k l' n' k' : ℕ;  h : l = l' ∧ n = n' ∧ ↑k - ↑l = ↑k' - ↑l'  ⊢ l = l' ∧ n = n' ∧ k = k' -/ omega
def Sd (d : ℕ) := box d fun l => (d + 1 - l) / 2
def SP := box LL npl
theorem mem_Sd {d} {i : Mode} : i ∈ Sd d ↔ i.l + 2 * i.n < d ∧ -i.l ≤ i.m ∧ i.m ≤ i.l := by rw [Sd, mem_box]; /-> ⊢ i.l < d ∧ i.n < (d + 1 - i.l) / 2 ∧ -↑i.l ≤ i.m ∧ i.m ≤ ↑i.l ↔ i.l + 2 * i.n < d ∧ -↑i.l ≤ i.m ∧ i.m ≤ ↑i.l -/ omega
theorem npl_lt {l n} (h : n < npl l) : l < LL ∧ l + 2 * n < KK := by unfold npl at h; /-> h : n < if l < LL then min (npd l) ((KK + 1 - l) / 2) else 0 -/ split_ifs at h <;> omega
theorem mem_SP {i : Mode} : i ∈ SP ↔ i.n < npl i.l ∧ -i.l ≤ i.m ∧ i.m ≤ i.l := by
  rw [SP, mem_box]; /-> ⊢ i.l < LL ∧ i.n < npl i.l ∧ -↑i.l ≤ i.m ∧ i.m ≤ ↑i.l ↔ i.n < npl i.l ∧ -↑i.l ≤ i.m ∧ i.m ≤ ↑i.l -/ exact and_iff_right_of_imp fun h => (npl_lt h.1).1
theorem SP_sub {d} (h : KK ≤ d) : SP ⊆ Sd d := fun i hi => by rw [mem_SP] at hi; have := npl_lt hi.1; rw [mem_Sd]; /-> hi : i.n < npl i.l ∧ -↑i.l ≤ i.m ∧ i.m ≤ ↑i.l;  this : i.l < LL ∧ i.l + 2 * i.n < KK  ⊢ i.l + 2 * i.n < d ∧ -↑i.l ≤ i.m ∧ i.m ≤ ↑i.l -/ omega
theorem tri_iff {a b L} : tri a b L = 1 ↔ L ≤ a + b ∧ a ≤ b + L ∧ b ≤ a + L := by unfold tri; /-> ⊢ (if L ≤ a + b ∧ a ≤ b + L ∧ b ≤ a + L then 1 else 0) = 1 ↔ L ≤ a + b ∧ a ≤ b + L ∧ b ≤ a + L -/ split_ifs with h <;> simp [h]

abbrev Sg (ε : ℤ) : Prop := ε = 1 ∨ ε = -1
theorem Sg.neg {ε} (h : Sg ε) : Sg (-ε) := by unfold Sg at *; /-> h : ε = 1 ∨ ε = -1  ⊢ -ε = 1 ∨ -ε = -1 -/ omega
def ss (ε : ℤ) (l : ℕ) (m : ℤ) : ℝ := √((l - ε * m : ℤ) : ℝ) * √((l + ε * m + 1 : ℤ) : ℝ)
theorem ss_eq_zero {ε m : ℤ} {l : ℕ} : ss ε l m = 0 ↔ l - ε * m ≤ 0 ∨ l + ε * m + 1 ≤ 0 := by
  simp only [ss, mul_eq_zero, Real.sqrt_eq_zero', Int.cast_nonpos]
theorem ss_rev {ε} (h : Sg ε) (l m) : ss (-ε) l (m + ε) = ss ε l m := by
  rw [ss, ss, mul_comm]; /-> ⊢ √↑(↑l + -ε * (m + ε) + 1) * √↑(↑l - -ε * (m + ε)) = √↑(↑l - ε * m) * √↑(↑l + ε * m + 1) -/ rcases h with rfl | rfl <;> congr 3 <;> ring
theorem ss_ν {ε} (h : Sg ε) (l : ℕ) (m : ℤ) {x : ℝ} (hx : Out l m → x = 0) : ss ε l m * ν l m * x = (l - ε * m) * ν l (m + ε) * x := by
  by_cases o : l < m ∨ m < -l
  --> o : ↑l < m ∨ m < -↑l
  · simp [hx o]
  --> o : ¬(↑l < m ∨ m < -↑l)
  have key (a b : ℤ) (ha : 0 ≤ a) (hb : 0 ≤ b) : √(b : ℝ) * √((a + 1 : ℤ) : ℝ) * (sf a * sf b) = b * (sf (a + 1) * sf (b - 1)) := by
    rcases hb.eq_or_lt with rfl | hb
    --> hb : 0 ≤ 0  ⊢ √↑0 * √↑(a + 1) * (sf a * sf 0) = ↑0 * (sf (a + 1) * sf (0 - 1))
    · simp
    --> hb : 0 < b
    have := sf_succ (k := b - 1) (by omega); simp at this
    --> this : sf b = √↑b * sf (b - 1)
    rw [this, sf_succ ha]; push_cast
    --> ⊢ √↑b * √(↑a + 1) * (sf a * (√↑b * sf (b - 1))) = ↑b * (√(↑a + 1) * sf a * sf (b - 1))
    linear_combination √(a + 1 : ℝ) * sf a * sf (b - 1) * Real.mul_self_sqrt (show (0 : ℝ) ≤ b by positivity)
  congr 1; unfold ss ν
  --> ⊢ √↑(↑l - ε * m) * √↑(↑l + ε * m + 1) * (sf (↑l + m) * sf (↑l - m)) = (↑l - ↑ε * ↑m) * (sf (↑l + (m + ε)) * sf (↑l - (m + ε)))
  rcases h with rfl | rfl
  --> ⊢ √↑(↑l - 1 * m) * √↑(↑l + 1 * m + 1) * (sf (↑l + m) * sf (↑l - m)) = (↑l - ↑1 * ↑m) * (sf (↑l + (m + 1)) * sf (↑l - (m + 1)))
  · have := key (l + m) (l - m) (by omega) (by omega); push_cast at this ⊢; ring_nf at this ⊢; /-> this : √(↑l - ↑m) * √(1 + ↑l + ↑m) * sf (↑l + m) * sf (↑l - m) = ↑l * sf (1 + ↑l + m) * sf (-1 + ↑l - m) - ↑m * sf (1 + ↑l + m) * sf (-1 + ↑l - m)  ⊢ √(↑l - ↑m) * √(1 + ↑l + ↑m) * sf (↑l + m) * sf (↑l - m) = ↑l * sf (1 + ↑l + m) * sf (-1 + ↑l - m) - ↑m * sf (1 + ↑l + m) * sf (-1 + ↑l - m) -/ linarith
  --> ⊢ √↑(↑l - -1 * m) * √↑(↑l + -1 * m + 1) * (sf (↑l + m) * sf (↑l - m)) = (↑l - ↑(-1) * ↑m) * (sf (↑l + (m + -1)) * sf (↑l - (m + -1)))
  · have := key (l - m) (l + m) (by omega) (by omega); push_cast at this ⊢; ring_nf at this ⊢; /-> this : √(↑l + ↑m) * √(1 + ↑l - ↑m) * sf (↑l - m) * sf (↑l + m) = ↑l * sf (1 + ↑l - m) * sf (-1 + ↑l + m) + ↑m * sf (1 + ↑l - m) * sf (-1 + ↑l + m)  ⊢ √(↑l + ↑m) * √(1 + ↑l - ↑m) * sf (↑l - m) * sf (↑l + m) = ↑l * sf (1 + ↑l - m) * sf (-1 + ↑l + m) + ↑m * sf (1 + ↑l - m) * sf (-1 + ↑l + m) -/ linarith

/-- `C` is the matrix of a spherical tensor of rank `L`. -/
structure Cov (a b L : ℕ) (C : ℤ → ℤ → ℝ) : Prop where
  out : ∀ x y, Out a x ∨ Out b y ∨ Out L (x - y) → C x y = 0
  rel : ∀ ε, Sg ε → ∀ x y, ss ε a x * C (x + ε) y - ss (-ε) b y * C x (y + -ε) = ss ε L (x - y) * C x y

theorem cov_of {a b L : ℕ} {I : ℤ → ℤ → ℝ} (o : ∀ x y, Out a x ∨ Out b y ∨ Out L (x - y) → I x y = 0)
    (r : ∀ ε : ℤ, Sg ε → ∀ x y : ℤ, (a + ε * x + 1) * I (x + ε) y - (b - ε * y + 1) * I x (y + -ε) = (L - ε * (x - y)) * I x y) :
    Cov a b L fun x y => ν a x * ν b y * ν L (x - y) * I x y := by
  refine ⟨fun x y h => by simp [o x y h], fun ε h x y => ?_⟩
  --> ε : ℤ;  h : Sg ε;  x y : ℤ
  --> ⊢ ss ε a x * (ν a (x + ε) * ν b y * ν L (x + ε - y) * I (x + ε) y) - ss (-ε) b y * (ν a x * ν b (y + -ε) * ν L (x - (y + -ε)) * I x (y + -ε)) = ss ε L (x - y) * (ν a x * ν b y * ν L (x - y) * I x y)
  have h1 := ss_ν h.neg a (x + ε) (x := I (x + ε) y) fun e => o _ _ (.inl e)
  --> h1 : ss (-ε) a (x + ε) * ν a (x + ε) * I (x + ε) y = (↑a - ↑(-ε) * ↑(x + ε)) * ν a (x + ε + -ε) * I (x + ε) y
  have h2 := ss_ν h.neg.neg b (y + -ε) (x := I x (y + -ε)) fun e => o _ _ (.inr (.inl e))
  --> h2 : ss (- -ε) b (y + -ε) * ν b (y + -ε) * I x (y + -ε) = (↑b - ↑(- -ε) * ↑(y + -ε)) * ν b (y + -ε + - -ε) * I x (y + -ε)
  have h3 := ss_ν h L (x - y) (x := I x y) fun e => o _ _ (.inr (.inr e))
  --> h3 : ss ε L (x - y) * ν L (x - y) * I x y = (↑L - ↑ε * ↑(x - y)) * ν L (x - y + ε) * I x y
  rw [ss_rev h, add_neg_cancel_right] at h1; rw [ss_rev h.neg, add_neg_cancel_right] at h2
  --> h1 : ss ε a x * ν a (x + ε) * I (x + ε) y = (↑a - ↑(-ε) * ↑(x + ε)) * ν a x * I (x + ε) y
  --> h2 : ss (-ε) b y * ν b (y + -ε) * I x (y + -ε) = (↑b - ↑(- -ε) * ↑(y + -ε)) * ν b y * I x (y + -ε)
  rw [show x + ε - y = x - y + ε by ring, show x - (y + -ε) = x - y + ε by ring]
  --> ⊢ ss ε a x * (ν a (x + ε) * ν b y * ν L (x - y + ε) * I (x + ε) y) - ss (-ε) b y * (ν a x * ν b (y + -ε) * ν L (x - y + ε) * I x (y + -ε)) = …
  linear_combination (norm := skip) ν b y * ν L (x - y + ε) * h1 - ν a x * ν L (x - y + ε) * h2 - ν a x * ν b y * h3 + ν a x * ν b y * ν L (x - y + ε) * r ε h x y
  rcases h with rfl | rfl <;> push_cast <;> ring

theorem Cov.zero {a b L C} (h : Cov a b L C) (t : C a (a - L) = 0) (T : L ≤ a + b) (x y) : C x y = 0 := by
  have r1 (k : ℕ) : ∀ y : ℤ, y ≤ a - L + k → C a y = 0 := by
    induction k with
    --> ⊢ ∀ y ≤ ↑a - ↑L + ↑0, C (↑a) y = 0
    | zero => intro y e; by_cases q : y = a - L; rwa [q]; /-> e : y ≤ ↑a - ↑L + ↑0;  q : ¬y = ↑a - ↑L -/ exact h.out _ _ (by unfold Out; /-> ⊢ (↑a < ↑a ∨ ↑a < -↑a) ∨ (↑b < y ∨ y < -↑b) ∨ ↑L < ↑a - y ∨ ↑a - y < -↑L -/ omega)
    | succ k ih =>
      --> ih : ∀ y ≤ ↑a - ↑L + ↑k, C (↑a) y = 0  ⊢ ∀ y ≤ ↑a - ↑L + ↑(k + 1), C (↑a) y = 0
      intro y e
      --> e : y ≤ ↑a - ↑L + ↑(k + 1)
      by_cases q : y ≤ a - L + k; /-> q : y ≤ ↑a - ↑L + ↑k -/ exact ih y q
      --> q : ¬y ≤ ↑a - ↑L + ↑k
      by_cases o : a - y < -L; /-> o : ↑a - y < -↑L -/ exact h.out _ _ (.inr (.inr (.inr o)))
      --> o : ¬↑a - y < -↑L
      have := h.rel 1 (.inl rfl) a y
      --> this : ss 1 a ↑a * C (↑a + 1) y - ss (-1) b y * C (↑a) (y + -1) = ss 1 L (↑a - y) * C (↑a) y
      rw [h.out (a + 1) y (by unfold Out; omega), ih (y + -1) (by omega)] at this
      --> this : ss 1 a ↑a * 0 - ss (-1) b y * 0 = ss 1 L (↑a - y) * C (↑a) y
      simp [ss_eq_zero] at this; /-> this : (↑L ≤ ↑a - y ∨ ↑L + (↑a - y) < 0) ∨ C (↑a) y = 0 -/ exact this.resolve_left (by omega)
  have r2 (k : ℕ) : ∀ x y : ℤ, a - k ≤ x → C x y = 0 := by
    induction k with
    --> ⊢ ∀ (x y : ℤ), ↑a - ↑0 ≤ x → C x y = 0
    | zero => intro x y e; by_cases q : x = a; exact q ▸ r1 (y + L).toNat y (by omega); /-> e : ↑a - ↑0 ≤ x;  q : ¬x = ↑a -/ exact h.out _ _ (by unfold Out; /-> ⊢ (↑a < x ∨ x < -↑a) ∨ (↑b < y ∨ y < -↑b) ∨ ↑L < x - y ∨ x - y < -↑L -/ omega)
    | succ k ih =>
      --> ih : ∀ (x y : ℤ), ↑a - ↑k ≤ x → C x y = 0  ⊢ ∀ (x y : ℤ), ↑a - ↑(k + 1) ≤ x → C x y = 0
      intro x y e
      --> e : ↑a - ↑(k + 1) ≤ x
      by_cases q : a - k ≤ x; /-> q : ↑a - ↑k ≤ x -/ exact ih x y q
      --> q : ¬↑a - ↑k ≤ x
      by_cases o : x < -a; /-> o : x < -↑a -/ exact h.out _ _ (.inl (.inr o))
      --> o : ¬x < -↑a
      have := h.rel (-1) (.inr rfl) (x + 1) y
      --> this : ss (-1) a (x + 1) * C (x + 1 + -1) y - ss (- -1) b y * C (x + 1) (y + - -1) = ss (-1) L (x + 1 - y) * C (x + 1) y
      rw [ih (x + 1) _ (by omega), ih (x + 1) _ (by omega)] at this
      --> this : ss (-1) a (x + 1) * C (x + 1 + -1) y - ss (- -1) b y * 0 = ss (-1) L (x + 1 - y) * 0
      simp [ss_eq_zero] at this; /-> this : (↑a + x ≤ -1 ∨ ↑a + (-1 + -x) < 0) ∨ C x y = 0 -/ exact this.resolve_left (by omega)
  exact r2 (a - x).toNat x y (by omega)

def Iz (a b L : ℕ) (x y : ℤ) : ℝ := if a ≤ LL ∧ b ≤ LL then It a b L (x + a + 1).toNat (y + b + 1).toNat else 0
def Ci (a b L : ℕ) (x y : ℤ) : ℝ := ν a x * ν b y * ν L (x - y) * Iz a b L x y
theorem Iz_out (a b L x y) (h : Out a x ∨ Out b y ∨ Out L (x - y)) : Iz a b L x y = 0 := by
  rw [Iz, It, if_neg (c := 0 < _ ∧ _) (by unfold Out at h; omega)]; /-> ⊢ (if a ≤ LL ∧ b ≤ LL then 0 else 0) = 0 -/ simp
theorem cov_Ci (F : Facts) (a b L) : Cov a b L (Ci a b L) := by
  refine cov_of (Iz_out a b L) fun ε h x y => ?_
  --> ε : ℤ;  h : Sg ε;  x y : ℤ
  --> ⊢ (↑a + ↑ε * ↑x + 1) * Iz a b L (x + ε) y - (↑b - ↑ε * ↑y + 1) * Iz a b L x (y + -ε) = (↑L - ↑ε * (↑x - ↑y)) * Iz a b L x y
  by_cases g : a ≤ LL ∧ b ≤ LL; swap; /-> g : ¬(a ≤ LL ∧ b ≤ LL) -/ simp [Iz, g]
  --> g : a ≤ LL ∧ b ≤ LL
  by_cases t : tri a b L = 1; swap; /-> t : ¬tri a b L = 1 -/ simp [Iz, It, t]
  --> t : tri a b L = 1
  rw [tri_iff] at t
  --> t : L ≤ a + b ∧ a ≤ b + L ∧ b ≤ a + L
  have e (x y : ℤ) (u v : ℕ) (h : x + a + 1 = u) (h' : y + b + 1 = v) : Iz a b L x y = It a b L u v := by simp [Iz, g, h, h']
  have o (x y : ℤ) (h : (a < x ∨ x < -a) ∨ b < y ∨ y < -b) := Iz_out a b L x y (h.imp_right .inl)
  --> o : ∀ (x y : ℤ), (↑a < x ∨ x < -↑a) ∨ ↑b < y ∨ y < -↑b → Iz a b L x y = 0
  have f := fIt F a (by omega) b (by omega) L (by omega)
  --> f : ∀ u < 2 * a + 2, ∀ v < 2 * b + 2, (2 * ↑a + 1 - ↑u) * It a b L u v = ↑v * It a b L (u + 1) (v + 1) + (↑L + ↑u + ↑b - ↑v - ↑a + 1) * It a b L (u + 1) v ∧ ↑u * It a b L (u + 1) (v + 1) = (2 * ↑b + 1 - ↑v) * It a b L u v + (↑L - ↑u - ↑b + ↑v + ↑a + 1) * It a b L u (v + 1)
  rcases h with rfl | rfl
  --> ⊢ (↑a + ↑1 * ↑x + 1) * Iz a b L (x + 1) y - (↑b - ↑1 * ↑y + 1) * Iz a b L x (y + -1) = (↑L - ↑1 * (↑x - ↑y)) * Iz a b L x y
  · by_cases r : -a - 1 ≤ x ∧ x ≤ a ∧ -b ≤ y ∧ y ≤ b + 1; swap
    --> r : ¬(-↑a - 1 ≤ x ∧ x ≤ ↑a ∧ -↑b ≤ y ∧ y ≤ ↑b + 1)
    · rw [o _ _ (by omega), o _ _ (by omega), o _ _ (by omega)]; /-> ⊢ (↑a + ↑1 * ↑x + 1) * 0 - (↑b - ↑1 * ↑y + 1) * 0 = (↑L - ↑1 * (↑x - ↑y)) * 0 -/ simp
    --> r : -↑a - 1 ≤ x ∧ x ≤ ↑a ∧ -↑b ≤ y ∧ y ≤ ↑b + 1
    obtain ⟨u, rfl⟩ : ∃ u : ℕ, x = u - a - 1 := ⟨(x + a + 1).toNat, by omega⟩
    --> ⊢ (↑a + ↑1 * ↑(↑u - ↑a - 1) + 1) * Iz a b L (↑u - ↑a - 1 + 1) y - (↑b - ↑1 * ↑y + 1) * Iz a b L (↑u - ↑a - 1) (y + -1) = (↑L - ↑1 * (↑(↑u - ↑a - 1) - ↑y)) * Iz a b L (↑u - ↑a - 1) y
    obtain ⟨v, rfl⟩ : ∃ v : ℕ, y = v - b := ⟨(y + b).toNat, by omega⟩
    --> ⊢ (↑a + ↑1 * ↑(↑u - ↑a - 1) + 1) * Iz a b L (↑u - ↑a - 1 + 1) (↑v - ↑b) - (↑b - ↑1 * ↑(↑v - ↑b) + 1) * Iz a b L (↑u - ↑a - 1) (↑v - ↑b + -1) = (↑L - ↑1 * (↑(↑u - ↑a - 1) - ↑(↑v - ↑b))) * Iz a b L (↑u - ↑a - 1) (↑v - ↑b)
    rw [e _ _ (u + 1) (v + 1) (by omega) (by omega), e _ _ u v (by omega) (by omega), e _ _ u (v + 1) (by omega) (by omega)]
    --> ⊢ (↑a + ↑1 * ↑(↑u - ↑a - 1) + 1) * It a b L (u + 1) (v + 1) - (↑b - ↑1 * ↑(↑v - ↑b) + 1) * It a b L u v = … * It a b L u (v + 1)
    push_cast; /-> ⊢ (↑a + 1 * (↑u - ↑a - 1) + 1) * It a b L (u + 1) (v + 1) - (↑b - 1 * (↑v - ↑b) + 1) * It a b L u v = (↑L - 1 * (↑u - ↑a - 1 - (↑v - ↑b))) * It a b L u (v + 1) -/ linear_combination (f u (by omega) v (by omega)).2
  --> ⊢ (↑a + ↑(-1) * ↑x + 1) * Iz a b L (x + -1) y - (↑b - ↑(-1) * ↑y + 1) * Iz a b L x (y + - -1) = (↑L - ↑(-1) * (↑x - ↑y)) * Iz a b L x y
  · by_cases r : -a ≤ x ∧ x ≤ a + 1 ∧ -b - 1 ≤ y ∧ y ≤ b; swap
    --> r : ¬(-↑a ≤ x ∧ x ≤ ↑a + 1 ∧ -↑b - 1 ≤ y ∧ y ≤ ↑b)
    · rw [o _ _ (by omega), o _ _ (by omega), o _ _ (by omega)]; /-> ⊢ (↑a + ↑(-1) * ↑x + 1) * 0 - (↑b - ↑(-1) * ↑y + 1) * 0 = (↑L - ↑(-1) * (↑x - ↑y)) * 0 -/ simp
    --> r : -↑a ≤ x ∧ x ≤ ↑a + 1 ∧ -↑b - 1 ≤ y ∧ y ≤ ↑b
    obtain ⟨u, rfl⟩ : ∃ u : ℕ, x = u - a := ⟨(x + a).toNat, by omega⟩
    --> ⊢ (↑a + ↑(-1) * ↑(↑u - ↑a) + 1) * Iz a b L (↑u - ↑a + -1) y - (↑b - ↑(-1) * ↑y + 1) * Iz a b L (↑u - ↑a) (y + - -1) = (↑L - ↑(-1) * (↑(↑u - ↑a) - ↑y)) * Iz a b L (↑u - ↑a) y
    obtain ⟨v, rfl⟩ : ∃ v : ℕ, y = v - b - 1 := ⟨(y + b + 1).toNat, by omega⟩
    --> ⊢ (↑a + ↑(-1) * ↑(↑u - ↑a) + 1) * Iz a b L (↑u - ↑a + -1) (↑v - ↑b - 1) - (↑b - ↑(-1) * ↑(↑v - ↑b - 1) + 1) * Iz a b L (↑u - ↑a) (↑v - ↑b - 1 + - -1) = (↑L - ↑(-1) * (↑(↑u - ↑a) - ↑(↑v - ↑b - 1))) * Iz a b L (↑u - ↑a) (↑v - ↑b - 1)
    rw [e _ _ u v (by omega) (by omega), e _ _ (u + 1) (v + 1) (by omega) (by omega), e _ _ (u + 1) v (by omega) (by omega)]
    --> ⊢ (↑a + ↑(-1) * ↑(↑u - ↑a) + 1) * It a b L u v - (↑b - ↑(-1) * ↑(↑v - ↑b - 1) + 1) * It a b L (u + 1) (v + 1) = … * It a b L (u + 1) v
    push_cast; /-> ⊢ (↑a + -1 * (↑u - ↑a) + 1) * It a b L u v - (↑b - -1 * (↑v - ↑b - 1) + 1) * It a b L (u + 1) (v + 1) = (↑L - -1 * (↑u - ↑a - (↑v - ↑b - 1))) * It a b L (u + 1) v -/ linear_combination (f u (by omega) v (by omega)).1
theorem ν_eq {l k : ℕ} {m : ℤ} (h : k ≤ 2 * l) (e : m = k - l) : ν l m = nu l k := by
  rw [ν, nu, sf_nat k (by omega), sf_nat (2 * l - k) (by omega), Real.sqrt_mul (by positivity)]
theorem Ci_eq {a b : ℕ} (ha : a ≤ LL) (hb : b ≤ LL) (L u v : ℕ) : Ci a b L (u - a) (v - b) = CC a b u v L := by
  rw [Ci, Iz, if_pos ⟨ha, hb⟩, CC, show (u - a + a + 1 : ℤ).toNat = u + 1 by omega, show (v - b + b + 1 : ℤ).toNat = v + 1 by omega]
  --> ⊢ ν a (↑u - ↑a) * ν b (↑v - ↑b) * ν L (↑u - ↑a - (↑v - ↑b)) * It a b L (u + 1) (v + 1) = if u + b ≤ v + a + L then nu a u * nu b v * nu L (L + u + b - (v + a)) * It a b L (u + 1) (v + 1) else 0
  by_cases z : It a b L (u + 1) (v + 1) = 0; /-> z : It a b L (u + 1) (v + 1) = 0 -/ simp [z]
  --> z : ¬It a b L (u + 1) (v + 1) = 0
  have := (ite_ne_right_iff.1 z).1
  --> this : 0 < u + 1 ∧ u + 1 ≤ 2 * a + 1 ∧ 0 < v + 1 ∧ v + 1 ≤ 2 * b + 1 ∧ u + 1 + b ≤ v + 1 + a + L ∧ v + 1 + a ≤ u + 1 + b + L
  rw [if_pos (by omega), ν_eq (k := u) (by omega) rfl, ν_eq (k := v) (by omega) rfl, ν_eq (k := L + u + b - (v + a)) (by omega) (by omega)]

def tt (a b L : ℕ) (x y z : ℤ) : ℝ := E1 (Y a x * Y b y * Y L z)
def Cg (a b L : ℕ) (x y : ℤ) : ℝ := ν a x * ν b y * ν L (x - y) * (sn x * tt a b L (-x) y (x - y))
theorem cov_Cg (a b L) : Cov a b L (Cg a b L) := by
  refine cov_of (I := fun x y => sn x * tt a b L (-x) y (x - y)) ?_ ?_
  --> ⊢ ∀ (x y : ℤ), Out a x ∨ Out b y ∨ Out L (x - y) → sn x * tt a b L (-x) y (x - y) = 0
  · rintro x y (h | h | h)
    --> x y : ℤ;  h : Out a x
    · simp [tt, Y_out a (-x) (by unfold Out at h; /-> h : ↑a < x ∨ x < -↑a  ⊢ ↑a < -x ∨ -x < -↑a -/ omega)]
    --> x y : ℤ;  h : Out b y
    all_goals simp [tt, Y_out _ _ h]
  --> ⊢ ∀ (ε : ℤ), Sg ε → ∀ (x y : ℤ), (↑a + ↑ε * ↑x + 1) * (sn (x + ε) * tt a b L (-(x + ε)) y (x + ε - y)) - (↑b - ↑ε * ↑y + 1) * (sn x * tt a b L (-x) (y + -ε) (x - (y + -ε))) = (↑L - ↑ε * (↑x - ↑y)) * (sn x * tt a b L (-x) y (x - y))
  · rintro ε (rfl | rfl) x y
    --> x y : ℤ
    --> ⊢ (↑a + ↑1 * ↑x + 1) * (sn (x + 1) * tt a b L (-(x + 1)) y (x + 1 - y)) - (↑b - ↑1 * ↑y + 1) * (sn x * tt a b L (-x) (y + -1) (x - (y + -1))) = (↑L - ↑1 * (↑x - ↑y)) * (sn x * tt a b L (-x) y (x - y))
    · have := E1_Lf (Y a (-x) * Y b y * Y L (x - y + 1))
      --> this : E1 (Lf (Y a (-x) * Y b y * Y L (x - y + 1))) = 0
      simp only [Lf_mul, Lf_Y, add_mul, smul_mul_assoc, mul_smul_comm, map_add, map_smul, ← tt.eq_1, smul_eq_mul] at this
      --> this : (↑a - ↑(-x)) * tt a b L (-x - 1) y (x - y + 1) + 1 * tt a b L (-x - 1) y (x - y + 1) + ((↑b - ↑y) * tt a b L (-x) (y - 1) (x - y + 1) + 1 * tt a b L (-x) (y - 1) (x - y + 1)) + ((↑L - ↑(x - y + 1)) * tt a b L (-x) y (x - y + 1 - 1) + 1 * tt a b L (-x) y (x - y + 1 - 1)) = 0
      rw [sn_succ]; push_cast at this ⊢; /-> this : (↑a - -↑x) * tt a b L (-x - 1) y (x - y + 1) + 1 * tt a b L (-x - 1) y (x - y + 1) + … + ((↑L - (↑x - ↑y + 1)) * tt a b L (-x) y (x - y + 1 - 1) + 1 * tt a b L (-x) y (x - y + 1 - 1)) = 0  ⊢ (↑a + 1 * ↑x + 1) * (-sn x * tt a b L (-(x + 1)) y (x + 1 - y)) - (↑b - 1 * ↑y + 1) * … = (↑L - 1 * (↑x - ↑y)) * (sn x * tt a b L (-x) y (x - y)) -/ linear_combination (norm := ring_nf) -sn x * this
    --> x y : ℤ
    --> ⊢ (↑a + ↑(-1) * ↑x + 1) * (sn (x + -1) * tt a b L (-(x + -1)) y (x + -1 - y)) - (↑b - ↑(-1) * ↑y + 1) * (sn x * tt a b L (-x) (y + - -1) (x - (y + - -1))) = (↑L - ↑(-1) * (↑x - ↑y)) * (sn x * tt a b L (-x) y (x - y))
    · have := E1_Le (Y a (-x) * Y b y * Y L (x - y - 1))
      --> this : E1 (Le (Y a (-x) * Y b y * Y L (x - y - 1))) = 0
      simp only [Le_mul, Le_Y, add_mul, smul_mul_assoc, mul_smul_comm, map_add, map_smul, ← tt.eq_1, smul_eq_mul] at this
      --> this : ↑a * tt a b L (-x + 1) y (x - y - 1) + ↑(-x) * tt a b L (-x + 1) y (x - y - 1) + 1 * tt a b L (-x + 1) y (x - y - 1) + (↑b * tt a b L (-x) (y + 1) (x - y - 1) + ↑y * tt a b L (-x) (y + 1) (x - y - 1) + 1 * tt a b L (-x) (y + 1) (x - y - 1)) + (↑L * tt a b L (-x) y (x - y - 1 + 1) + ↑(x - y - 1) * tt a b L (-x) y (x - y - 1 + 1) + 1 * tt a b L (-x) y (x - y - 1 + 1)) = 0
      rw [← sub_eq_add_neg, sn_pred]; push_cast at this ⊢; /-> this : … + -↑x * tt a b L (-x + 1) y (x - y - 1) + 1 * tt a b L (-x + 1) y (x - y - 1) + … + (… + (↑x - ↑y - 1) * tt a b L (-x) y (x - y - 1 + 1) + 1 * tt a b L (-x) y (x - y - 1 + 1)) = 0  ⊢ (↑a + -1 * ↑x + 1) * (-sn x * tt a b L (-(x - 1)) y (x - 1 - y)) - (↑b - -1 * ↑y + 1) * (sn x * tt a b L (-x) (y + 1) (x - (y + 1))) = (↑L - -1 * (↑x - ↑y)) * (sn x * tt a b L (-x) y (x - y)) -/ linear_combination (norm := ring_nf) -sn x * this
theorem tt_top (a : ℕ) : ∀ b L : ℕ, tt a b L (-a) (a - L) L = gt a b L := by
  induction a with
  | zero =>
    --> ⊢ ∀ (b L : ℕ), tt 0 b L (-↑0) (↑0 - ↑L) ↑L = gt 0 b L
    intro b L; rw [gt, if_pos rfl, tt]; simp only [Y, Nat.cast_zero, neg_zero, if_true, one_mul, ← GG_apply, isG_GG.YY]
    --> b L : ℕ
    --> ⊢ (if b = L ∧ 0 - ↑L + ↑L = 0 then sn (0 - ↑L) * (1 / 2) ^ b * J0 b * (fi (↑b + (0 - ↑L)) * fi (↑b - (0 - ↑L))) * (GG 1) 1 else 0) = if b = L then (-1) ^ L * mu L 0 / ↑(2 * L).factorial else 0
    by_cases e : b = L <;> simp [e]
    --> e : b = L
    --> ⊢ sn (-↑L) * (2 ^ L)⁻¹ * J0 L * (fi 0 * fi (↑L + ↑L)) * (GG 1) 1 = (-1) ^ L * mu L 0 / ↑(2 * L).factorial
    rw [fi, fi, sf_nat (k := L + L) (2 * L) (by omega), sn_neg]; simp [sf, sn, GG_apply, E1_one, mu, poch_zero]; /-> ⊢ (-1) ^ L * (2 ^ L)⁻¹ * J0 L * (↑(2 * L).factorial)⁻¹ = (-1) ^ L * (J0 L / 2 ^ L) / ↑(2 * L).factorial -/ ring
  | succ a ih =>
    --> ih : ∀ (b L : ℕ), tt a b L (-↑a) (↑a - ↑L) ↑L = gt a b L
    --> ⊢ ∀ (b L : ℕ), tt (a + 1) b L (-↑(a + 1)) (↑(a + 1) - ↑L) ↑L = gt (a + 1) b L
    intro b L; rw [gt, if_neg (by omega), Nat.add_sub_cancel, ← ih, ← ih, tt, Y, Y_out a (-(a + 1 : ℕ)) (by omega), Y_out a (-(a + 1 : ℕ) - 1) (by omega)]
    --> b L : ℕ
    --> ⊢ E1 ((X 0 * Y a (-↑(a + 1) + 1) + X 1 * 0 + X 2 * 0) * Y b (↑(a + 1) - ↑L) * Y L ↑L) = -(↑L * tt a b (L - 1) (-↑a) (↑a - ↑(L - 1)) ↑(L - 1) + ↑b * tt a (b - 1) L (-↑a) (↑a - ↑L) ↑L) / 4
    simp only [mul_zero, add_zero, mul_assoc, E1_X, dd_mul, dd_Y, tt]
    --> ⊢ -E1 (↑a • Y (a - 1) (-↑(a + 1) + 1 - 1) * (Y b (↑(a + 1) - ↑L) * Y L ↑L) + Y a (-↑(a + 1) + 1) * (↑b • Y (b - 1) (↑(a + 1) - ↑L - 1) * Y L ↑L + Y b (↑(a + 1) - ↑L) * ↑L • Y (L - 1) (↑L - 1))) / 4 = -(↑L * E1 (Y a (-↑a) * (Y b (↑a - ↑(L - 1)) * Y (L - 1) ↑(L - 1))) + ↑b * E1 (Y a (-↑a) * (Y (b - 1) (↑a - ↑L) * Y L ↑L))) / 4
    rw [Y_out (a - 1) _ (by omega)]
    --> ⊢ -E1 (↑a • 0 * (Y b (↑(a + 1) - ↑L) * Y L ↑L) + …) / 4 = …
    cases L <;> simp [mul_add] <;> ring_nf <;> simp

theorem Sp_eq {M : Type*} [AddCommGroup M] [Module ℝ M] {d m P} (h : P ∈ Sp d m) (f g : P3 →ₗ[ℝ] M) (e : ∀ j l, 2 * j + l = d → f (RY j l m) = g (RY j l m)) : f P = g P :=
  LinearMap.eqOn_span (by rintro _ ⟨j, l, h, rfl⟩; exact e j l h) h
theorem tt_zero {a b L} (h : a + b < L) (x y z) : tt a b L x y z = 0 := by
  refine Sp_eq (Sp_Y (Y_mem b y) a x) (GG.flip (Y L z)) 0 fun j l e => ?_
  --> j l : ℕ;  e : 2 * j + l = b + a  ⊢ (GG.flip (Y L z)) (RY j l (x + y)) = 0 (RY j l (x + y))
  rw [Y_eq]; /-> ⊢ (GG.flip ((ν L z)⁻¹ • RY 0 L z)) (RY j l (x + y)) = 0 (RY j l (x + y)) -/ simp [GG_RY, dl, show l ≠ L by omega]
theorem Cg_zero {a b L} (h : ¬tri a b L = 1) (x y) : Cg a b L x y = 0 := by
  suffices ∀ x y z, tt a b L x y z = 0 by simp [Cg, this]
  intro x y z; rw [tri_iff] at h
  --> h : ¬(L ≤ a + b ∧ a ≤ b + L ∧ b ≤ a + L);  z : ℤ
  obtain h | h | h : a + b < L ∨ b + L < a ∨ a + L < b := by omega
  · exact tt_zero h ..
  · exact (congrArg E1 (by ring)).trans (tt_zero h y z x)
  · exact (congrArg E1 (by ring)).trans (tt_zero h x z y)
theorem Cg_eq (F : Facts) {a b} (ha : a ≤ LL) (hb : b ≤ LL) (L x y) : Cg a b L x y = gf a b L * Ci a b L x y := by
  by_cases t : tri a b L = 1; swap; simp [gf, t, Cg_zero t]
  --> t : tri a b L = 1
  have t' := tri_iff.1 t
  --> t' : L ≤ a + b ∧ a ≤ b + L ∧ b ≤ a + L
  have c := cov_Cg a b L; have d := cov_Ci F a b L
  --> c : Cov a b L (Cg a b L);  d : Cov a b L (Ci a b L)
  refine sub_eq_zero.1 (Cov.zero (a := a) (b := b) (L := L) (C := fun x y => Cg a b L x y - gf a b L * Ci a b L x y) ⟨fun x y h => by simp [c.out x y h, d.out x y h],
    fun ε h x y => by linear_combination c.rel ε h x y - gf a b L * d.rel ε h x y⟩ ?_ t'.1 x y)
  --> ⊢ Cg a b L (↑a) (↑a - ↑L) - gf a b L * Ci a b L (↑a) (↑a - ↑L) = 0
  have n := (fTop F a (by omega) b (by omega) L (by omega)).resolve_left (by omega)
  --> n : It a b L (2 * a + 1) (a + b + 1 - L) ≠ 0
  simp only [Cg, Ci, sub_sub_cancel, tt_top, Iz, ha, hb, gf, t, and_self, if_true, sn, zpow_natCast]
  --> ⊢ ν a ↑a * ν b (↑a - ↑L) * ν L ↑L * ((-1) ^ a * gt a b L) - (-1) ^ a * gt a b L / It a b L (2 * a + 1) (a + b + 1 - L) * (ν a ↑a * ν b (↑a - ↑L) * ν L ↑L * It a b L (↑a + ↑a + 1).toNat (↑a - ↑L + ↑b + 1).toNat) = 0
  rw [show (a + a + 1 : ℤ).toNat = 2 * a + 1 by omega, show (a - L + b + 1 : ℤ).toNat = a + b + 1 - L by omega]; field_simp; /-> ⊢ ν a ↑a * ν b (↑a - ↑L) * ν L ↑L * (-1) ^ a * gt a b L * (1 - 1) = 0 -/ ring

theorem cj_Y (l) : ∀ m, cj (Y l m) = sn m • Y l (-m) := by
  induction l with
  --> ⊢ ∀ (m : ℤ), cj (Y 0 m) = sn m • Y 0 (-m)
  | zero => intro m; by_cases h : m = 0 <;> simp [Y, h, sn]
  --> ih : ∀ (m : ℤ), cj (Y l m) = sn m • Y l (-m)  ⊢ ∀ (m : ℤ), cj (Y (l + 1) m) = sn m • Y (l + 1) (-m)
  | succ l ih => intro m; simp only [Y, map_add, map_mul, ih, sn_succ, sn_pred, neg_add', show -(m - 1) = -m + 1 by ring]; simp; /-> m : ℤ  ⊢ sn m • (X 2 * Y l (-m - 1)) + sn m • (X 1 * Y l (-m)) + sn m • (X 0 * Y l (-m + 1)) = sn m • (X 0 * Y l (-m + 1)) + sn m • (X 1 * Y l (-m)) + sn m • (X 2 * Y l (-m - 1)) -/ abel
theorem cj_RY (j l m) : cj (RY j l m) = sn m • RY j l (-m) := by
  have : cj R2 = R2 := by simp [R2, mul_comm]
  simp [RY, this, cj_Y, ν_neg]; /-> ⊢ ν l m • sn m • (R2 ^ j * Y l (-m)) = sn m • ν l m • (R2 ^ j * Y l (-m)) -/ module
theorem RY_mul (i j a b x y) : cj (RY i a x) * RY j b y = (sn x * ν a x * ν b y) • (R2 ^ (i + j) * (Y a (-x) * Y b y)) := by
  rw [cj_RY]; simp only [RY, ν_neg]; /-> ⊢ sn x • ν a x • (R2 ^ i * Y a (-x)) * ν b y • (R2 ^ j * Y b y) = … -/ pring
theorem RY_prod (i j a b x y) : cj (RY i a x) * RY j b y = ∑ L ∈ range (a + b + 1),
    (if (a + b + L) % 2 = 0 then sn (x - y) * Cg a b L x y / mu L ((a + b - L) / 2) else 0) • RY (i + j + (a + b - L) / 2) L (-x + y) := by
  have := Sp_eq (Sp_Y (Y_mem b y) a (-x)) .id (∑ L ∈ range (a + b + 1), (GG.flip (RY 0 L (x - y))).smulRight
    ((if (a + b + L) % 2 = 0 then sn (x - y) / mu L ((a + b - L) / 2) else 0) • RY ((a + b - L) / 2) L (-x + y))) fun j l e => by
      --> l : ℕ;  e : 2 * j + l = b + a
      --> ⊢ LinearMap.id (RY j l (-x + y)) = (∑ L ∈ range (a + b + 1), (GG.flip (RY 0 L (x - y))).smulRight ((if (a + b + L) % 2 = 0 then sn (x - y) / mu L ((a + b - L) / 2) else 0) • RY ((a + b - L) / 2) L (-x + y))) (RY j l (-x + y))
      simp only [LinearMap.sum_apply, LinearMap.smulRight_apply, LinearMap.flip_apply, GG_RY]
      --> ⊢ LinearMap.id (RY j l (-x + y)) = ∑ d ∈ range (a + b + 1), (dl l d (-x + y) (x - y) * mu l (j + 0)) • (if (a + b + d) % 2 = 0 then sn (x - y) / mu d ((a + b - d) / 2) else 0) • RY ((a + b - d) / 2) d (-x + y)
      rw [sum_eq_single_of_mem l (by simp; omega) (fun L _ h => by simp [dl, h.symm]), if_pos (by omega), show (a + b - l) / 2 = j by omega]
      --> ⊢ LinearMap.id (RY j l (-x + y)) = (dl l l (-x + y) (x - y) * mu l (j + 0)) • (sn (x - y) / mu l j) • RY j l (-x + y)
      by_cases o : Out l (-x + y); /-> o : Out l (-x + y) -/ simp [RY, ν_out o]
      --> o : ¬Out l (-x + y)
      rw [dl, if_pos ⟨by omega, o⟩, smul_smul, show x - y = -(-x + y) by ring, sn_neg, add_zero, mul_assoc, mul_div_cancel₀ _ (mu_pos _ _).ne', sn_sq]; /-> ⊢ LinearMap.id (RY j l (-x + y)) = 1 • RY j l (-x + y) -/ simp
  --> this : LinearMap.id (Y a (-x) * Y b y) = (∑ L ∈ range (a + b + 1), (GG.flip (RY 0 L (x - y))).smulRight ((if (a + b + L) % 2 = 0 then sn (x - y) / mu L ((a + b - L) / 2) else 0) • RY ((a + b - L) / 2) L (-x + y))) (Y a (-x) * Y b y)
  rw [LinearMap.id_apply] at this
  --> this : Y a (-x) * Y b y = …
  rw [RY_mul, this, LinearMap.sum_apply, mul_sum, smul_sum]
  --> ⊢ ∑ x_1 ∈ range (a + b + 1), (sn x * ν a x * ν b y) • (R2 ^ (i + j) * ((GG.flip (RY 0 x_1 (x - y))).smulRight ((if (a + b + x_1) % 2 = 0 then sn (x - y) / mu x_1 ((a + b - x_1) / 2) else 0) • RY ((a + b - x_1) / 2) x_1 (-x + y))) (Y a (-x) * Y b y)) = …
  refine sum_congr rfl fun L _ => ?_
  --> L : ℕ;  x✝ : L ∈ range (a + b + 1)
  --> ⊢ (sn x * ν a x * ν b y) • (R2 ^ (i + j) * ((GG.flip (RY 0 L (x - y))).smulRight ((if (a + b + L) % 2 = 0 then sn (x - y) / mu L ((a + b - L) / 2) else 0) • RY ((a + b - L) / 2) L (-x + y))) (Y a (-x) * Y b y)) = …
  simp only [LinearMap.smulRight_apply, mul_smul_comm, RY_add, smul_smul]; congr 1
  --> ⊢ sn x * ν a x * ν b y * ((GG.flip (RY 0 L (x - y))) (Y a (-x) * Y b y) * if (a + b + L) % 2 = 0 then sn (x - y) / mu L ((a + b - L) / 2) else 0) = if (a + b + L) % 2 = 0 then … else 0
  split_ifs <;> simp [Cg, tt, RY, GG_apply]; /-> h✝ : (a + b + L) % 2 = 0  ⊢ sn x * ν a x * ν b y * (ν L (x - y) * E1 (Y a (-x) * Y b y * Y L (x - y)) * (sn (x - y) / mu L ((a + b - L) / 2))) = sn (x - y) * (ν a x * ν b y * ν L (x - y) * (sn x * E1 (Y a (-x) * Y b y * Y L (x - y)))) / mu L ((a + b - L) / 2) -/ ring

def eb (i : Mode) : P3 := ee i.l i.m NH i.n
def BN (l n : ℕ) := max (n + 1) (nr l)
theorem BN_eq {l n} (h : l + 2 * n ≤ KK) : BN l n = nr l := by unfold BN nr; /-> ⊢ max (n + 1) ((KK - l) / 2 + 1) = (KK - l) / 2 + 1 -/ omega
theorem eb_eq (i : Mode) : eb i = ∑ j ∈ range (BN i.l i.n), rc i.l i.n j • RY j i.l i.m := ee_eq _ _ _ (by unfold BN; omega) _ _ (by unfold BN; /-> ⊢ i.n < max (i.n + 1) (nr i.l) -/ omega)
def ip : P3 →ₗ[ℝ] P3 →ₗ[ℝ] ℝ := GG ∘ₗ cj.toLinearMap
theorem ip_apply (P Q) : ip P Q = GG (cj P) Q := rfl
theorem cj_eb (i : Mode) : cj (eb i) = sn i.m • eb ⟨i.l, i.n, -i.m⟩ := by simp only [eb_eq, map_sum, map_smul, cj_RY, smul_sum, smul_comm (sn _)]
theorem bil_eb {M : Type*} [AddCommGroup M] [Module ℝ M] (B : P3 →ₗ[ℝ] P3 →ₗ[ℝ] M) (i k : Mode) : B (eb i) (eb k) =
    ∑ a ∈ range (BN i.l i.n), ∑ b ∈ range (BN k.l k.n), (rc i.l i.n a * rc k.l k.n b) • B (RY a i.l i.m) (RY b k.l k.m) := by
  rw [eb_eq i, map_sum, LinearMap.sum_apply]; /-> ⊢ ∑ d ∈ range (BN i.l i.n), (B (rc i.l i.n d • RY d i.l i.m)) (eb k) = … -/ simp only [eb_eq, map_sum, map_smul, LinearMap.smul_apply, smul_smul, mul_comm]
theorem ip_RY {l : ℕ} {m : ℤ} (h : -l ≤ m ∧ m ≤ l) (i j l' m') : ip (RY i l m) (RY j l' m') = if l = l' ∧ m = m' then mu l (i + j) else 0 := by
  rw [ip_apply, cj_RY, map_smul, LinearMap.smul_apply, GG_RY, dl, if_congr (show _ ↔ l = l' ∧ m = m' by omega) rfl rfl]
  --> ⊢ sn m • ((if l = l' ∧ m = m' then sn (-m) else 0) * mu l (i + j)) = if l = l' ∧ m = m' then mu l (i + j) else 0
  split_ifs <;> simp [sn_neg, ← mul_assoc, sn_sq]
theorem ip_eb {d} {i : Mode} (h : i ∈ Sd d) (k) : ip (eb i) (eb k) = if i = k then 1 else 0 := by
  rw [mem_Sd] at h
  --> h : i.l + 2 * i.n < d ∧ -↑i.l ≤ i.m ∧ i.m ≤ ↑i.l
  by_cases e : i.l = k.l ∧ i.m = k.m
  --> e : i.l = k.l ∧ i.m = k.m
  · rw [ip_apply, cj_eb, map_smul, LinearMap.smul_apply, eb, eb, ← e.1, ← e.2, ee_orth, dl, if_pos (c := _ ∧ _) (by dsimp only; /-> ⊢ (i.l = i.l ∧ -i.m + i.m = 0) ∧ ¬(↑i.l < -i.m ∨ -i.m < -↑i.l) -/ omega)]
    --> ⊢ (sn i.m • if { l := i.l, n := i.n, m := -i.m }.n = k.n then sn { l := i.l, n := i.n, m := -i.m }.m else 0) = if i = k then 1 else 0
    simp [Mode.ext_iff, e, sn_neg, sn_sq]
  --> e : ¬(i.l = k.l ∧ i.m = k.m)
  · rw [bil_eb, if_neg (by rintro rfl; simp at e)]; /-> ⊢ ∑ a ∈ range (BN i.l i.n), ∑ b ∈ range (BN k.l k.n), (rc i.l i.n a * rc k.l k.n b) • (ip (RY a i.l i.m)) (RY b k.l k.m) = 0 -/ simp [ip_RY h.2, e]
theorem eb_Vd {d} (hd : KK ≤ d) {i : Mode} (h : i.l + 2 * i.n < d) : eb i ∈ Vd d := ee_Vd hd _ _ _ h
theorem expand_eb {d} (hd : KK ≤ d) {P} (h : P ∈ Vd d) : P = ∑ i ∈ Sd d, ip (eb i) P • eb i := by
  have := Vd_le (S := LinearMap.eqLocus .id (∑ i ∈ Sd d, (ip (eb i)).smulRight (eb i))) (fun j l m e => ?_) h
  --> this : P ∈ LinearMap.id.eqLocus (∑ i ∈ Sd d, (ip (eb i)).smulRight (eb i))
  · simpa using this
  --> j l : ℕ;  m : ℤ;  e : l + 2 * j < d
  --> ⊢ RY j l m ∈ LinearMap.id.eqLocus (∑ i ∈ Sd d, (ip (eb i)).smulRight (eb i))
  by_cases o : l < m ∨ m < -l; /-> o : ↑l < m ∨ m < -↑l -/ simp [RY, ν_out o]
  --> o : ¬(↑l < m ∨ m < -↑l)
  refine ee_span hd _ NH (fun n e => ?_) j e
  --> n : ℕ;  e : l + 2 * n < d
  --> ⊢ ee l m NH n ∈ LinearMap.id.eqLocus (∑ i ∈ Sd d, (ip (eb i)).smulRight (eb i))
  show eb ⟨l, n, m⟩ ∈ _
  --> ⊢ eb { l := l, n := n, m := m } ∈ LinearMap.id.eqLocus (∑ i ∈ Sd d, (ip (eb i)).smulRight (eb i))
  simp +contextual [ip_eb (d := d)]; /-> ⊢ { l := l, n := n, m := m } ∉ Sd d → eb { l := l, n := n, m := m } = 0 -/ exact fun h => (h (mem_Sd.2 (by dsimp only; omega))).elim

def H1 (i k : Mode) : ℝ := ip (eb i) (Nop (eb k))
theorem H1_tail {d} {i k : Mode} (hi : i ∈ Sd d) (h : KK ≤ k.l + 2 * k.n) : H1 i k = if i = k then (2 * k.n + k.l : ℝ) else 0 := by
  rw [H1, eb.eq_1 k, Nop_ee h, map_smul, ← eb, ip_eb hi]; /-> ⊢ ((2 * ↑k.n + ↑k.l) • if i = k then 1 else 0) = if i = k then 2 * ↑k.n + ↑k.l else 0 -/ simp
theorem H1_eq {i k : Mode} (hi : i ∈ Sd (KK + 1)) (hk : k ∈ Sd (KK + 1)) : H1 i k = if i.l = k.l ∧ i.m = k.m then hh i.l i.n k.n else 0 := by
  rw [mem_Sd] at hi hk
  --> hi : i.l + 2 * i.n < KK + 1 ∧ -↑i.l ≤ i.m ∧ i.m ≤ ↑i.l
  --> hk : k.l + 2 * k.n < KK + 1 ∧ -↑k.l ≤ k.m ∧ k.m ≤ ↑k.l
  refine (bil_eb (ip.compl₂ Nop) i k).trans ?_
  --> ⊢ ∑ a ∈ range (BN i.l i.n), ∑ b ∈ range (BN k.l k.n), (rc i.l i.n a * rc k.l k.n b) • ((ip.compl₂ Nop) (RY a i.l i.m)) (RY b k.l k.m) = …
  rw [BN_eq (by omega), BN_eq (by omega)]
  --> ⊢ ∑ a ∈ range (nr i.l), ∑ b ∈ range (nr k.l), … = …
  simp only [LinearMap.compl₂_apply, Nop_RY, map_sub, map_smul, ip_RY hi.2]
  --> ⊢ ∑ x ∈ range (nr i.l), ∑ x_1 ∈ range (nr k.l), (rc i.l i.n x * rc k.l k.n x_1) • (((2 * ↑x_1 + ↑k.l) • if i.l = k.l ∧ i.m = k.m then mu i.l (x + x_1) else 0) - (↑x_1 * (2 * ↑x_1 + 2 * ↑k.l + 1)) • if i.l = k.l ∧ i.m = k.m then mu i.l (x + (x_1 - 1)) else 0) = …
  split_ifs with e
  --> e : i.l = k.l ∧ i.m = k.m
  --> ⊢ ∑ x ∈ range (nr i.l), ∑ x_1 ∈ range (nr k.l), (rc i.l i.n x * rc k.l k.n x_1) • ((2 * ↑x_1 + ↑k.l) • mu i.l (x + x_1) - (↑x_1 * (2 * ↑x_1 + 2 * ↑k.l + 1)) • mu i.l (x + (x_1 - 1))) = hh i.l i.n k.n
  · simp only [hh, e.1, smul_eq_mul]
  --> e : ¬(i.l = k.l ∧ i.m = k.m)
  --> ⊢ ∑ x ∈ range (nr i.l), ∑ x_1 ∈ range (nr k.l), (rc i.l i.n x * rc k.l k.n x_1) • ((2 * ↑x_1 + ↑k.l) • 0 - (↑x_1 * (2 * ↑x_1 + 2 * ↑k.l + 1)) • 0) = 0
  · simp
theorem cj_dd (P) : dd 0 (cj P) = -cj (dd 2 P) ∧ dd 1 (cj P) = cj (dd 1 P) ∧ dd 2 (cj P) = -cj (dd 0 P) := by
  induction P using MvPolynomial.induction_on with
  --> a : ℝ
  --> ⊢ (dd 0) (cj (C a)) = -cj ((dd 2) (C a)) ∧ (dd 1) (cj (C a)) = cj ((dd 1) (C a)) ∧ (dd 2) (cj (C a)) = -cj ((dd 0) (C a))
  | C a => simp [dd, cj]
  --> p q : MvPolynomial (Fin 3) ℝ
  --> hp : (dd 0) (cj p) = -cj ((dd 2) p) ∧ (dd 1) (cj p) = cj ((dd 1) p) ∧ (dd 2) (cj p) = -cj ((dd 0) p)
  --> hq : (dd 0) (cj q) = -cj ((dd 2) q) ∧ (dd 1) (cj q) = cj ((dd 1) q) ∧ (dd 2) (cj q) = -cj ((dd 0) q)
  --> ⊢ (dd 0) (cj (p + q)) = -cj ((dd 2) (p + q)) ∧ (dd 1) (cj (p + q)) = cj ((dd 1) (p + q)) ∧ (dd 2) (cj (p + q)) = -cj ((dd 0) (p + q))
  | add p q hp hq => simp [hp, hq, add_comm]
  --> p : MvPolynomial (Fin 3) ℝ;  q : Fin 3
  --> hp : (dd 0) (cj p) = -cj ((dd 2) p) ∧ (dd 1) (cj p) = cj ((dd 1) p) ∧ (dd 2) (cj p) = -cj ((dd 0) p)
  --> ⊢ (dd 0) (cj (p * X q)) = -cj ((dd 2) (p * X q)) ∧ (dd 1) (cj (p * X q)) = cj ((dd 1) (p * X q)) ∧ (dd 2) (cj (p * X q)) = -cj ((dd 0) (p * X q))
  | mul_X p q hp => fin_cases q <;> simp [dd_mul, hp, add_comm]

/-- The spherical components of the gradient. -/
def DM (M : ℤ) : P3 →ₗ[ℝ] P3 := LinearMap.mulLeft ℝ (RY 0 1 M) * (1 + Nop) - Nop * LinearMap.mulLeft ℝ (RY 0 1 M)
theorem DM_eq (P) : DM 1 P = (-√2 / 2) • dd 0 P ∧ DM 0 P = dd 1 P ∧ DM (-1) P = (-√2 / 2) • dd 2 P := by
  refine ⟨?_, ?_, ?_⟩ <;> simp [DM, RY, ν, sf, Y, Nop, Eu_mul, Lap, dd_mul, mul_add, mul_sub, show ∀ q, Eu (X q) = X q by intro q; fin_cases q <;> simp [Eu, xD]] <;> module
theorem DM_sum (P Q) : ip (DM 1 P) (DM 1 Q) + ip (DM 0 P) (DM 0 Q) + ip (DM (-1) P) (DM (-1) Q) = 2 * ip P (Nop Q) := by
  simp only [DM_eq, ip_apply, ← GG_Nop]
  --> ⊢ (GG (cj ((-√2 / 2) • (dd 0) P))) ((-√2 / 2) • (dd 0) Q) + (GG (cj ((dd 1) P))) ((dd 1) Q) + (GG (cj ((-√2 / 2) • (dd 2) P))) ((-√2 / 2) • (dd 2) Q) = 2 * (GG (Nop (cj P))) Q
  simp only [Nop, map_sub, map_smul, LinearMap.sub_apply, LinearMap.smul_apply, isG_GG.euler, cj_dd, map_neg, LinearMap.neg_apply, smul_eq_mul]
  --> ⊢ -√2 / 2 * (-√2 / 2 * (GG (cj ((dd 0) P))) ((dd 0) Q)) + (GG (cj ((dd 1) P))) ((dd 1) Q) + -√2 / 2 * (-√2 / 2 * (GG (cj ((dd 2) P))) ((dd 2) Q)) = 2 * (1 / 2 * (GG (Lap (cj P))) Q + 1 / 2 * ((GG (cj ((dd 1) P))) ((dd 1) Q) - (-(GG (cj ((dd 2) P))) ((dd 2) Q) + -(GG (cj ((dd 0) P))) ((dd 0) Q)) / 2) - 1 / 2 * (GG (Lap (cj P))) Q)
  linear_combination (GG (cj (dd 0 P)) (dd 0 Q) + GG (cj (dd 2 P)) (dd 2 Q)) / 4 * Real.mul_self_sqrt zero_le_two
def M3 : Finset ℤ := {1, 0, -1}
theorem sum_M3 (f : ℤ → ℝ) : ∑ M ∈ M3, f M = f 1 + f 0 + f (-1) := by simp [M3, add_assoc]
theorem DM_Vd {d P M} (h : P ∈ Vd d) (hM : M ∈ M3) : DM M P ∈ Vd d := by
  simp [M3] at hM; /-> hM : M = 1 ∨ M = 0 ∨ M = -1 -/ rcases hM with rfl | rfl | rfl <;> simp only [DM_eq, Vd_dd h, Submodule.smul_mem]
def Arad (a n b m : ℕ) : ℝ := ∑ i ∈ range (BN a n), ∑ j ∈ range (BN b m), rc a n i * rc b m j * ((1 + (2 * j + b) - (2 * i + a)) * poch (a + b + 1) (i + j)
  + i * (2 * i + 2 * a + 1) * poch (a + b + 1) (i - 1 + j) - j * (2 * j + 2 * b + 1) * poch (a + b + 1) (i + (j - 1)))
def A1 (i k : Mode) : ℝ := Cg i.l k.l 1 i.m k.m * Arad i.l i.n k.l k.n
def Am (M : ℤ) (i k : Mode) : ℝ := if i.m - k.m = M then A1 i k else 0
theorem Lz_zero (P) : E1 (Lz P) = 0 := by simp [Lz, xD, E1_X, dd_comm 2 0]
theorem ip_DM (M i k) : ip (eb i) (DM M (eb k)) = Am M i k := by
  have e (a b : ℕ) : GG (cj (RY a i.l i.m)) (RY 0 1 M * RY b k.l k.m) = (if i.m - k.m = M then Cg i.l k.l 1 i.m k.m else 0) * poch (i.l + k.l + 1) (a + b) := by
    have := (E1_R2 (P := Y i.l (-i.m) * Y k.l k.m * Y 1 M) (d := i.l + k.l + 1) (by simp only [Eu_mul, Eu_Y]; push_cast; pring) (a + b)).2
    --> this : E1 (R2 ^ (a + b) * (Y i.l (-i.m) * Y k.l k.m * Y 1 M)) = poch (i.l + k.l + 1) (a + b) * E1 (Y i.l (-i.m) * Y k.l k.m * Y 1 M)
    rw [GG_apply, mul_comm (RY 0 1 M), ← mul_assoc, RY_mul, RY, pow_zero, one_mul, smul_mul_smul_comm, map_smul, mul_assoc (R2 ^ _), this, ← tt]
    --> ⊢ (sn i.m * ν i.l i.m * ν k.l k.m * ν 1 M) • (poch (i.l + k.l + 1) (a + b) * tt i.l k.l 1 (-i.m) k.m M) = …
    split_ifs with h
    --> h : i.m - k.m = M  ⊢ … = Cg i.l k.l 1 i.m k.m * poch (i.l + k.l + 1) (a + b)
    · simp only [Cg, h, smul_eq_mul]; /-> ⊢ sn i.m * ν i.l i.m * ν k.l k.m * ν 1 M * … = ν i.l i.m * ν k.l k.m * ν 1 M * (sn i.m * tt i.l k.l 1 (-i.m) k.m M) * poch (i.l + k.l + 1) (a + b) -/ ring
    --> h : ¬i.m - k.m = M  ⊢ … = 0 * poch (i.l + k.l + 1) (a + b)
    · have z := Lz_zero (Y i.l (-i.m) * Y k.l k.m * Y 1 M)
      --> z : E1 (Lz (Y i.l (-i.m) * Y k.l k.m * Y 1 M)) = 0
      simp only [Lz_mul, Lz_Y, add_mul, smul_mul_assoc, mul_smul_comm, map_add, map_smul, ← tt.eq_1, smul_eq_mul] at z
      --> z : ↑(-i.m) * tt i.l k.l 1 (-i.m) k.m M + ↑k.m * tt i.l k.l 1 (-i.m) k.m M + ↑M * tt i.l k.l 1 (-i.m) k.m M = 0
      rw [← add_mul, ← add_mul, mul_eq_zero, or_iff_right (by norm_cast; omega)] at z; /-> z : tt i.l k.l 1 (-i.m) k.m M = 0 -/ simp [z]
  have n (a : ℕ) : Nop (cj (RY a i.l i.m)) = cj (Nop (RY a i.l i.m)) := by simp only [cj_RY, map_smul, Nop_RY, map_sub]; /-> ⊢ sn i.m • ((2 * ↑a + ↑i.l) • RY a i.l (-i.m) - (↑a * (2 * ↑a + 2 * ↑i.l + 1)) • RY (a - 1) i.l (-i.m)) = (2 * ↑a + ↑i.l) • sn i.m • RY a i.l (-i.m) - (↑a * (2 * ↑a + 2 * ↑i.l + 1)) • sn i.m • RY (a - 1) i.l (-i.m) -/ module
  refine (bil_eb (ip.compl₂ (DM M)) i k).trans ?_
  --> ⊢ ∑ a ∈ range (BN i.l i.n), ∑ b ∈ range (BN k.l k.n), (rc i.l i.n a * rc k.l k.n b) • ((ip.compl₂ (DM M)) (RY a i.l i.m)) (RY b k.l k.m) = Am M i k
  rw [Am, A1, ← ite_zero_mul, Arad, mul_sum]; refine sum_congr rfl fun a _ => ?_
  --> a : ℕ;  x✝ : a ∈ range (BN i.l i.n)
  --> ⊢ … = (if i.m - k.m = M then Cg i.l k.l 1 i.m k.m else 0) * ∑ j ∈ range (BN k.l k.n), rc i.l i.n a * rc k.l k.n j * ((1 + (2 * ↑j + ↑k.l) - (2 * ↑a + ↑i.l)) * poch (i.l + k.l + 1) (a + j) + ↑a * (2 * ↑a + 2 * ↑i.l + 1) * poch (i.l + k.l + 1) (a - 1 + j) - ↑j * (2 * ↑j + 2 * ↑k.l + 1) * poch (i.l + k.l + 1) (a + (j - 1)))
  rw [mul_sum]; refine sum_congr rfl fun b _ => ?_
  --> b : ℕ;  x✝ : b ∈ range (BN k.l k.n)
  --> ⊢ … = … * (rc i.l i.n a * rc k.l k.n b * ((1 + (2 * ↑b + ↑k.l) - (2 * ↑a + ↑i.l)) * poch (i.l + k.l + 1) (a + b) + ↑a * (2 * ↑a + 2 * ↑i.l + 1) * poch (i.l + k.l + 1) (a - 1 + b) - ↑b * (2 * ↑b + 2 * ↑k.l + 1) * poch (i.l + k.l + 1) (a + (b - 1))))
  simp only [LinearMap.compl₂_apply, ip_apply, DM, LinearMap.sub_apply, Module.End.mul_apply, LinearMap.add_apply, Module.End.one_apply, LinearMap.mulLeft_apply, map_sub]
  --> ⊢ (rc i.l i.n a * rc k.l k.n b) • ((GG (cj (RY a i.l i.m))) (RY 0 1 M * (RY b k.l k.m + Nop (RY b k.l k.m))) - (GG (cj (RY a i.l i.m))) (Nop (RY 0 1 M * RY b k.l k.m))) = …
  rw [← GG_Nop, n]
  --> ⊢ (rc i.l i.n a * rc k.l k.n b) • (… - (GG (cj (Nop (RY a i.l i.m)))) (RY 0 1 M * RY b k.l k.m)) = …
  simp only [Nop_RY, mul_add (RY _ _ _), mul_sub (RY _ _ _), mul_smul_comm, map_add, map_sub, map_smul, LinearMap.sub_apply, LinearMap.smul_apply, e, smul_eq_mul]; ring
theorem Am_sum (a b c d : Mode) : ∑ M ∈ M3, Am M a b * Am M c d = if a.m - b.m = c.m - d.m then A1 a b * A1 c d else 0 := by
  simp only [Am, ite_zero_mul, sum_ite_eq]
  --> ⊢ (if a.m - b.m ∈ M3 then A1 a b * if c.m - d.m = a.m - b.m then A1 c d else 0 else 0) = …
  by_cases h : a.m - b.m ∈ M3
  --> h : a.m - b.m ∈ M3
  · simp [h, eq_comm]
  --> h : a.m - b.m ∉ M3
  · simp [h, A1, (cov_Cg a.l b.l 1).out a.m b.m (by simp [M3] at h; unfold Out; /-> h : ¬a.m - b.m = 1 ∧ ¬a.m - b.m = 0 ∧ ¬a.m - b.m = -1  ⊢ (↑a.l < a.m ∨ a.m < -↑a.l) ∨ (↑b.l < b.m ∨ b.m < -↑b.l) ∨ ↑1 < a.m - b.m ∨ a.m - b.m < -↑1 -/ omega)]
theorem Am_sq {d} (hd : KK ≤ d) {k : Mode} (hk : k ∈ Sd d) (l) : ∑ M ∈ M3, ∑ i ∈ Sd d, Am M i k * Am M i l = 2 * H1 k l := by
  rw [H1, ← DM_sum, ← sum_M3 fun M => ip (DM M _) (DM M _)]
  --> ⊢ ∑ M ∈ M3, ∑ i ∈ Sd d, Am M i k * Am M i l = ∑ M ∈ M3, (ip ((DM M) (eb k))) ((DM M) (eb l))
  refine sum_congr rfl fun M hM => ?_
  --> M : ℤ;  hM : M ∈ M3  ⊢ ∑ i ∈ Sd d, Am M i k * Am M i l = (ip ((DM M) (eb k))) ((DM M) (eb l))
  rw [expand_eb hd (DM_Vd (eb_Vd hd (mem_Sd.1 hk).1) hM)]; /-> ⊢ ∑ i ∈ Sd d, Am M i k * Am M i l = (ip (∑ i ∈ Sd d, (ip (eb i)) ((DM M) (eb k)) • eb i)) ((DM M) (eb l)) -/ simp [ip_DM]
theorem H1_symm {d} (hd : KK ≤ d) {k l : Mode} (hk : k ∈ Sd d) (hl : l ∈ Sd d) : H1 k l = H1 l k := by
  have := Am_sq hd hk l; simp only [mul_comm (Am _ _ k), Am_sq hd hl] at this; /-> this : 2 * H1 l k = 2 * H1 k l -/ linarith
theorem A1_far {i k : Mode} (hi : i.l + 2 * i.n < KK) (hk : KK < k.l + 2 * k.n) : A1 i k = 0 := by
  have o {P} (h : P ∈ Vd (KK + 1)) : E1 (cj P * eb k) = 0 := by
    rw [← GG_apply, ← ip_apply, expand_eb (by omega) h]; simp +contextual [ip_eb (d := KK + 1)]; simp [mem_Sd]; /-> ⊢ k.l + 2 * k.n ≤ KK → -↑k.l ≤ k.m → k.m ≤ ↑k.l → (ip (eb k)) P = 0 -/ omega
  have v := eb_Vd le_rfl hi
  --> v : eb i ∈ Vd KK
  have a (q : Fin 3) := o (Vd_X v q); have b (q : Fin 3) := o (Vd_dd (Vd_mono (Nat.le_succ _) v) q)
  --> a : ∀ (q : Fin 3), E1 (cj (X q * eb i) * eb k) = 0
  --> b : ∀ (q : Fin 3), E1 (cj ((dd q) (eb i)) * eb k) = 0
  have x := E1_X (cj (eb i) * eb k)
  --> x : E1 (X 0 * (cj (eb i) * eb k)) = -E1 ((dd 2) (cj (eb i) * eb k)) / 4 ∧ E1 (X 1 * (cj (eb i) * eb k)) = E1 ((dd 1) (cj (eb i) * eb k)) / 2 ∧ E1 (X 2 * (cj (eb i) * eb k)) = -E1 ((dd 0) (cj (eb i) * eb k)) / 4
  have a0 := a 0; have a1 := a 1; have a2 := a 2
  --> a0 : E1 (cj (X 0 * eb i) * eb k) = 0;  a1 : E1 (cj (X 1 * eb i) * eb k) = 0
  --> a2 : E1 (cj (X 2 * eb i) * eb k) = 0
  simp [mul_assoc] at a0 a1 a2
  --> a0 : E1 (X 2 * (cj (eb i) * eb k)) = 0;  a1 : E1 (X 1 * (cj (eb i) * eb k)) = 0
  --> a2 : E1 (X 0 * (cj (eb i) * eb k)) = 0
  simp [a0, a1, a2, dd_mul, cj_dd, b, eq_comm (a := (0 : ℝ))] at x
  --> x : E1 (cj (eb i) * (dd 2) (eb k)) = 0 ∧ E1 (cj (eb i) * (dd 1) (eb k)) = 0 ∧ E1 (cj (eb i) * (dd 0) (eb k)) = 0
  have := Am_sum i k i k
  --> this : ∑ M ∈ M3, Am M i k * Am M i k = if i.m - k.m = i.m - k.m then A1 i k * A1 i k else 0
  simpa [← ip_DM, sum_M3, DM_eq, ip_apply, GG_apply, x] using this

abbrev K4 := Mode → Mode → Mode → Mode → ℝ
/-- A rotation-invariant two-body kernel, given by its multipoles `X`. -/
def Ker (C D : ℕ → ℕ → ℕ → ℤ → ℤ → ℝ) (X : ℕ → ℕ → ℕ → ℕ → ℕ → ℕ → ℕ → ℕ → ℕ → ℝ) : K4 := fun a d b c =>
  if a.m - b.m = c.m - d.m then ∑ L ∈ range (a.l + b.l + 1), X L a.l a.n b.l b.n c.l c.n d.l d.n * (C a.l b.l L a.m b.m * D c.l d.l L c.m d.m) else 0
def radG (p L a na b nb c nc d nd : ℕ) : ℝ := ∑ u ∈ range (BN c nc), ∑ v ∈ range (BN d nd), rc c nc u * rc d nd v *
  ∑ i ∈ range (BN a na), ∑ j ∈ range (BN b nb), rc a na i * rc b nb j * if (a + b + L) % 2 = 0 ∧ (c + d + L) % 2 = 0 then
    JW p L (i + j + (a + b - L) / 2) (u + v + (c + d - L) / 2) / mu L ((a + b - L) / 2) / mu L ((c + d - L) / 2) else 0
def ww (p : ℕ) : K4 := Ker Cg Cg (radG p)
theorem WR_eb (p) (a d b c : Mode) : WR p (cj (eb a) * eb b) (cj (eb d) * eb c) = ww p a d b c := by
  let m : P3 →ₗ[ℝ] P3 →ₗ[ℝ] P3 := LinearMap.mul ℝ P3 ∘ₗ cj.toLinearMap
  have e (i j u v : ℕ) : WR p (cj (RY i a.l a.m) * RY j b.l b.m) (cj (RY v d.l d.m) * RY u c.l c.m) = ∑ L ∈ range (a.l + b.l + 1),
      (if (a.l + b.l + L) % 2 = 0 ∧ (c.l + d.l + L) % 2 = 0 then JW p L (i + j + (a.l + b.l - L) / 2) (u + v + (c.l + d.l - L) / 2) / mu L ((a.l + b.l - L) / 2) / mu L ((c.l + d.l - L) / 2) else 0) *
      if a.m - b.m = c.m - d.m then Cg a.l b.l L a.m b.m * Cg c.l d.l L c.m d.m else 0 := by
    have : cj (RY v d.l d.m) * RY u c.l c.m = cj (cj (RY u c.l c.m) * RY v d.l d.m) := by simp [cj_RY, smul_smul, sn_neg, mul_comm, mul_left_comm (sn c.m), sn_sq, ← mul_assoc]
    rw [this, RY_prod, RY_prod, map_sum (WR p), LinearMap.sum_apply]; refine sum_congr rfl fun L _ => ?_
    --> L : ℕ;  x✝ : L ∈ range (a.l + b.l + 1)
    --> ⊢ ((WR p) ((if (a.l + b.l + L) % 2 = 0 then sn (a.m - b.m) * Cg a.l b.l L a.m b.m / mu L ((a.l + b.l - L) / 2) else 0) • RY (i + j + (a.l + b.l - L) / 2) L (-a.m + b.m))) (cj (∑ L ∈ range (c.l + d.l + 1), (if (c.l + d.l + L) % 2 = 0 then sn (c.m - d.m) * Cg c.l d.l L c.m d.m / mu L ((c.l + d.l - L) / 2) else 0) • RY (u + v + (c.l + d.l - L) / 2) L (-c.m + d.m))) = …
    simp only [map_sum, map_smul, cj_RY, LinearMap.smul_apply, WR_RY, smul_eq_mul]
    --> ⊢ ∑ x ∈ range (c.l + d.l + 1), (if (c.l + d.l + x) % 2 = 0 then sn (c.m - d.m) * Cg c.l d.l x c.m d.m / mu x ((c.l + d.l - x) / 2) else 0) * (sn (-c.m + d.m) * (… * (dl L x (-a.m + b.m) (-(-c.m + d.m)) * JW p L (i + j + (a.l + b.l - L) / 2) (u + v + (c.l + d.l - x) / 2)))) = …
    rw [sum_eq_single L (fun L' _ h => by simp [dl, h.symm]) (fun h => by simp [Cg_zero (a := c.l) (b := d.l) (L := L) (by simp [tri_iff] at h ⊢; /-> h : c.l + d.l < L  ⊢ L ≤ c.l + d.l → c.l ≤ d.l + L → c.l + L < d.l -/ omega)])]
    --> ⊢ (if (c.l + d.l + L) % 2 = 0 then sn (c.m - d.m) * Cg c.l d.l L c.m d.m / mu L ((c.l + d.l - L) / 2) else 0) * (sn (-c.m + d.m) * (… * (dl L L (-a.m + b.m) (-(-c.m + d.m)) * …))) = (if (a.l + b.l + L) % 2 = 0 ∧ (c.l + d.l + L) % 2 = 0 then JW p L (i + j + (a.l + b.l - L) / 2) (u + v + (c.l + d.l - L) / 2) / mu L ((a.l + b.l - L) / 2) / mu L ((c.l + d.l - L) / 2) else 0) * …
    by_cases o : L < a.m - b.m ∨ a.m - b.m < -L; /-> o : ↑L < a.m - b.m ∨ a.m - b.m < -↑L -/ simp [(cov_Cg a.l b.l L).out _ _ (.inr (.inr o))]
    --> o : ¬(↑L < a.m - b.m ∨ a.m - b.m < -↑L)
    rw [dl, if_congr (show (_ ∧ _) ∧ _ ↔ a.m - b.m = c.m - d.m from ⟨fun h => ?_, fun h => ?_⟩) rfl rfl]
    --> ⊢ … * (sn (-c.m + d.m) * (… * ((if a.m - b.m = c.m - d.m then sn (-a.m + b.m) else 0) * …))) = …
    · rw [show -a.m + b.m = -(a.m - b.m) by ring, show -c.m + d.m = -(c.m - d.m) by ring, sn_neg, sn_neg]
      --> ⊢ … * (sn (c.m - d.m) * (… * ((if a.m - b.m = c.m - d.m then sn (a.m - b.m) else 0) * …))) = …
      rcases mul_self_eq_one_iff.1 (sn_sq (a.m - b.m)) with h | h <;> rcases mul_self_eq_one_iff.1 (sn_sq (c.m - d.m)) with h' | h' <;>
        rw [h, h', ite_and] <;> split_ifs <;> ring
    --> h : (L = L ∧ -a.m + b.m + -(-c.m + d.m) = 0) ∧ ¬(↑L < -a.m + b.m ∨ -a.m + b.m < -↑L)
    --> ⊢ a.m - b.m = c.m - d.m
    all_goals omega
  refine (bil_eb (m.flip.compr₂ (WR p (cj (eb a) * eb b))) c d).trans ?_
  --> ⊢ ∑ a_1 ∈ range (BN c.l c.n), ∑ b_1 ∈ range (BN d.l d.n), (rc c.l c.n a_1 * rc d.l d.n b_1) • ((m.flip.compr₂ ((WR p) (cj (eb a) * eb b))) (RY a_1 c.l c.m)) (RY b_1 d.l d.m) = ww p a d b c
  have f (Q : P3) : WR p (cj (eb a) * eb b) Q = _ := bil_eb (m.compr₂ ((WR p).flip Q)) a b
  --> f : ∀ (Q : P3), ((WR p) (cj (eb a) * eb b)) Q = ∑ a_1 ∈ range (BN a.l a.n), ∑ b_1 ∈ range (BN b.l b.n), (rc a.l a.n a_1 * rc b.l b.n b_1) • ((m.compr₂ ((WR p).flip Q)) (RY a_1 a.l a.m)) (RY b_1 b.l b.m)
  simp only [LinearMap.compr₂_apply, f]
  --> ⊢ ∑ x ∈ range (BN c.l c.n), ∑ x_1 ∈ range (BN d.l d.n), (rc c.l c.n x * rc d.l d.n x_1) • ∑ a_1 ∈ range (BN a.l a.n), ∑ b_1 ∈ range (BN b.l b.n), (rc a.l a.n a_1 * rc b.l b.n b_1) • ((WR p).flip ((m.flip (RY x c.l c.m)) (RY x_1 d.l d.m))) ((m (RY a_1 a.l a.m)) (RY b_1 b.l b.m)) = ww p a d b c
  simp only [LinearMap.flip_apply, m, LinearMap.comp_apply, LinearMap.mul_apply', AlgHom.toLinearMap_apply, e, ww, Ker, radG, smul_eq_mul]
  split_ifs
  --> h✝ : a.m - b.m = c.m - d.m  ⊢ (long)
  · simp only [mul_sum, sum_mul, sum_comm (t := range (a.l + b.l + 1)), mul_assoc]
  --> h✝ : ¬a.m - b.m = c.m - d.m  ⊢ (long)
  · simp
theorem ww_eq (F : Facts) (p) {a d b c : Mode} (ha : a.n < npl a.l) (hd : d.n < npl d.l) (hb : b.n < npl b.l) (hc : c.n < npl c.l) :
    ww p a d b c = Ker Ci Ci (rad p) a d b c := by
  replace ha := npl_lt ha; replace hb := npl_lt hb; replace hc := npl_lt hc; replace hd := npl_lt hd
  --> ha : a.l < LL ∧ a.l + 2 * a.n < KK;  hb : b.l < LL ∧ b.l + 2 * b.n < KK
  --> hc : c.l < LL ∧ c.l + 2 * c.n < KK;  hd : d.l < LL ∧ d.l + 2 * d.n < KK
  refine if_congr Iff.rfl (sum_congr rfl fun L _ => ?_) rfl
  --> L : ℕ;  x✝ : L ∈ range (a.l + b.l + 1)
  --> ⊢ radG p L a.l a.n b.l b.n c.l c.n d.l d.n * (Cg a.l b.l L a.m b.m * Cg c.l d.l L c.m d.m) = rad p L a.l a.n b.l b.n c.l c.n d.l d.n * (Ci a.l b.l L a.m b.m * Ci c.l d.l L c.m d.m)
  rw [Cg_eq F ha.1.le hb.1.le, Cg_eq F hc.1.le hd.1.le, mul_mul_mul_comm, ← mul_assoc]; congr 1
  --> ⊢ … * (gf a.l b.l L * gf c.l d.l L) = …
  by_cases t1 : tri a.l b.l L = 1; swap; /-> t1 : ¬tri a.l b.l L = 1 -/ simp [gf, rad, t1]
  --> t1 : tri a.l b.l L = 1
  by_cases t2 : tri c.l d.l L = 1; swap; /-> t2 : ¬tri c.l d.l L = 1 -/ simp [gf, rad, t2]
  --> t2 : tri c.l d.l L = 1
  simp only [radG, rad, t1, t2, true_and, BN_eq ha.2.le, BN_eq hb.2.le, BN_eq hc.2.le, BN_eq hd.2.le]
  split_ifs
  --> h✝ : (a.l + b.l + L) % 2 = 0 ∧ (c.l + d.l + L) % 2 = 0  ⊢ (long)
  · simp only [rk, gm, mul_sum, sum_mul]; iterate 4 refine sum_congr rfl fun _ _ => ?_
    --> x✝⁶ : x✝⁷ ∈ range (nr c.l);  x✝⁴ : x✝⁵ ∈ range (nr d.l);  x✝² : x✝³ ∈ range (nr a.l)
    --> x✝ : x✝¹ ∈ range (nr b.l)  ⊢ (long)
    ring
  --> h✝ : ¬((a.l + b.l + L) % 2 = 0 ∧ (c.l + d.l + L) % 2 = 0)
  --> ⊢ (∑ x ∈ range (nr c.l), ∑ x_1 ∈ range (nr d.l), rc c.l c.n x * rc d.l d.n x_1 * ∑ x ∈ range (nr a.l), ∑ x_2 ∈ range (nr b.l), rc a.l a.n x * rc b.l b.n x_2 * 0) * (gf a.l b.l L * gf c.l d.l L) = 0
  · simp
theorem A1_eq (F : Facts) {i k : Mode} (hi : i.l ≤ LL ∧ i.l + 2 * i.n ≤ KK) (hk : k.l ≤ LL ∧ k.l + 2 * k.n ≤ KK) : A1 i k = Ar i.l i.n k.l k.n * Ci i.l k.l 1 i.m k.m := by
  rw [A1, Cg_eq F hi.1 hk.1, mul_right_comm, Arad, BN_eq hi.2, BN_eq hk.2]; /-> ⊢ (gf i.l k.l 1 * ∑ i_1 ∈ range (nr i.l), ∑ j ∈ range (nr k.l), rc i.l i.n i_1 * rc k.l k.n j * ((1 + (2 * ↑j + ↑k.l) - (2 * ↑i_1 + ↑i.l)) * poch (i.l + k.l + 1) (i_1 + j) + ↑i_1 * (2 * ↑i_1 + 2 * ↑i.l + 1) * poch (i.l + k.l + 1) (i_1 - 1 + j) - ↑j * (2 * ↑j + 2 * ↑k.l + 1) * poch (i.l + k.l + 1) (i_1 + (j - 1)))) * Ci i.l k.l 1 i.m k.m = … -/ rfl
end BEC
end

/-! ## A rotation-invariant two-body form is nonnegative if it is so on the states of highest weight -/
noncomputable section
namespace BEC
open Finset Numerics

section Bf
variable {α : Type*} (T : Finset α) (K K' : α → α → ℝ) (f g h : α → ℝ)
def Bf : ℝ := ∑ x ∈ T, ∑ y ∈ T, f x * K x y * g y
theorem Bf_addl : Bf T K (fun x => f x + g x) h = Bf T K f h + Bf T K g h := by simp only [Bf, add_mul, sum_add_distrib]
theorem Bf_addr : Bf T K h (fun x => f x + g x) = Bf T K h f + Bf T K h g := by simp only [Bf, mul_add, sum_add_distrib]
theorem Bf_add : Bf T (fun x y => K x y + K' x y) f g = Bf T K f g + Bf T K' f g := by simp only [Bf, mul_add, add_mul, sum_add_distrib]
theorem Bf_sub : Bf T (fun x y => K x y - K' x y) f g = Bf T K f g - Bf T K' f g := by simp only [Bf, mul_sub, sub_mul, sum_sub_distrib]
theorem Bf_mull (c : ℝ) : Bf T K (fun x => c * f x) g = c * Bf T K f g := by simp only [Bf, mul_sum, mul_assoc]
theorem Bf_mulr (c : ℝ) : Bf T K f (fun x => c * g x) = c * Bf T K f g := by simp only [Bf, mul_sum, mul_left_comm c]
theorem Bf_mul (c : ℝ) : Bf T (fun x y => c * K x y) f g = c * Bf T K f g := by simp only [Bf, mul_sum, mul_assoc, mul_left_comm c]
theorem Bf_ap : Bf T K f g = ∑ x ∈ T, f x * ∑ y ∈ T, K x y * g y := by simp only [Bf, mul_sum, mul_assoc]
theorem Bf_diag [DecidableEq α] : Bf T (fun x y => if x = y then h x else 0) f g = ∑ x ∈ T, h x * (f x * g x) :=
  sum_congr rfl fun x hx => by simp [hx]; /-> ⊢ f x * h x * g x = h x * (f x * g x) -/ ring
theorem Bf_sum {ι : Type*} (s : Finset ι) (z w : ι → ℝ) (U : ι → α → ℝ) :
    Bf T K (fun x => ∑ i ∈ s, z i * U i x) (fun x => ∑ i ∈ s, w i * U i x) = Bf s (fun i j => Bf T K (U i) (U j)) z w := by
  simp only [Bf, sum_mul]; simp only [mul_sum, sum_mul, sum_comm (s := T) (t := s)]
  --> ⊢ ∑ x ∈ s, ∑ y ∈ s, ∑ x_1 ∈ T, ∑ x_2 ∈ T, z x * U x x_1 * K x_1 x_2 * (w y * U y x_2) = ∑ x ∈ s, ∑ x_1 ∈ s, ∑ x_2 ∈ T, ∑ i ∈ T, z x * (U x x_2 * K x_2 i * U x_1 i) * w x_1
  iterate 4 refine sum_congr rfl fun _ _ => ?_
  --> x✝⁷ : ι;  x✝⁶ : x✝⁷ ∈ s;  x✝⁵ : ι;  x✝⁴ : x✝⁵ ∈ s;  x✝³ : α;  x✝² : x✝³ ∈ T;  x✝¹ : α;  x✝ : x✝¹ ∈ T
  --> ⊢ z x✝⁷ * U x✝⁷ x✝³ * K x✝³ x✝¹ * (w x✝⁵ * U x✝⁵ x✝¹) = z x✝⁷ * (U x✝⁷ x✝³ * K x✝³ x✝¹ * U x✝⁵ x✝¹) * w x✝⁵
  ring
variable {T K K'}
theorem Bf_congr (e : ∀ x ∈ T, ∀ y ∈ T, K x y = K' x y) : Bf T K f g = Bf T K' f g :=
  sum_congr rfl fun x hx => sum_congr rfl fun y hy => by rw [e x hx y hy]
theorem Bf_symm (e : ∀ x ∈ T, ∀ y ∈ T, K x y = K y x) : Bf T K f g = Bf T K g f :=
  sum_comm.trans (sum_congr rfl fun x hx => sum_congr rfl fun y hy => by rw [e x hx y hy]; /-> ⊢ f y * K y x * g x = g x * K y x * f y -/ ring)
theorem psd_pull {β : Type*} [DecidableEq β] (lab : α → β) (ix : α → ℕ) (n : β → ℕ) (M : β → ℕ → ℕ → ℝ)
    (hM : ∀ x ∈ T, ix x < n (lab x) → psd (n (lab x)) (M (lab x))) :
    0 ≤ Bf T (fun x y => if lab x = lab y ∧ ix x < n (lab x) ∧ ix y < n (lab x) then M (lab x) (ix x) (ix y) else 0) f f := by
  rw [Bf, ← sum_fiberwise_of_maps_to (fun x hx => mem_image_of_mem lab hx)]
  --> ⊢ 0 ≤ ∑ j ∈ image lab T, ∑ i ∈ T with lab i = j, ∑ y ∈ T, (f i * if lab i = lab y ∧ ix i < n (lab i) ∧ ix y < n (lab i) then M (lab i) (ix i) (ix y) else 0) * f y
  refine sum_nonneg fun b _ => ?_
  --> b : β;  x✝ : b ∈ image lab T  ⊢ 0 ≤ ∑ i ∈ T with lab i = b, …
  by_cases e : ∃ x ∈ T, lab x = b ∧ ix x < n b; swap
  --> e : ¬∃ x ∈ T, lab x = b ∧ ix x < n b
  · exact (sum_eq_zero fun x hx => sum_eq_zero fun y _ => by simp at hx e; simp [hx.2, (e x hx.1 hx.2).not_gt]).ge
  --> e : ∃ x ∈ T, lab x = b ∧ ix x < n b
  obtain ⟨u, hu, rfl, e⟩ := e
  --> u : α;  hu : u ∈ T;  x✝ : lab u ∈ image lab T;  e : ix u < n (lab u)
  --> ⊢ 0 ≤ ∑ i ∈ T with lab i = lab u, …
  have := (hM u hu e _).trans_eq (Bf_sum _ _ (T.filter (lab · = lab u)) f f fun x i => if ix x = i then 1 else 0)
  --> this : 0 ≤ Bf ({x ∈ T | lab x = lab u}) (fun i j => Bf (range (n (lab u))) (M (lab u)) (fun i_1 => if ix i = i_1 then 1 else 0) fun i => if ix j = i then 1 else 0) f f
  refine this.trans_eq (sum_congr rfl fun x hx => ?_)
  --> x : α;  hx : x ∈ {i ∈ T | lab i = lab u}
  --> ⊢ ∑ y ∈ T with lab y = lab u, f x * (fun i j => Bf (range (n (lab u))) (M (lab u)) (fun i_1 => if ix i = i_1 then 1 else 0) fun i => if ix j = i then 1 else 0) x y * f y = ∑ y ∈ T, (f x * if lab x = lab y ∧ ix x < n (lab x) ∧ ix y < n (lab x) then M (lab x) (ix x) (ix y) else 0) * f y
  rw [sum_filter, (mem_filter.1 hx).2]; refine sum_congr rfl fun y _ => ?_
  --> y : α;  x✝ : y ∈ T
  --> ⊢ (if lab y = lab u then … else 0) = (f x * if lab u = lab y ∧ ix x < n (lab u) ∧ ix y < n (lab u) then M (lab u) (ix x) (ix y) else 0) * f y
  by_cases a : lab y = lab u <;> by_cases b : ix x < n (lab u) <;> by_cases c : ix y < n (lab u) <;> simp [Bf, a, b, c, eq_comm (a := lab u)]
end Bf

abbrev Pr := Mode × Mode
def K2' (K : K4) (x y : Pr) : ℝ := K x.1 x.2 y.1 y.2
abbrev sh (ε : ℤ) (i : Mode) : Mode := ⟨i.l, i.n, i.m + ε⟩
def J1 (ε : ℤ) (f : Mode → ℝ) (i : Mode) : ℝ := ss ε i.l i.m * f (sh ε i)
def J2 (ε : ℤ) (f : Pr → ℝ) (x : Pr) : ℝ := J1 ε (fun i => f (i, x.2)) x.1 + J1 ε (fun j => f (x.1, j)) x.2
theorem sh_mem {ε d i} (h : Sg ε) (hi : i ∈ Sd d) (n : ss ε i.l i.m ≠ 0) : sh ε i ∈ Sd d := by
  rw [Ne, ss_eq_zero] at n; simp only [mem_Sd] at *; /-> n : ¬(↑i.l - ε * i.m ≤ 0 ∨ ↑i.l + ε * i.m + 1 ≤ 0);  hi : i.l + 2 * i.n < d ∧ -↑i.l ≤ i.m ∧ i.m ≤ ↑i.l  ⊢ i.l + 2 * i.n < d ∧ -↑i.l ≤ i.m + ε ∧ i.m + ε ≤ ↑i.l -/ rcases h with rfl | rfl <;> omega
theorem J1_adj {ε} (h : Sg ε) (d) (f g : Mode → ℝ) : ∑ i ∈ Sd d, J1 ε f i * g i = ∑ i ∈ Sd d, f i * J1 (-ε) g i := by
  have e (i) : J1 ε f i * g i = f (sh ε i) * J1 (-ε) g (sh ε i) := by simp [J1, sh, ss_rev h]; /-> ⊢ ss ε i.l i.m * f { l := i.l, n := i.n, m := i.m + ε } * g i = f { l := i.l, n := i.n, m := i.m + ε } * (ss ε i.l i.m * g { l := i.l, n := i.n, m := i.m }) -/ ring
  refine sum_bij_ne_zero (fun i _ _ => sh ε i) (fun i hi n => sh_mem h hi (left_ne_zero_of_mul (left_ne_zero_of_mul n)))
    (by simp [Mode.ext_iff]) (fun i hi n => ⟨sh (-ε) i, sh_mem h.neg hi (left_ne_zero_of_mul (right_ne_zero_of_mul n)), by simpa [e, sh] using n, by simp [sh]⟩) fun i _ _ => e i
def T2 (d : ℕ) : Finset Pr := Sd d ×ˢ Sd d
theorem mem_T2 {d} {x : Pr} : x ∈ T2 d ↔ x.1 ∈ Sd d ∧ x.2 ∈ Sd d := mem_product
theorem sum_T2 (d) (F : Pr → ℝ) : ∑ x ∈ T2 d, F x = ∑ i ∈ Sd d, ∑ j ∈ Sd d, F (i, j) := sum_product _ _ _
theorem J2_adj {ε} (h : Sg ε) (d) (f g : Pr → ℝ) : ∑ x ∈ T2 d, J2 ε f x * g x = ∑ x ∈ T2 d, f x * J2 (-ε) g x := by
  simp only [sum_T2, J2, add_mul, mul_add, sum_add_distrib]; congr 1
  --> ⊢ ∑ x ∈ Sd d, ∑ x_1 ∈ Sd d, J1 ε (fun i => f (i, x_1)) x * g (x, x_1) = ∑ x ∈ Sd d, ∑ x_1 ∈ Sd d, f (x, x_1) * J1 (-ε) (fun i => g (i, x_1)) x
  · rw [sum_comm, eq_comm, sum_comm]; /-> ⊢ ∑ y ∈ Sd d, ∑ x ∈ Sd d, f (x, y) * J1 (-ε) (fun i => g (i, y)) x = ∑ y ∈ Sd d, ∑ x ∈ Sd d, J1 ε (fun i => f (i, y)) x * g (x, y) -/ simp only [J1_adj h]
  --> ⊢ ∑ x ∈ Sd d, ∑ x_1 ∈ Sd d, J1 ε (fun j => f (x, j)) x_1 * g (x, x_1) = ∑ x ∈ Sd d, ∑ x_1 ∈ Sd d, f (x, x_1) * J1 (-ε) (fun j => g (x, j)) x_1
  · simp only [J1_adj h]

structure Inv (K : Pr → Pr → ℝ) : Prop where
  wt : ∀ x y, x.1.m + x.2.m ≠ y.1.m + y.2.m → K x y = 0
  rel : ∀ ε, Sg ε → ∀ x y, J2 ε (K · y) x = J2 (-ε) (K x) y
theorem Inv.add {K K'} (h : Inv K) (h' : Inv K') : Inv fun x y => K x y + K' x y :=
  ⟨fun x y e => by simp [h.wt x y e, h'.wt x y e], fun ε e x y => by have a := h.rel ε e x y; have b := h'.rel ε e x y; simp only [J2, J1] at *; linarith⟩
theorem Inv.mul {K} (h : Inv K) (c : ℕ → ℕ → ℕ → ℕ → ℝ) : Inv fun x y => c x.1.l x.1.n x.2.l x.2.n * K x y :=
  ⟨fun x y e => by simp [h.wt x y e], fun ε e x y => by have a := h.rel ε e x y; simp only [J2, J1] at *; linear_combination c x.1.l x.1.n x.2.l x.2.n * a⟩
theorem inv_Ker {C D} (hC : ∀ a b L, Cov a b L (C a b L)) (hD : ∀ a b L, Cov a b L (D a b L)) (X) : Inv (K2' (Ker C D X)) := by
  refine ⟨fun x y e => if_neg (by omega), fun ε h ⟨a, d⟩ ⟨b, c⟩ => ?_⟩
  --> ε : ℤ;  h : Sg ε;  x✝¹ x✝ : Pr;  a d b c : Mode
  --> ⊢ J2 ε (fun x => K2' (Ker C D X) x (b, c)) (a, d) = J2 (-ε) (K2' (Ker C D X) (a, d)) (b, c)
  simp only [J2, J1, K2', Ker]
  by_cases e : c.m - d.m = a.m - b.m + ε; swap
  --> e : ¬c.m - d.m = a.m - b.m + ε  ⊢ (long)
  · rw [if_neg (by omega), if_neg (by omega), if_neg (by omega), if_neg (by omega)]; /-> ⊢ ss ε a.l a.m * 0 + ss ε d.l d.m * 0 = ss (-ε) b.l b.m * 0 + ss (-ε) c.l c.m * 0 -/ simp
  --> e : c.m - d.m = a.m - b.m + ε  ⊢ (long)
  rw [if_pos (by omega), if_pos (by omega), if_pos (by omega), if_pos (by omega)]
  simp only [mul_sum, ← sum_add_distrib]; refine sum_congr rfl fun L _ => ?_
  --> L : ℕ;  x✝ : L ∈ range (a.l + b.l + 1)  ⊢ (long)
  have u := (hC a.l b.l L).rel ε h a.m b.m; have v := (hD c.l d.l L).rel _ h.neg c.m d.m
  --> u : ss ε a.l a.m * C a.l b.l L (a.m + ε) b.m - ss (-ε) b.l b.m * C a.l b.l L a.m (b.m + -ε) = ss ε L (a.m - b.m) * C a.l b.l L a.m b.m
  --> v : ss (-ε) c.l c.m * D c.l d.l L (c.m + -ε) d.m - ss (- -ε) d.l d.m * D c.l d.l L c.m (d.m + - -ε) = ss (-ε) L (c.m - d.m) * D c.l d.l L c.m d.m
  --> ⊢ (long)
  rw [e, ss_rev h, neg_neg] at v
  --> v : … - ss ε d.l d.m * D c.l d.l L c.m (d.m + ε) = ss ε L (a.m - b.m) * D c.l d.l L c.m d.m  ⊢ (long)
  linear_combination X L a.l a.n b.l b.n c.l c.n d.l d.n * (D c.l d.l L c.m d.m * u - C a.l b.l L a.m b.m * v)
/-- A rotation-invariant one-body kernel. -/
def dg (M : ℕ → ℕ → ℕ → ℝ) (i k : Mode) : ℝ := if i.l = k.l ∧ i.m = k.m then M i.l i.n k.n else 0
def KL (M : ℕ → ℕ → ℕ → ℕ → ℕ → ℝ) (x y : Pr) : ℝ := if x.2 = y.2 then dg (M x.2.l x.2.n) x.1 y.1 else 0
theorem inv_KL (M) : Inv (KL M) := by
  refine ⟨fun x y e => by unfold KL dg; grind, fun ε h ⟨a, d⟩ ⟨b, c⟩ => ?_⟩
  --> ε : ℤ;  h : Sg ε;  x✝¹ x✝ : Pr;  a d b c : Mode
  --> ⊢ J2 ε (fun x => KL M x (b, c)) (a, d) = J2 (-ε) (KL M (a, d)) (b, c)
  have u := ss_rev h a.l a.m; have v := ss_rev h d.l d.m
  --> u : ss (-ε) a.l (a.m + ε) = ss ε a.l a.m;  v : ss (-ε) d.l (d.m + ε) = ss ε d.l d.m
  simp only [J2, J1, KL, dg, Mode.ext_iff]; clear h; congr 1 <;> split_ifs <;> first | omega | grind
theorem Inv.adj {K} (h : Inv K) {ε} (e : Sg ε) (d f g) : Bf (T2 d) K (J2 ε f) g = Bf (T2 d) K f (J2 (-ε) g) := by
  rw [Bf, sum_comm]; simp only [← sum_mul, J2_adj e, h.rel _ e.neg, neg_neg]
  --> ⊢ ∑ x ∈ T2 d, (∑ x_1 ∈ T2 d, f x_1 * J2 ε (K x_1) x) * g x = Bf (T2 d) K f (J2 (-ε) g)
  simp only [sum_mul]; rw [sum_comm, Bf_ap]; /-> ⊢ ∑ y ∈ T2 d, ∑ x ∈ T2 d, f y * J2 ε (K y) x * g x = ∑ x ∈ T2 d, f x * ∑ y ∈ T2 d, K x y * J2 (-ε) g y -/ simp only [mul_assoc, ← mul_sum, J2_adj e]
theorem inv_one : Inv fun x y => if x = y then 1 else 0 := by
  convert inv_KL fun _ _ _ n m => if n = m then 1 else 0 with x y
  --> x y : Pr  ⊢ (if x = y then 1 else 0) = KL (fun x x_1 x_2 n m => if n = m then 1 else 0) x y
  simp only [KL, dg, Prod.ext_iff, Mode.ext_iff]; /-> ⊢ (if (x.1.l = y.1.l ∧ x.1.n = y.1.n ∧ x.1.m = y.1.m) ∧ x.2.l = y.2.l ∧ x.2.n = y.2.n ∧ x.2.m = y.2.m then 1 else 0) = if x.2.l = y.2.l ∧ x.2.n = y.2.n ∧ x.2.m = y.2.m then if x.1.l = y.1.l ∧ x.1.m = y.1.m then if x.1.n = y.1.n then 1 else 0 else 0 else 0 -/ grind

theorem Inv.nonneg {K} (h : Inv K) (d) (H : ∀ (J : ℤ) (f : Pr → ℝ), (∀ x, f x.swap = f x) → (∀ x ∉ T2 d, f x = 0) →
    (∀ x, x.1.m + x.2.m ≠ J → f x = 0) → (∀ x, J2 (-1) f x = 0) → 0 ≤ Bf (T2 d) K f f) (f : Pr → ℝ) (sy : ∀ x, f x.swap = f x) : 0 ≤ Bf (T2 d) K f f := by
  let V (f : Pr → ℝ) := (∀ x, f x.swap = f x) ∧ ∀ x ∉ T2 d, f x = 0
  suffices ∀ f, V f → 0 ≤ Bf (T2 d) K f f from
    (this (fun x => if x ∈ T2 d then f x else 0) ⟨fun x => by simp only [sy, mem_T2, Prod.fst_swap, Prod.snd_swap, and_comm], fun x h => if_neg h⟩).trans_eq
      (sum_congr rfl fun x hx => sum_congr rfl fun y hy => by simp only [hx, hy, if_true])
  clear sy f
  let C : Set (Pr → ℝ) := {f | V f ∧ ∑ x ∈ T2 d, f x * f x = 1}
  have cp : IsCompact C := by
    refine (isCompact_univ_pi fun _ => isCompact_Icc (a := (-1 : ℝ)) (b := 1)).of_isClosed_subset ?_ fun f hf x _ => ?_
    --> ⊢ IsClosed C
    · simp only [C, V, Set.setOf_and, Set.setOf_forall]
      --> ⊢ IsClosed (((⋂ i, {x | x (Prod.swap i) = x i}) ∩ ⋂ i, ⋂ (_ : i ∉ T2 d), {x | x i = 0}) ∩ {a | ∑ x ∈ T2 d, a x * a x = 1})
      exact ((isClosed_iInter fun x => isClosed_eq (by fun_prop) (by fun_prop)).inter
        (isClosed_iInter fun x => isClosed_iInter fun _ => isClosed_eq (by fun_prop) (by fun_prop))).inter (isClosed_eq (by fun_prop) (by fun_prop))
    --> hf : f ∈ C;  x : Pr;  x✝ : x ∈ Set.univ  ⊢ f x ∈ (fun x => Set.Icc (-1) 1) x
    · by_cases e : x ∈ T2 d; swap; /-> e : x ∉ T2 d -/ simp [hf.1.2 x e]
      --> e : x ∈ T2 d
      exact abs_le.1 (abs_le_one_iff_mul_self_le_one.2 (hf.2 ▸ single_le_sum (f := fun x => f x * f x) (fun _ _ => mul_self_nonneg _) e))
  have sc (f) (v : V f) (m : ℝ) (hm : ∀ g ∈ C, m ≤ Bf (T2 d) K g g) : m * ∑ x ∈ T2 d, f x * f x ≤ Bf (T2 d) K f f := by
    rcases (sum_nonneg fun x _ => mul_self_nonneg (f x) : 0 ≤ ∑ x ∈ T2 d, f x * f x).eq_or_lt' with e | e
    --> e : ∑ i ∈ T2 d, f i * f i = 0
    · rw [e, mul_zero]; /-> ⊢ 0 ≤ Bf (T2 d) K f f -/ exact (sum_eq_zero fun x hx => by simp [(sum_mul_self_eq_zero_iff _ _).1 e x hx]).ge
    --> e : 0 < ∑ i ∈ T2 d, f i * f i
    obtain ⟨c, hc⟩ : ∃ c : ℝ, c * c = (∑ x ∈ T2 d, f x * f x)⁻¹ := ⟨_, Real.mul_self_sqrt (by positivity)⟩
    have := hm (fun x => c * f x) ⟨⟨fun x => by simp only [v.1], fun x h => by simp [v.2 x h]⟩, by simp only [mul_mul_mul_comm c, ← mul_sum, hc, inv_mul_cancel₀ e.ne']⟩
    --> this : m ≤ Bf (T2 d) K (fun x => c * f x) fun x => c * f x
    rwa [Bf_mull, Bf_mulr, ← mul_assoc, hc, le_inv_mul_iff₀' e] at this
  intro f vf
  --> vf : V f
  rcases C.eq_empty_or_nonempty with e | e
  --> e : C = ∅
  · simpa using sc f vf 0 (by simp [e])
  --> e : C.Nonempty
  obtain ⟨u, hu, mi⟩ := cp.exists_isMinOn e (f := fun f => Bf (T2 d) K f f) (Continuous.continuousOn (by unfold Bf; /-> ⊢ Continuous fun f => ∑ x ∈ T2 d, ∑ y ∈ T2 d, f x * K x y * f y -/ fun_prop))
  --> u : Pr → ℝ;  hu : u ∈ C;  mi : IsMinOn (fun f => Bf (T2 d) K f f) C u
  replace sc := fun f v => sc f v (Bf (T2 d) K u u) fun g hg => mi hg
  --> sc : ∀ (f : Pr → ℝ), V f → Bf (T2 d) K u u * ∑ x ∈ T2 d, f x * f x ≤ Bf (T2 d) K f f
  generalize hm : Bf (T2 d) K u u = m at sc
  --> m : ℝ;  hm : Bf (T2 d) K u u = m
  --> sc : ∀ (f : Pr → ℝ), V f → m * ∑ x ∈ T2 d, f x * f x ≤ Bf (T2 d) K f f
  suffices 0 ≤ m from (mul_nonneg this (sum_nonneg fun x _ => mul_self_nonneg (f x))).trans (sc f vf)
  --> ⊢ 0 ≤ m
  obtain ⟨Q, iQ, eQ⟩ : ∃ Q, Inv Q ∧ ∀ f, Bf (T2 d) Q f f = Bf (T2 d) K f f - m * ∑ x ∈ T2 d, f x * f x :=
    ⟨_, h.add (inv_one.mul fun _ _ _ _ => -m), fun f => by rw [Bf_add, Bf_mul, Bf_diag]; simp; /-> vf : V f✝  ⊢ Bf (T2 d) K f f + -(m * ∑ x ∈ T2 d, f x * f x) = Bf (T2 d) K f f - m * ∑ x ∈ T2 d, f x * f x -/ ring⟩
  have pos (f) (v : V f) : 0 ≤ Bf (T2 d) Q f f := by rw [eQ]; /-> ⊢ 0 ≤ Bf (T2 d) K f f - m * ∑ x ∈ T2 d, f x * f x -/ linarith [sc f v]
  have nul {f g} (v : V f) (w : V g) (z : Bf (T2 d) Q f f = 0) : Bf (T2 d) Q f g + Bf (T2 d) Q g f = 0 := by
    have := discrim_le_zero (a := Bf (T2 d) Q g g) (b := Bf (T2 d) Q f g + Bf (T2 d) Q g f) (c := 0) fun t => by
      --> t : ℝ  ⊢ 0 ≤ Bf (T2 d) Q g g * (t * t) + (Bf (T2 d) Q f g + Bf (T2 d) Q g f) * t + 0
      have := pos (fun x => f x + t * g x) ⟨fun x => by simp only [v.1, w.1], fun x h => by simp [v.2 x h, w.2 x h]⟩
      --> this : 0 ≤ Bf (T2 d) Q (fun x => f x + t * g x) fun x => f x + t * g x
      simp only [Bf_addl, Bf_addr, Bf_mull, Bf_mulr, z] at this; /-> this : 0 ≤ 0 + t * Bf (T2 d) Q g f + t * (Bf (T2 d) Q f g + t * Bf (T2 d) Q g g) -/ linarith
    --> this : discrim (Bf (T2 d) Q g g) (Bf (T2 d) Q f g + Bf (T2 d) Q g f) 0 ≤ 0
    simpa [discrim] using this
  have VJ {ε f} (e : Sg ε) (v : V f) : V (J2 ε f) := by
    refine ⟨fun x => by simp only [J2, J1]; rw [add_comm, ← v.1, ← v.1 (sh ε _, _)]; rfl, fun x hx => ?_⟩
    --> x : Pr;  hx : x ∉ T2 d  ⊢ J2 ε f x = 0
    have k (i : Mode) (h : sh ε i ∈ Sd d) (n : ss ε i.l i.m ≠ 0) : i ∈ Sd d := by simpa [sh] using sh_mem e.neg h (by rwa [ss_rev e])
    have a := v.2 (sh ε x.1, x.2); have b := v.2 (x.1, sh ε x.2); have k1 := k x.1; have k2 := k x.2
    --> a : (sh ε x.1, x.2) ∉ T2 d → f (sh ε x.1, x.2) = 0
    --> b : (x.1, sh ε x.2) ∉ T2 d → f (x.1, sh ε x.2) = 0
    --> k1 : sh ε x.1 ∈ Sd d → ss ε x.1.l x.1.m ≠ 0 → x.1 ∈ Sd d
    --> k2 : sh ε x.2 ∈ Sd d → ss ε x.2.l x.2.m ≠ 0 → x.2 ∈ Sd d
    simp only [J2, J1, mem_T2] at hx a b ⊢; /-> hx : ¬(x.1 ∈ Sd d ∧ x.2 ∈ Sd d);  a : ¬(sh ε x.1 ∈ Sd d ∧ x.2 ∈ Sd d) → f (sh ε x.1, x.2) = 0;  b : ¬(x.1 ∈ Sd d ∧ sh ε x.2 ∈ Sd d) → f (x.1, sh ε x.2) = 0  ⊢ ss ε x.1.l x.1.m * f (sh ε x.1, x.2) + ss ε x.2.l x.2.m * f (x.1, sh ε x.2) = 0 -/ rw [mul_eq_zero.2 (by clear * - hx a k1; tauto), mul_eq_zero.2 (by clear * - hx b k2; tauto), add_zero]
  classical
  obtain ⟨x0, h0, mx⟩ := exists_max_image ((T2 d).filter fun x => ∃ f, V f ∧ Bf (T2 d) Q f f = 0 ∧ f x ≠ 0) (fun x => x.1.m + x.2.m) (by
    --> ⊢ {x ∈ T2 d | ∃ f, V f ∧ Bf (T2 d) Q f f = 0 ∧ f x ≠ 0}.Nonempty
    obtain ⟨x, hx, n⟩ := exists_ne_zero_of_sum_ne_zero (hu.2.trans_ne one_ne_zero)
    --> x : Pr;  hx : x ∈ T2 d;  n : u x * u x ≠ 0
    exact ⟨x, mem_filter.2 ⟨hx, u, hu.1, by simp [eQ, hu.2, hm], left_ne_zero_of_mul n⟩⟩)
  --> x0 : Pr;  h0 : x0 ∈ {x ∈ T2 d | ∃ f, V f ∧ Bf (T2 d) Q f f = 0 ∧ f x ≠ 0}
  --> mx : ∀ x' ∈ {x ∈ T2 d | ∃ f, V f ∧ Bf (T2 d) Q f f = 0 ∧ f x ≠ 0}, x'.1.m + x'.2.m ≤ x0.1.m + x0.2.m
  obtain ⟨h0, v, Vv, zv, nv⟩ := mem_filter.1 h0
  --> h0 : x0 ∈ T2 d;  v : Pr → ℝ;  Vv : V v;  zv : Bf (T2 d) Q v v = 0;  nv : v x0 ≠ 0
  let g (x : Pr) := if x.1.m + x.2.m = x0.1.m + x0.2.m then v x else 0
  have Vg : V g := ⟨fun x => by simp only [g, Vv.1, Prod.fst_swap, Prod.snd_swap, add_comm], fun x h => by simp [g, Vv.2 x h]⟩
  have zg : Bf (T2 d) Q g g = 0 := by
    rw [← add_self_eq_zero, ← nul Vv Vg zv]; simp only [Bf, ← sum_add_distrib]
    --> ⊢ ∑ x ∈ T2 d, ∑ x_1 ∈ T2 d, (g x * Q x x_1 * g x_1 + g x * Q x x_1 * g x_1) = ∑ x ∈ T2 d, ∑ x_1 ∈ T2 d, (v x * Q x x_1 * g x_1 + g x * Q x x_1 * v x_1)
    refine sum_congr rfl fun x _ => sum_congr rfl fun y _ => ?_
    --> x : Pr;  x✝¹ : x ∈ T2 d;  y : Pr;  x✝ : y ∈ T2 d
    --> ⊢ g x * Q x y * g y + g x * Q x y * g y = v x * Q x y * g y + g x * Q x y * v y
    by_cases e : x.1.m + x.2.m = y.1.m + y.2.m; swap; /-> e : ¬x.1.m + x.2.m = y.1.m + y.2.m -/ simp [iQ.wt x y e]
    --> e : x.1.m + x.2.m = y.1.m + y.2.m
    simp only [g, e]; /-> ⊢ (((if y.1.m + y.2.m = x0.1.m + x0.2.m then v x else 0) * Q x y * if y.1.m + y.2.m = x0.1.m + x0.2.m then v y else 0) + (if y.1.m + y.2.m = x0.1.m + x0.2.m then v x else 0) * Q x y * if y.1.m + y.2.m = x0.1.m + x0.2.m then v y else 0) = (v x * Q x y * if y.1.m + y.2.m = x0.1.m + x0.2.m then v y else 0) + (if y.1.m + y.2.m = x0.1.m + x0.2.m then v x else 0) * Q x y * v y -/ split_ifs <;> simp
  have s : Sg (-1) := .inr rfl
  have := H _ g Vg.1 Vg.2 (fun x h => if_neg h) fun x => by
    --> x : Pr  ⊢ J2 (-1) g x = 0
    by_contra n
    --> n : ¬J2 (-1) g x = 0  ⊢ False
    have z := nul Vg (VJ s.neg (VJ s Vg)) zg
    --> z : Bf (T2 d) Q g (J2 (- -1) (J2 (-1) g)) + Bf (T2 d) Q (J2 (- -1) (J2 (-1) g)) g = 0
    rw [← iQ.adj s, iQ.adj s.neg, neg_neg, add_self_eq_zero] at z
    --> z : Bf (T2 d) Q (J2 (-1) g) (J2 (-1) g) = 0
    have := mx x (mem_filter.2 ⟨by_contra fun h => n ((VJ s Vg).2 x h), _, VJ s Vg, z, n⟩)
    --> this : x.1.m + x.2.m ≤ x0.1.m + x0.2.m
    simp only [J2, J1, g] at n; rw [if_neg (by omega), if_neg (by omega)] at n; /-> n : ¬ss (-1) x.1.l x.1.m * 0 + ss (-1) x.2.l x.2.m * 0 = 0 -/ simp at n
  --> this : 0 ≤ Bf (T2 d) K g g
  rw [eQ, sub_eq_zero] at zg
  --> zg : Bf (T2 d) K g g = m * ∑ x ∈ T2 d, g x * g x
  exact nonneg_of_mul_nonneg_left (zg ▸ this) (sum_pos' (fun x _ => mul_self_nonneg _) ⟨x0, h0, by simpa [g] using nv⟩)

def ρ (l : ℕ) (m : ℤ) : ℝ := sf (l + m) / sf (l - m)
theorem ρ_out {l : ℕ} {m : ℤ} (h : l < m ∨ m < -l) : ρ l m = 0 := div_eq_zero_iff.2 (mul_eq_zero.1 (ν_out h))
theorem ρ_pos {l : ℕ} {m : ℤ} (h : -l ≤ m ∧ m ≤ l) : 0 < ρ l m := div_pos (sf_pos (by omega)) (sf_pos (by omega))
theorem ρ_rec {l : ℕ} {m : ℤ} (h : m ≠ -l) : ss (-1) l m * ρ l (m + -1) = ρ l m := by
  by_cases o : l < m ∨ m < -l; rw [ρ_out o, ss_eq_zero.2 (by omega), zero_mul]
  --> o : ¬(↑l < m ∨ m < -↑l)
  rw [ρ, ρ, show l + m = l + (m + -1) + 1 by ring, show l - (m + -1) = l - m + 1 by ring, sf_succ (by omega), sf_succ (by omega), ss]
  --> ⊢ √↑(↑l - -1 * m) * √↑(↑l + -1 * m + 1) * (sf (↑l + (m + -1)) / (√(↑(↑l - m) + 1) * sf (↑l - m))) = √(↑(↑l + (m + -1)) + 1) * sf (↑l + (m + -1)) / sf (↑l - m)
  have a : 0 < √(((l - m : ℤ) : ℝ) + 1) := Real.sqrt_pos.2 (by norm_cast; /-> ⊢ 0 < ↑l - m + 1 -/ omega)
  rw [← mul_div_mul_left _ (sf (l - m)) a.ne']; push_cast; /-> ⊢ √(↑l - -1 * ↑m) * √(↑l + -1 * ↑m + 1) * (sf (↑l + (m + -1)) / (√(↑l - ↑m + 1) * sf (↑l - m))) = √(↑l - ↑m + 1) * (√(↑l + (↑m + -1) + 1) * sf (↑l + (m + -1))) / (√(↑l - ↑m + 1) * sf (↑l - m)) -/ ring_nf
def hz (a b J : ℕ) (x y : ℤ) : ℝ := if tri a b J = 1 ∧ x + y = J then sn x * ρ a x * ρ b y else 0
theorem hz_out {a b J : ℕ} {x y : ℤ} (h : (a < x ∨ x < -a) ∨ (b < y ∨ y < -b) ∨ x + y ≠ J) : hz a b J x y = 0 := by
  rcases h with h | h | h; simp [hz, ρ_out h]; simp [hz, ρ_out h]; /-> h : x + y ≠ ↑J -/ simp [hz, h]
theorem hz_rel (a b J x y) : ss (-1) a x * hz a b J (x + -1) y + ss (-1) b y * hz a b J x (y + -1) = 0 := by
  by_cases t : tri a b J = 1; swap; /-> t : ¬tri a b J = 1 -/ simp [hz, t]
  --> t : tri a b J = 1
  have := tri_iff.1 t
  --> this : J ≤ a + b ∧ a ≤ b + J ∧ b ≤ a + J
  by_cases e : x + y = J + 1; swap; rw [hz_out (by omega), hz_out (by omega)]; /-> e : ¬x + y = ↑J + 1  ⊢ ss (-1) a x * 0 + ss (-1) b y * 0 = 0 -/ simp
  --> e : x + y = ↑J + 1
  by_cases u : x = -a; rw [hz_out (by omega), (ss_eq_zero (l := b)).2 (by omega)]; /-> u : x = -↑a  ⊢ ss (-1) a x * 0 + 0 * hz a b J x (y + -1) = 0 -/ simp
  --> u : ¬x = -↑a
  by_cases v : y = -b; rw [hz_out (x := x) (by omega), (ss_eq_zero (l := a)).2 (by omega)]; /-> v : y = -↑b  ⊢ 0 * hz a b J (x + -1) y + ss (-1) b y * 0 = 0 -/ simp
  --> v : ¬y = -↑b
  rw [hz, hz, if_pos ⟨t, by omega⟩, if_pos ⟨t, by omega⟩, ← ρ_rec u, ← ρ_rec v, ← sub_eq_add_neg x, sn_pred]; /-> ⊢ ss (-1) a x * (-sn x * ρ a (x - 1) * (ss (-1) b y * ρ b (y + -1))) + ss (-1) b y * (sn x * (ss (-1) a x * ρ a (x - 1)) * ρ b (y + -1)) = 0 -/ ring
theorem hz_swap (a b J x y) : hz b a J y x = (-1) ^ J * hz a b J x y := by
  simp only [hz, tri_iff]; split_ifs with h <;> try omega
  --> h : (J ≤ b + a ∧ b ≤ a + J ∧ a ≤ b + J) ∧ y + x = ↑J
  --> h✝ : (J ≤ a + b ∧ a ≤ b + J ∧ b ≤ a + J) ∧ x + y = ↑J
  --> ⊢ sn y * ρ b y * ρ a x = (-1) ^ J * (sn x * ρ a x * ρ b y)
  · rw [show y = J + -x by omega, sn_add, sn_neg, show sn J = (-1) ^ J by simp [sn]]; /-> ⊢ (-1) ^ J * sn x * ρ b (↑J + -x) * ρ a x = (-1) ^ J * (sn x * ρ a x * ρ b (↑J + -x)) -/ ring
  --> h : ¬((J ≤ b + a ∧ b ≤ a + J ∧ a ≤ b + J) ∧ y + x = ↑J)
  --> h✝ : ¬((J ≤ a + b ∧ a ≤ b + J ∧ b ≤ a + J) ∧ x + y = ↑J)  ⊢ 0 = (-1) ^ J * 0
  · simp
theorem hw_zero {a b : ℕ} {J : ℤ} {v : ℤ → ℤ → ℝ} (o : ∀ x y : ℤ, (a < x ∨ x < -a) ∨ (b < y ∨ y < -b) ∨ x + y ≠ J → v x y = 0)
    (r : ∀ x y, ss (-1) a x * v (x + -1) y + ss (-1) b y * v x (y + -1) = 0) (t : v a (J - a) = 0) (x y) : v x y = 0 := by
  suffices ∀ (k : ℕ) (x y : ℤ), a - k ≤ x → v x y = 0 from this (a - x).toNat x y (by omega)
  intro k
  --> k : ℕ  ⊢ ∀ (x y : ℤ), ↑a - ↑k ≤ x → v x y = 0
  induction k with
  --> ⊢ ∀ (x y : ℤ), ↑a - ↑0 ≤ x → v x y = 0
  | zero => intro x y h; by_cases e : x = a ∧ y = J - a; rwa [e.1, e.2]; /-> h : ↑a - ↑0 ≤ x;  e : ¬(x = ↑a ∧ y = J - ↑a) -/ exact o _ _ (by omega)
  | succ k ih =>
    --> ih : ∀ (x y : ℤ), ↑a - ↑k ≤ x → v x y = 0  ⊢ ∀ (x y : ℤ), ↑a - ↑(k + 1) ≤ x → v x y = 0
    intro x y h
    --> h : ↑a - ↑(k + 1) ≤ x
    by_cases q : a - k ≤ x; exact ih x y q
    --> q : ¬↑a - ↑k ≤ x
    by_cases e : x < -a; /-> e : x < -↑a -/ exact o _ _ (by omega)
    --> e : ¬x < -↑a
    have := r (x + 1) y
    --> this : ss (-1) a (x + 1) * v (x + 1 + -1) y + ss (-1) b y * v (x + 1) (y + -1) = 0
    rw [ih (x + 1) _ (by omega)] at this; simp [ss_eq_zero] at this; /-> this : (↑a + x ≤ -1 ∨ ↑a + (-1 + -x) < 0) ∨ v x y = 0 -/ exact this.resolve_left (by omega)
theorem hw_unique {a b : ℕ} {J : ℤ} {v : ℤ → ℤ → ℝ} (o : ∀ x y : ℤ, (a < x ∨ x < -a) ∨ (b < y ∨ y < -b) ∨ x + y ≠ J → v x y = 0)
    (r : ∀ x y, ss (-1) a x * v (x + -1) y + ss (-1) b y * v x (y + -1) = 0) : ∃ c, ∀ x y, v x y = c * hz a b J.toNat x y := by
  by_cases h : a + b < J ∨ J + b < a; /-> h : ↑a + ↑b < J ∨ J + ↑b < ↑a -/ exact ⟨0, by simpa using hw_zero o r (o _ _ (by omega))⟩
  --> h : ¬(↑a + ↑b < J ∨ J + ↑b < ↑a)
  by_cases g : J + a < b
  --> g : J + ↑a < ↑b
  · exact ⟨0, fun x y => by simpa using hw_zero (a := b) (b := a) (J := J) (v := fun x y => v y x) (fun x y h => o _ _ (by omega)) (fun x y => by linarith [r y x]) (o _ _ (by omega)) y x⟩
  --> g : ¬J + ↑a < ↑b
  lift J to ℕ using by omega
  --> J : ℕ;  o : ∀ (x y : ℤ), (↑a < x ∨ x < -↑a) ∨ (↑b < y ∨ y < -↑b) ∨ x + y ≠ ↑J → v x y = 0
  --> h : ¬(↑a + ↑b < ↑J ∨ ↑J + ↑b < ↑a);  g : ¬↑J + ↑a < ↑b
  --> ⊢ ∃ c, ∀ (x y : ℤ), v x y = c * hz a b (↑J).toNat x y
  have n : hz a b J a (J - a) ≠ 0 := by
    rw [hz, if_pos ⟨tri_iff.2 (by omega), by ring⟩]; /-> ⊢ sn ↑a * ρ a ↑a * ρ b (↑J - ↑a) ≠ 0 -/ exact mul_ne_zero (mul_ne_zero (by simp [sn]) (ρ_pos (by omega)).ne') (ρ_pos (by omega)).ne'
  obtain ⟨c, e⟩ : ∃ c, v a (J - a) = c * hz a b J a (J - a) := ⟨_, (div_mul_cancel₀ _ n).symm⟩
  exact ⟨c, fun x y => sub_eq_zero.1 (hw_zero (a := a) (b := b) (J := J) (v := fun x y => v x y - c * hz a b J x y) (fun x y h => by simp [o x y h, hz_out h])
    (fun x y => by linear_combination r x y - c * hz_rel a b J x y) (sub_eq_zero.2 e) x y)⟩
theorem hz_eq {a u : ℕ} (h : u ≤ 2 * a) (b J : ℕ) : hz a b J (u - a) (J - (u - a)) = hw a b J u := by
  by_cases t : tri a b J = 1; swap; simp [hz, hw, t]
  --> t : tri a b J = 1
  have := tri_iff.1 t
  --> this : J ≤ a + b ∧ a ≤ b + J ∧ b ≤ a + J
  by_cases e : J + a ≤ u + b; swap; rw [hz_out (by omega)]; /-> e : ¬J + a ≤ u + b  ⊢ 0 = hw a b J u -/ simp [hw, e]
  --> e : J + a ≤ u + b
  have r {l k : ℕ} {m : ℤ} (h : k ≤ 2 * l) (e : m = k - l) : ρ l m = rho l k := by
    rw [ρ, rho, sf_nat k (by omega), sf_nat (2 * l - k) (by omega), Real.sqrt_div (by positivity)]
  rw [hz, hw, if_pos ⟨t, by ring⟩, if_pos ⟨t, e⟩, r h rfl, r (k := J + a + b - u) (by omega) (by omega), sub_eq_add_neg, sn_add, sn_neg]; /-> ⊢ sn ↑u * sn ↑a * rho a u * rho b (J + a + b - u) = (-1) ^ (u + a) * rho a u * rho b (J + a + b - u) -/ simp [sn, pow_add]

abbrev At (a n b m : ℕ) (x : Pr) : Prop := (a = x.1.l ∧ n = x.1.n) ∧ b = x.2.l ∧ m = x.2.n
def hvec (J a n b m : ℕ) (x : Pr) : ℝ := if At a n b m x then hz x.1.l x.2.l J x.1.m x.2.m else 0
theorem sum_hvec {d a n b m} (hd : KK ≤ d) (ha : n < npl a) (hb : m < npl b) (J) (G : Pr → ℝ) :
    ∑ x ∈ T2 d, hvec J a n b m x * G x = ∑ u ∈ range (2 * a + 1), hw a b J u * G (⟨a, n, u - a⟩, ⟨b, m, J - (u - a)⟩) := by
  replace ha := npl_lt ha; replace hb := npl_lt hb
  --> ha : a < LL ∧ a + 2 * n < KK;  hb : b < LL ∧ b + 2 * m < KK
  rw [eq_comm, sum_congr rfl fun u hu => by rw [← hz_eq (by simp at hu; /-> u : ℕ;  hu : u ≤ 2 * a  ⊢ u ≤ 2 * a -/ omega)]]
  --> ⊢ ∑ u ∈ range (2 * a + 1), hz a b J (↑u - ↑a) (↑J - (↑u - ↑a)) * … = ∑ x ∈ T2 d, hvec J a n b m x * G x
  refine sum_bij_ne_zero (fun u _ _ => (⟨a, n, u - a⟩, ⟨b, m, J - (u - a)⟩)) (fun u hu h => ?_) (by simp) ?_ (by simp [hvec, At])
  --> u : ℕ;  hu : u ∈ range (2 * a + 1)
  --> h : hz a b J (↑u - ↑a) (↑J - (↑u - ↑a)) * G ({ l := a, n := n, m := ↑u - ↑a }, { l := b, n := m, m := ↑J - (↑u - ↑a) }) ≠ 0
  --> ⊢ ({ l := a, n := n, m := ↑u - ↑a }, { l := b, n := m, m := ↑J - (↑u - ↑a) }) ∈ T2 d
  · have := mt hz_out (left_ne_zero_of_mul h); simp only [mem_T2, mem_Sd]; /-> this : ¬((↑a < ↑u - ↑a ∨ ↑u - ↑a < -↑a) ∨ (↑b < ↑J - (↑u - ↑a) ∨ ↑J - (↑u - ↑a) < -↑b) ∨ ↑u - ↑a + (↑J - (↑u - ↑a)) ≠ ↑J)  ⊢ (a + 2 * n < d ∧ -↑a ≤ ↑u - ↑a ∧ ↑u - ↑a ≤ ↑a) ∧ b + 2 * m < d ∧ -↑b ≤ ↑J - (↑u - ↑a) ∧ ↑J - (↑u - ↑a) ≤ ↑b -/ omega
  --> ⊢ ∀ b_1 ∈ T2 d, hvec J a n b m b_1 * G b_1 ≠ 0 → ∃ a_3, ∃ (_ : a_3 ∈ range (2 * a + 1)) (_ : hz a b J (↑a_3 - ↑a) (↑J - (↑a_3 - ↑a)) * G ({ l := a, n := n, m := ↑a_3 - ↑a }, { l := b, n := m, m := ↑J - (↑a_3 - ↑a) }) ≠ 0), ({ l := a, n := n, m := ↑a_3 - ↑a }, { l := b, n := m, m := ↑J - (↑a_3 - ↑a) }) = b_1
  · rintro ⟨⟨a', n', x⟩, b', m', y⟩ _ h
    --> a' n' : ℕ;  x : ℤ;  b' m' : ℕ;  y : ℤ
    --> a✝ : ({ l := a', n := n', m := x }, { l := b', n := m', m := y }) ∈ T2 d
    --> h : hvec J a n b m ({ l := a', n := n', m := x }, { l := b', n := m', m := y }) * G ({ l := a', n := n', m := x }, { l := b', n := m', m := y }) ≠ 0
    --> ⊢ ∃ a_1, ∃ (_ : a_1 ∈ range (2 * a + 1)) (_ : hz a b J (↑a_1 - ↑a) (↑J - (↑a_1 - ↑a)) * G ({ l := a, n := n, m := ↑a_1 - ↑a }, { l := b, n := m, m := ↑J - (↑a_1 - ↑a) }) ≠ 0), ({ l := a, n := n, m := ↑a_1 - ↑a }, { l := b, n := m, m := ↑J - (↑a_1 - ↑a) }) = ({ l := a', n := n', m := x }, { l := b', n := m', m := y })
    obtain ⟨⟨⟨rfl, rfl⟩, rfl, rfl⟩, z⟩ := ite_ne_right_iff.1 (left_ne_zero_of_mul h)
    --> a✝ : ({ l := a, n := n, m := x }, { l := b, n := m, m := y }) ∈ T2 d
    --> h : hvec J a n b m ({ l := a, n := n, m := x }, { l := b, n := m, m := y }) * G ({ l := a, n := n, m := x }, { l := b, n := m, m := y }) ≠ 0
    --> z : hz ({ l := a, n := n, m := x }, { l := b, n := m, m := y }).1.l ({ l := a, n := n, m := x }, { l := b, n := m, m := y }).2.l J ({ l := a, n := n, m := x }, { l := b, n := m, m := y }).1.m ({ l := a, n := n, m := x }, { l := b, n := m, m := y }).2.m ≠ 0
    --> ⊢ ∃ a_1, ∃ (_ : a_1 ∈ range (2 * a + 1)) (_ : …), … = ({ l := a, n := n, m := x }, { l := b, n := m, m := y })
    have := mt hz_out z; dsimp only at this
    --> this : ¬((↑a < x ∨ x < -↑a) ∨ (↑b < y ∨ y < -↑b) ∨ x + y ≠ ↑J)
    obtain ⟨u, rfl, rfl⟩ : ∃ u : ℕ, x = u - a ∧ y = J - (u - a) := ⟨(x + a).toNat, by omega⟩
    --> ⊢ ∃ a_1, ∃ (_ : a_1 ∈ range (2 * a + 1)) (_ : …), … = ({ l := a, n := n, m := ↑u - ↑a }, { l := b, n := m, m := ↑J - (↑u - ↑a) })
    exact ⟨u, by simp; omega, by simpa [hvec, At] using h, rfl⟩
theorem Bf_hvec {D a na d nd b nb c nc} (hD : KK ≤ D) (ha : na < npl a) (hd : nd < npl d) (hb : nb < npl b) (hc : nc < npl c) (J K) :
    Bf (T2 D) K (hvec J a na d nd) (hvec J b nb c nc) = ∑ u ∈ range (2 * a + 1), ∑ v ∈ range (2 * b + 1),
      hw a d J u * hw b c J v * K (⟨a, na, u - a⟩, ⟨d, nd, J - (u - a)⟩) (⟨b, nb, v - b⟩, ⟨c, nc, J - (v - b)⟩) := by
  rw [Bf_ap, sum_hvec hD ha hd]; simp only [mul_comm (K _ _), sum_hvec hD hb hc]; /-> ⊢ ∑ x ∈ range (2 * a + 1), hw a d J x * ∑ u ∈ range (2 * b + 1), hw b c J u * K ({ l := a, n := na, m := ↑x - ↑a }, { l := d, n := nd, m := ↑J - (↑x - ↑a) }) ({ l := b, n := nb, m := ↑u - ↑b }, { l := c, n := nc, m := ↑J - (↑u - ↑b) }) = … -/ simp only [mul_sum, mul_assoc]
theorem red_Ker {D a na d nd b nb c nc} (hD : KK ≤ D) (ha : na < npl a) (hd : nd < npl d) (hb : nb < npl b) (hc : nc < npl c) (J) {K : Pr → Pr → ℝ} (X)
    (e : ∀ x y u v, K (⟨a, na, x⟩, ⟨d, nd, y⟩) (⟨b, nb, u⟩, ⟨c, nc, v⟩) = Ker Ci Ci X ⟨a, na, x⟩ ⟨d, nd, y⟩ ⟨b, nb, u⟩ ⟨c, nc, v⟩) :
    Bf (T2 D) K (hvec J a na d nd) (hvec J b nb c nc) = ∑ L ∈ range (a + b + 1), X L a na b nb c nc d nd * RR a b c d J L := by
  rw [Bf_hvec hD ha hd hb hc]
  --> ⊢ ∑ u ∈ range (2 * a + 1), ∑ v ∈ range (2 * b + 1), hw a d J u * hw b c J v * K ({ l := a, n := na, m := ↑u - ↑a }, { l := d, n := nd, m := ↑J - (↑u - ↑a) }) ({ l := b, n := nb, m := ↑v - ↑b }, { l := c, n := nc, m := ↑J - (↑v - ↑b) }) = …
  by_cases t : tri a d J = 1; swap; /-> t : ¬tri a d J = 1 -/ simp [hw, RR, t]
  --> t : tri a d J = 1
  by_cases t' : tri b c J = 1; swap; /-> t' : ¬tri b c J = 1 -/ simp [hw, RR, t']
  --> t' : tri b c J = 1
  rw [eq_comm, sum_congr rfl fun L h => by rw [RR, if_pos ⟨t, t', by simp at h; /-> L : ℕ;  h : L ≤ a + b  ⊢ L ≤ a + b -/ omega⟩]]
  --> ⊢ (∑ L ∈ range (a + b + 1), X L a na b nb c nc d nd * ∑ u ∈ range (2 * a + 1), ∑ v ∈ range (2 * b + 1), if J + a ≤ u + d ∧ J + b ≤ v + c then hw a d J u * hw b c J v * (CC a b u v L * CC c d (J + b + c - v) (J + a + d - u) L) else 0) = …
  simp only [mul_sum, sum_comm (s := range (a + b + 1))]
  --> ⊢ (∑ x ∈ range (2 * a + 1), ∑ y ∈ range (2 * b + 1), ∑ x_1 ∈ range (a + b + 1), X x_1 a na b nb c nc d nd * if J + a ≤ x + d ∧ J + b ≤ y + c then hw a d J x * hw b c J y * (CC a b x y x_1 * CC c d (J + b + c - y) (J + a + d - x) x_1) else 0) = …
  refine sum_congr rfl fun u hu => sum_congr rfl fun v hv => ?_
  --> u : ℕ;  hu : u ∈ range (2 * a + 1);  v : ℕ;  hv : v ∈ range (2 * b + 1)
  --> ⊢ (∑ x ∈ range (a + b + 1), X x a na b nb c nc d nd * if J + a ≤ u + d ∧ J + b ≤ v + c then hw a d J u * hw b c J v * (CC a b u v x * CC c d (J + b + c - v) (J + a + d - u) x) else 0) = …
  by_cases p : J + a ≤ u + d; swap; /-> p : ¬J + a ≤ u + d -/ simp [hw, p]
  --> p : J + a ≤ u + d
  by_cases q : J + b ≤ v + c; swap; /-> q : ¬J + b ≤ v + c -/ simp [hw, q]
  --> q : J + b ≤ v + c
  rw [tri_iff] at t t'; rw [mem_range] at hu hv
  --> t : J ≤ a + d ∧ a ≤ d + J ∧ d ≤ a + J;  t' : J ≤ b + c ∧ b ≤ c + J ∧ c ≤ b + J;  hu : u < 2 * a + 1
  --> hv : v < 2 * b + 1
  rw [e, Ker]; dsimp only; rw [if_pos (by ring), mul_sum]; refine sum_congr rfl fun L _ => ?_
  --> L : ℕ;  x✝ : L ∈ range (a + b + 1)
  --> ⊢ (X L a na b nb c nc d nd * if J + a ≤ u + d ∧ J + b ≤ v + c then hw a d J u * hw b c J v * (CC a b u v L * CC c d (J + b + c - v) (J + a + d - u) L) else 0) = hw a d J u * hw b c J v * (X L a na b nb c nc d nd * (Ci a b L (↑u - ↑a) (↑v - ↑b) * Ci c d L (↑J - (↑v - ↑b)) (↑J - (↑u - ↑a))))
  rw [if_pos ⟨p, q⟩, show (J - (v - b) : ℤ) = (J + b + c - v : ℕ) - c by omega, show (J - (u - a) : ℤ) = (J + a + d - u : ℕ) - d by omega,
    Ci_eq (npl_lt ha).1.le (npl_lt hb).1.le, Ci_eq (npl_lt hc).1.le (npl_lt hd).1.le]; /-> ⊢ X L a na b nb c nc d nd * (hw a d J u * hw b c J v * …) = hw a d J u * hw b c J v * (X L a na b nb c nc d nd * (CC a b u v L * CC c d (J + b + c - v) (J + a + d - u) L)) -/ ring
theorem red_KL {D a na d nd b nb c nc} (hD : KK ≤ D) (ha : na < npl a) (hd : nd < npl d) (hb : nb < npl b) (hc : nc < npl c) (J M) :
    Bf (T2 D) (KL M) (hvec J a na d nd) (hvec J b nb c nc) = if a = b ∧ d = c ∧ nd = nc then M d nd a na nb * hn a d J else 0 := by
  rw [Bf_hvec hD ha hd hb hc]; split_ifs with h
  --> h : a = b ∧ d = c ∧ nd = nc
  --> ⊢ ∑ u ∈ range (2 * a + 1), ∑ v ∈ range (2 * b + 1), hw a d J u * hw b c J v * KL M ({ l := a, n := na, m := ↑u - ↑a }, { l := d, n := nd, m := ↑J - (↑u - ↑a) }) ({ l := b, n := nb, m := ↑v - ↑b }, { l := c, n := nc, m := ↑J - (↑v - ↑b) }) = M d nd a na nb * hn a d J
  · obtain ⟨rfl, rfl, rfl⟩ := h
    --> hb : nb < npl a;  hc : nd < npl d
    --> ⊢ ∑ u ∈ range (2 * a + 1), ∑ v ∈ range (2 * a + 1), hw a d J u * hw a d J v * KL M … ({ l := a, n := nb, m := ↑v - ↑a }, { l := d, n := nd, m := ↑J - (↑v - ↑a) }) = M d nd a na nb * hn a d J
    rw [hn, mul_sum]; refine sum_congr rfl fun u hu => ?_
    --> u : ℕ;  hu : u ∈ range (2 * a + 1)  ⊢ … = M d nd a na nb * hw a d J u ^ 2
    rw [sum_eq_single_of_mem u hu fun v _ h => by simp [KL, h.symm]]; simp [KL, dg]; /-> ⊢ hw a d J u * hw a d J u * M d nd a na nb = M d nd a na nb * hw a d J u ^ 2 -/ ring
  --> h : ¬(a = b ∧ d = c ∧ nd = nc)
  --> ⊢ ∑ u ∈ range (2 * a + 1), ∑ v ∈ range (2 * b + 1), hw a d J u * hw b c J v * KL M ({ l := a, n := na, m := ↑u - ↑a }, { l := d, n := nd, m := ↑J - (↑u - ↑a) }) ({ l := b, n := nb, m := ↑v - ↑b }, { l := c, n := nc, m := ↑J - (↑v - ↑b) }) = 0
  · exact sum_eq_zero fun u _ => sum_eq_zero fun v _ => mul_eq_zero_of_right _ (by simp only [KL, dg, Mode.ext_iff]; /-> u : ℕ;  x✝¹ : u ∈ range (2 * a + 1);  v : ℕ;  x✝ : v ∈ range (2 * b + 1)  ⊢ (if d = c ∧ nd = nc ∧ ↑J - (↑u - ↑a) = ↑J - (↑v - ↑b) then if a = b ∧ ↑u - ↑a = ↑v - ↑b then M d nd a na nb else 0 else 0) = 0 -/ split_ifs <;> first | rfl | omega)
end BEC
end

/-! ## The remainders of a certificate are nonnegative -/
noncomputable section
namespace BEC
open Finset Numerics

/-- What the proof uses of the repulsion, a multiplication operator between 0 and 1. -/
structure WP (T : Finset Pr) (w w2 : Pr → Pr → ℝ) : Prop where
  sy : ∀ f g, Bf T w f g = Bf T w g f
  pos : ∀ f, 0 ≤ Bf T w f f
  le : ∀ f, Bf T w f f ≤ ∑ x ∈ T, f x ^ 2
  sq : ∀ f, ∑ x ∈ T, (∑ y ∈ T, w x y * f y) ^ 2 ≤ Bf T w2 f f
abbrev wk (p : ℕ) := K2' (ww p)
abbrev InP (i : Mode) : Prop := i.n < npl i.l
abbrev PP (x : Pr) : Prop := InP x.1 ∧ InP x.2
def inn (f : Pr → ℝ) (x : Pr) : ℝ := if PP x then f x else 0
def out (f : Pr → ℝ) (x : Pr) : ℝ := if PP x then 0 else f x
theorem inn_out (f : Pr → ℝ) : f = fun x => inn f x + out f x := by ext x; unfold inn out; /-> x : Pr  ⊢ f x = (if PP x then f x else 0) + if PP x then 0 else f x -/ split_ifs <;> simp
def QN (T : Finset Pr) (w : Pr → Pr → ℝ) (f : Pr → ℝ) : ℝ := ∑ x ∈ T, out (fun x => ∑ y ∈ T, w x y * f y) x ^ 2
theorem cross (T w f g) (a : ℝ) : 0 ≤ QN T w g + 2 * a * Bf T w (out f) g + a ^ 2 * ∑ x ∈ T, out f x ^ 2 := by
  rw [QN, Bf_ap, mul_sum, mul_sum, ← sum_add_distrib, ← sum_add_distrib]
  --> ⊢ 0 ≤ ∑ x ∈ T, (out (fun x => ∑ y ∈ T, w x y * g y) x ^ 2 + 2 * a * (out f x * ∑ y ∈ T, w x y * g y) + a ^ 2 * out f x ^ 2)
  refine sum_nonneg fun x _ => ?_
  --> x : Pr;  x✝ : x ∈ T
  --> ⊢ 0 ≤ out (fun x => ∑ y ∈ T, w x y * g y) x ^ 2 + 2 * a * (out f x * ∑ y ∈ T, w x y * g y) + a ^ 2 * out f x ^ 2
  unfold out; split_ifs; simp; /-> h✝ : ¬PP x  ⊢ 0 ≤ (fun x => ∑ y ∈ T, w x y * g y) x ^ 2 + 2 * a * (f x * ∑ y ∈ T, w x y * g y) + a ^ 2 * f x ^ 2 -/ linarith [sq_nonneg (a * f x + ∑ y ∈ T, w x y * g y)]
theorem WP.lower {T w w2} (h : WP T w w2) {θ : ℝ} (t : 0 < θ) (f g) : 2 * Bf T w g (inn f) - Bf T w g g - θ⁻¹ * QN T w g - θ * ∑ x ∈ T, out f x ^ 2 ≤ Bf T w f f := by
  have a := h.pos fun x => f x + (-1) * g x
  --> a : 0 ≤ Bf T w (fun x => f x + -1 * g x) fun x => f x + -1 * g x
  simp only [Bf_addl, Bf_addr, Bf_mull, Bf_mulr, h.sy f g] at a
  --> a : 0 ≤ Bf T w f f + -1 * Bf T w g f + -1 * (Bf T w g f + -1 * Bf T w g g)
  have b := congrArg (Bf T w g) (inn_out f); rw [Bf_addr, h.sy g (out f)] at b
  --> b : Bf T w g f = Bf T w g (inn f) + Bf T w (out f) g
  have c : 0 ≤ θ⁻¹ * QN T w g + 2 * Bf T w (out f) g + θ * ∑ x ∈ T, out f x ^ 2 := (div_nonneg (cross T w f g θ) t.le).trans_eq (by field_simp)
  linarith
theorem WP.upper {T w w2} (h : WP T w w2) (f) : Bf T w f f ≤ Bf T w (inn f) (inn f) + QN T w (inn f) + 2 * ∑ x ∈ T, out f x ^ 2 := by
  have b := congrArg (fun f => Bf T w f f) (inn_out f); simp only [Bf_addl, Bf_addr, h.sy (inn f) (out f)] at b
  --> b : Bf T w f f = Bf T w (inn f) (inn f) + Bf T w (out f) (inn f) + (Bf T w (out f) (inn f) + Bf T w (out f) (out f))
  linarith [cross T w f (inn f) (-1), h.le (out f)]

def Uv (J r : ℕ) (x : Pr) : ℝ := hvec J (pa J r) (pn J r) (pb J r) (pm J r) x + (-1) ^ J * hvec J (pb J r) (pm J r) (pa J r) (pn J r) x
def vec (J : ℕ) (z : ℕ → ℝ) (x : Pr) : ℝ := ∑ r ∈ range (PN J), z r * Uv J r x
theorem Bf_vec (F : Facts) {J} (hJ : J < 2 * LL) {T K} (R : ℕ → ℕ → ℕ → ℕ → ℕ → ℕ → ℕ → ℕ → ℝ)
    (h : ∀ {a na d nd b nb c nc}, na < npl a → nd < npl d → nb < npl b → nc < npl c → Bf T K (hvec J a na d nd) (hvec J b nb c nc) = R a na d nd b nb c nc) (z w) :
    Bf T K (vec J z) (vec J w) = Bf (range (PN J)) (fun i j => R (pa J i) (pn J i) (pb J i) (pm J i) (pa J j) (pn J j) (pb J j) (pm J j)
      + R (pb J i) (pm J i) (pa J i) (pn J i) (pb J j) (pm J j) (pa J j) (pn J j) + (-1) ^ J * (R (pa J i) (pn J i) (pb J i) (pm J i) (pb J j) (pm J j) (pa J j) (pn J j)
      + R (pb J i) (pm J i) (pa J i) (pn J i) (pa J j) (pn J j) (pb J j) (pm J j))) z w := by
  refine (Bf_sum ..).trans (Bf_congr _ _ fun i hi j hj => ?_)
  --> i : ℕ;  hi : i ∈ range (PN J);  j : ℕ;  hj : j ∈ range (PN J)  ⊢ Bf T K (Uv J i) (Uv J j) = …
  obtain ⟨a, b⟩ := fPin F J hJ i (mem_range.1 hi); obtain ⟨c, d⟩ := fPin F J hJ j (mem_range.1 hj)
  --> a : pn J i < npl (pa J i);  b : pm J i < npl (pb J i);  c : pn J j < npl (pa J j)
  --> d : pm J j < npl (pb J j)
  unfold Uv; simp only [Bf_addl, Bf_addr, Bf_mull, Bf_mulr, h, a, b, c, d]
  rcases neg_one_pow_eq_or ℝ J with e | e <;> rw [e] <;> ring
theorem Bf_w (F : Facts) {J d} (hJ : J < 2 * LL) (hd : KK ≤ d) (p z w) : Bf (T2 d) (wk (p + 1)) (vec J z) (vec J w) = Bf (range (PN J)) (Wr p J) z w :=
  (Bf_vec (K := wk (p + 1)) F hJ (Wo (p + 1) J) (fun a b c e => red_Ker hd a b c e J (rad (p + 1)) fun _ _ _ _ => ww_eq F _ a b c e) z w).trans
    (Bf_congr _ _ fun i hi j hj => by rw [Wr, if_pos ⟨mem_range.1 hi, mem_range.1 hj⟩])
theorem fold (F : Facts) {J} (hJ : J < 2 * LL) (x : Pr) (v : ℝ) : ∑ r ∈ range (PN J), (pw J r / 2 : ℝ) *
    ((if At (pa J r) (pn J r) (pb J r) (pm J r) x then v else 0) + if At (pb J r) (pm J r) (pa J r) (pn J r) x then v else 0) =
    if PP x ∧ tri x.1.l x.2.l J = 1 ∧ ¬(x.1.l = x.2.l ∧ x.1.n = x.2.n ∧ J % 2 = 1) then v else 0 := by
  by_cases p : PP x
  --> p : PP x
  · have := congrArg (fun n : ℕ => n * (v / 2)) (fFold F J hJ _ (npl_lt p.1).1 _ p.1 _ (npl_lt p.2).1 _ p.2)
    --> this : ↑(∑ i ∈ range (PN J), ((if (pa J i = x.1.l ∧ pn J i = x.1.n) ∧ pb J i = x.2.l ∧ pm J i = x.2.n then pw J i else 0) + if (pb J i = x.1.l ∧ pm J i = x.1.n) ∧ pa J i = x.2.l ∧ pn J i = x.2.n then pw J i else 0)) * (v / 2) = ↑(if tri x.1.l x.2.l J = 1 ∧ ¬(x.1.l = x.2.l ∧ x.1.n = x.2.n ∧ J % 2 = 1) then 2 else 0) * (v / 2)
    simp only [Nat.cast_sum, sum_mul] at this
    --> this : ∑ i ∈ range (PN J), ↑… * (v / 2) = …
    refine Eq.trans (sum_congr rfl fun r _ => ?_) (this.trans ?_)
    --> r : ℕ;  x✝ : r ∈ range (PN J)
    --> ⊢ … = ↑((if (pa J r = x.1.l ∧ pn J r = x.1.n) ∧ pb J r = x.2.l ∧ pm J r = x.2.n then pw J r else 0) + if (pb J r = x.1.l ∧ pm J r = x.1.n) ∧ pa J r = x.2.l ∧ pn J r = x.2.n then pw J r else 0) * (v / 2)
    · simp only [At]; /-> ⊢ ↑(pw J r) / 2 * ((if … then v else 0) + if … then v else 0) = ↑((if (pa J r = x.1.l ∧ pn J r = x.1.n) ∧ pb J r = x.2.l ∧ pm J r = x.2.n then pw J r else 0) + if (pb J r = x.1.l ∧ pm J r = x.1.n) ∧ pa J r = x.2.l ∧ pn J r = x.2.n then pw J r else 0) * (v / 2) -/ split_ifs <;> push_cast <;> ring
    --> ⊢ ↑(if … then 2 else 0) * (v / 2) = if PP x ∧ tri x.1.l x.2.l J = 1 ∧ ¬(x.1.l = x.2.l ∧ x.1.n = x.2.n ∧ J % 2 = 1) then v else 0
    · rw [if_congr (and_iff_right p) rfl rfl]; /-> ⊢ … = if … then v else 0 -/ split_ifs <;> push_cast <;> ring
  --> p : ¬PP x
  · rw [if_neg (p ·.1)]; refine sum_eq_zero fun r hr => ?_
    --> r : ℕ;  hr : r ∈ range (PN J)
    --> ⊢ ↑(pw J r) / 2 * ((if At (pa J r) (pn J r) (pb J r) (pm J r) x then v else 0) + if At (pb J r) (pm J r) (pa J r) (pn J r) x then v else 0) = 0
    have := fPin F J hJ r (mem_range.1 hr)
    --> this : pn J r < npl (pa J r) ∧ pm J r < npl (pb J r)
    rw [if_neg (by clear * - this p; grind), if_neg (by clear * - this p; grind)]; /-> ⊢ ↑(pw J r) / 2 * (0 + 0) = 0 -/ simp
theorem QN_le (F : Facts) {J d} (hJ : J < 2 * LL) (hd : KK ≤ d) (W : WP (T2 d) (wk 1) (wk 2)) (z) : QN (T2 d) (wk 1) (vec J z) ≤ Bf (range (PN J)) (Qn J) z z := by
  have s := W.sq (vec J z); rw [Bf_w F hJ hd 1] at s
  --> s : ∑ x ∈ T2 d, (∑ y ∈ T2 d, wk 1 x y * vec J z y) ^ 2 ≤ Bf (range (PN J)) (Wr 1 J) z z
  have u (r) (hr : r ∈ range (PN J)) : Bf (T2 d) (wk 1) (Uv J r) (vec J z) = ∑ j ∈ range (PN J), Wr 0 J r j * z j := by
    have : Uv J r = vec J fun i => if i = r then 1 else 0 := by ext x; /-> x : Pr  ⊢ Uv J r x = vec J (fun i => if i = r then 1 else 0) x -/ simp [vec, -mem_range, hr]
    rw [this, Bf_w F hJ hd 0, Bf_ap]; /-> ⊢ ∑ x ∈ range (PN J), (if x = r then 1 else 0) * ∑ y ∈ range (PN J), Wr 0 J x y * z y = … -/ simp [-mem_range, hr]
  obtain ⟨G, hG⟩ : ∃ G : Pr → ℝ, ∀ x, ∑ y ∈ T2 d, wk 1 x y * vec J z y = G x := ⟨_, fun _ => rfl⟩
  simp only [Bf_ap (T2 d), QN, hG] at s u ⊢
  --> s : ∑ x ∈ T2 d, G x ^ 2 ≤ Bf (range (PN J)) (Wr 1 J) z z
  --> u : ∀ r ∈ range (PN J), ∑ x ∈ T2 d, Uv J r x * G x = ∑ j ∈ range (PN J), Wr 0 J r j * z j
  --> ⊢ ∑ x ∈ T2 d, out (fun x => G x) x ^ 2 ≤ Bf (range (PN J)) (Qn J) z z
  have e : Bf (range (PN J)) (Qn J) z z = Bf (range (PN J)) (Wr 1 J) z z - ∑ r ∈ range (PN J), bw J r * (∑ j ∈ range (PN J), Wr 0 J r j * z j) ^ 2 := by
    rw [Bf_congr (K := Qn J) _ _ fun i hi j hj => if_pos ⟨mem_range.1 hi, mem_range.1 hj⟩, Bf_sub]; congr 1
    --> ⊢ Bf (range (PN J)) (fun i j => ∑ r ∈ range (PN J), bw J r * Wr 0 J r i * Wr 0 J r j) z z = …
    simp only [Bf, sq, mul_sum, sum_mul]; rw [eq_comm, sum_comm]; refine sum_congr rfl fun _ _ => ?_
    --> x✝ : x✝¹ ∈ range (PN J)
    --> ⊢ ∑ x ∈ range (PN J), ∑ i ∈ range (PN J), bw J x * (Wr 0 J x i * z i * (Wr 0 J x x✝¹ * z x✝¹)) = ∑ x ∈ range (PN J), ∑ i ∈ range (PN J), z x✝¹ * (bw J i * Wr 0 J i x✝¹ * Wr 0 J i x) * z x
    rw [sum_comm]; /-> ⊢ ∑ y ∈ range (PN J), ∑ x ∈ range (PN J), bw J x * (Wr 0 J x y * z y * (Wr 0 J x x✝¹ * z x✝¹)) = … -/ exact sum_congr rfl fun _ _ => sum_congr rfl fun _ _ => by ring
  have b {a n b m} (ha : n < npl a) (hb : m < npl b) (t : ℝ) : 0 ≤ t ^ 2 * hn a b J - 2 * t * ∑ x ∈ T2 d, hvec J a n b m x * G x + ∑ x ∈ T2 d, if At a n b m x then G x ^ 2 else 0 := by
    have : hn a b J = ∑ x ∈ T2 d, hvec J a n b m x * hvec J a n b m x := by
      rw [sum_hvec hd ha hb, hn]; /-> ⊢ ∑ u ∈ range (2 * a + 1), hw a b J u ^ 2 = ∑ u ∈ range (2 * a + 1), hw a b J u * hvec J a n b m ({ l := a, n := n, m := ↑u - ↑a }, { l := b, n := m, m := ↑J - (↑u - ↑a) }) -/ exact sum_congr rfl fun u hu => by simp [hvec, At, hz_eq (Nat.le_of_lt_succ (mem_range.1 hu)), sq]
    rw [this, mul_sum, mul_sum, ← sum_sub_distrib, ← sum_add_distrib]; refine sum_nonneg fun x _ => ?_
    --> x : Pr;  x✝ : x ∈ T2 d
    --> ⊢ 0 ≤ t ^ 2 * (hvec J a n b m x * hvec J a n b m x) - 2 * t * (hvec J a n b m x * G x) + if At a n b m x then G x ^ 2 else 0
    split_ifs with h; linarith [sq_nonneg (t * hvec J a n b m x - G x)]; /-> h : ¬At a n b m x  ⊢ 0 ≤ t ^ 2 * (hvec J a n b m x * hvec J a n b m x) - 2 * t * (hvec J a n b m x * G x) + 0 -/ simp [hvec, h]
  have c (r) (hr : r ∈ range (PN J)) : bw J r * (∑ j ∈ range (PN J), Wr 0 J r j * z j) ^ 2 ≤ ∑ x ∈ T2 d, (pw J r / 2 : ℝ) *
      ((if At (pa J r) (pn J r) (pb J r) (pm J r) x then G x ^ 2 else 0) + if At (pb J r) (pm J r) (pa J r) (pn J r) x then G x ^ 2 else 0) := by
    obtain ⟨p, q⟩ := fPin F J hJ r (mem_range.1 hr)
    --> p : pn J r < npl (pa J r);  q : pm J r < npl (pb J r)
    rw [← mul_sum, bw, div_mul_eq_mul_div, mul_div_assoc, sum_add_distrib]; gcongr
    --> ⊢ … / (hn (pa J r) (pb J r) J + hn (pb J r) (pa J r) J) ≤ (∑ x ∈ T2 d, if … then G x ^ 2 else 0) + ∑ x ∈ T2 d, …
    have v := u r hr; simp only [Uv, add_mul, sum_add_distrib, mul_assoc, ← mul_sum] at v
    --> v : ∑ x ∈ T2 d, hvec J (pa J r) (pn J r) (pb J r) (pm J r) x * G x + (-1) ^ J * ∑ i ∈ T2 d, hvec J (pb J r) (pm J r) (pa J r) (pn J r) i * G i = ∑ j ∈ range (PN J), Wr 0 J r j * z j
    generalize ∑ j ∈ range (PN J), Wr 0 J r j * z j = s at v
    --> s : ℝ
    --> v : ∑ x ∈ T2 d, hvec J (pa J r) (pn J r) (pb J r) (pm J r) x * G x + (-1) ^ J * ∑ i ∈ T2 d, hvec J (pb J r) (pm J r) (pa J r) (pn J r) i * G i = s
    --> ⊢ s ^ 2 / (hn (pa J r) (pb J r) J + hn (pb J r) (pa J r) J) ≤ (∑ x ∈ T2 d, if At (pa J r) (pn J r) (pb J r) (pm J r) x then G x ^ 2 else 0) + ∑ x ∈ T2 d, if At (pb J r) (pm J r) (pa J r) (pn J r) x then G x ^ 2 else 0
    generalize eh : hn (pa J r) (pb J r) J + hn (pb J r) (pa J r) J = h
    --> h : ℝ;  eh : hn (pa J r) (pb J r) J + hn (pb J r) (pa J r) J = h  ⊢ s ^ 2 / h ≤ …
    have k : (s / h) ^ 2 * h = s ^ 2 / h := by by_cases z : h = 0; simp [z]; /-> hG : ∀ (x : Pr), ∑ y ∈ T2 d, wk 1 x y * vec J z✝ y = G x;  s✝ : ∑ x ∈ T2 d, G x ^ 2 ≤ Bf (range (PN J)) (Wr 1 J) z✝ z✝;  u : ∀ r ∈ range (PN J), ∑ x ∈ T2 d, Uv J r x * G x = ∑ j ∈ range (PN J), Wr 0 J r j * z✝ j;  e : Bf (range (PN J)) (Qn J) z✝ z✝ = Bf (range (PN J)) (Wr 1 J) z✝ z✝ - ∑ r ∈ range (PN J), bw J r * (∑ j ∈ range (PN J), Wr 0 J r j * z✝ j) ^ 2;  z : ¬h = 0 -/ field_simp
    have b1 := b p q (s / h); have b2 := b q p ((-1) ^ J * (s / h))
    --> b1 : 0 ≤ (s / h) ^ 2 * hn (pa J r) (pb J r) J - 2 * (s / h) * ∑ x ∈ T2 d, hvec J (pa J r) (pn J r) (pb J r) (pm J r) x * G x + ∑ x ∈ T2 d, if At (pa J r) (pn J r) (pb J r) (pm J r) x then G x ^ 2 else 0
    --> b2 : 0 ≤ ((-1) ^ J * (s / h)) ^ 2 * hn (pb J r) (pa J r) J - 2 * ((-1) ^ J * (s / h)) * ∑ x ∈ T2 d, hvec J (pb J r) (pm J r) (pa J r) (pn J r) x * G x + ∑ x ∈ T2 d, if At (pb J r) (pm J r) (pa J r) (pn J r) x then G x ^ 2 else 0
    have v' := congrArg (s / h * ·) v; have eh' := congrArg ((s / h) ^ 2 * ·) eh
    --> v' : s / h * (∑ x ∈ T2 d, hvec J (pa J r) (pn J r) (pb J r) (pm J r) x * G x + (-1) ^ J * ∑ i ∈ T2 d, hvec J (pb J r) (pm J r) (pa J r) (pn J r) i * G i) = s / h * s
    --> eh' : (s / h) ^ 2 * (hn (pa J r) (pb J r) J + hn (pb J r) (pa J r) J) = (s / h) ^ 2 * h
    have k' : s / h * s = s ^ 2 / h := by ring
    rcases neg_one_pow_eq_or ℝ J with e | e <;> simp only [e] at b2 v' eh' <;> linarith
  have c := sum_le_sum c; rw [sum_comm] at c; simp only [fold F hJ] at c
  --> c : ∑ i ∈ range (PN J), bw J i * (∑ j ∈ range (PN J), Wr 0 J i j * z j) ^ 2 ≤ ∑ x ∈ T2 d, if PP x ∧ tri x.1.l x.2.l J = 1 ∧ ¬(x.1.l = x.2.l ∧ x.1.n = x.2.n ∧ J % 2 = 1) then G x ^ 2 else 0
  rw [e, le_sub_iff_add_le]; refine (add_le_add le_rfl c).trans (le_trans ?_ s)
  --> ⊢ (… + ∑ x ∈ T2 d, if PP x ∧ tri x.1.l x.2.l J = 1 ∧ ¬(x.1.l = x.2.l ∧ x.1.n = x.2.n ∧ J % 2 = 1) then G x ^ 2 else 0) ≤ ∑ x ∈ T2 d, G x ^ 2
  rw [← sum_add_distrib]; refine sum_le_sum fun x _ => ?_
  --> x : Pr;  x✝ : x ∈ T2 d  ⊢ (out (fun x => G x) x ^ 2 + …) ≤ G x ^ 2
  unfold out; /-> ⊢ ((if PP x then 0 else (fun x => G x) x) ^ 2 + …) ≤ G x ^ 2 -/ split_ifs with p q <;> first | tauto | simp [sq_nonneg]

theorem hw_vec (F : Facts) {d} {J : ℤ} {f : Pr → ℝ} (sy : ∀ x, f x.swap = f x) (su : ∀ x ∉ T2 d, f x = 0) (wt : ∀ x, x.1.m + x.2.m ≠ J → f x = 0)
    (hi : ∀ x, J2 (-1) f x = 0) : ∃ J < 2 * LL, ∃ z, inn f = vec J z := by
  have (a n b m : ℕ) := hw_unique (a := a) (b := b) (J := J) (v := fun x y => f (⟨a, n, x⟩, ⟨b, m, y⟩))
    (fun x y h => by by_cases e : x + y = J; exact su _ (by simp only [mem_T2, mem_Sd]; omega); exact wt _ e) fun x y => hi (⟨a, n, x⟩, ⟨b, m, y⟩)
  --> this : ∀ (a n b m : ℕ), ∃ c, ∀ (x y : ℤ), f ({ l := a, n := n, m := x }, { l := b, n := m, m := y }) = c * hz a b J.toNat x y
  choose c hc using this
  --> c : ℕ → ℕ → ℕ → ℕ → ℝ
  --> hc : ∀ (a n b m : ℕ) (x y : ℤ), f ({ l := a, n := n, m := x }, { l := b, n := m, m := y }) = c a n b m * hz a b J.toNat x y
  generalize J.toNat = J at hc
  --> wt : ∀ (x : Pr), x.1.m + x.2.m ≠ J✝ → f x = 0;  J : ℕ
  --> hc : ∀ (a n b m : ℕ) (x y : ℤ), … = c a n b m * hz a b J x y
  clear wt su hi
  by_cases hJ : J < 2 * LL; swap
  --> hJ : ¬J < 2 * LL
  · refine ⟨0, by have := npl_lt (fBase F).2.2.2.1; omega, 0, funext fun x => ?_⟩
    --> x : Pr  ⊢ inn f x = vec 0 0 x
    simp [vec, inn]; intro a b; have := npl_lt a; have := npl_lt b
    --> a : x.1.n < npl x.1.l;  b : x.2.n < npl x.2.l;  this✝ : x.1.l < LL ∧ x.1.l + 2 * x.1.n < KK
    --> this : x.2.l < LL ∧ x.2.l + 2 * x.2.n < KK  ⊢ f x = 0
    rw [hc x.1.l x.1.n x.2.l x.2.n x.1.m x.2.m, hz, if_neg (by rw [tri_iff]; omega), mul_zero]
  --> hJ : J < 2 * LL
  refine ⟨J, hJ, fun r => pw J r / 2 * c (pa J r) (pn J r) (pb J r) (pm J r), funext fun x => ?_⟩
  --> x : Pr  ⊢ inn f x = vec J (fun r => ↑(pw J r) / 2 * c (pa J r) (pn J r) (pb J r) (pm J r)) x
  have e1 : f x = c x.1.l x.1.n x.2.l x.2.n * hz x.1.l x.2.l J x.1.m x.2.m := hc ..
  have e2 : f x = c x.2.l x.2.n x.1.l x.1.n * ((-1) ^ J * hz x.1.l x.2.l J x.1.m x.2.m) := by rw [← hz_swap, ← hc, ← sy]; /-> ⊢ f (Prod.swap x) = f ({ l := x.2.l, n := x.2.n, m := x.2.m }, { l := x.1.l, n := x.1.n, m := x.1.m }) -/ rfl
  refine Eq.trans ?_ ((fold F hJ x (f x)).symm.trans (sum_congr rfl fun r _ => ?_))
  --> ⊢ inn f x = if PP x ∧ tri x.1.l x.2.l J = 1 ∧ ¬(x.1.l = x.2.l ∧ x.1.n = x.2.n ∧ J % 2 = 1) then f x else 0
  · by_cases p : PP x; swap; /-> p : ¬PP x -/ rw [inn, if_neg p, if_neg (p ·.1)]
    --> p : PP x
    rw [inn, if_pos p, if_congr (and_iff_right p) rfl rfl]
    --> ⊢ f x = if tri x.1.l x.2.l J = 1 ∧ ¬(x.1.l = x.2.l ∧ x.1.n = x.2.n ∧ J % 2 = 1) then f x else 0
    by_cases t : tri x.1.l x.2.l J = 1; swap; /-> t : ¬tri x.1.l x.2.l J = 1 -/ simp [e1, hz, t]
    --> t : tri x.1.l x.2.l J = 1
    by_cases o : x.1.l = x.2.l ∧ x.1.n = x.2.n ∧ J % 2 = 1; swap; /-> o : ¬(x.1.l = x.2.l ∧ x.1.n = x.2.n ∧ J % 2 = 1) -/ rw [if_pos ⟨t, o⟩]
    --> o : x.1.l = x.2.l ∧ x.1.n = x.2.n ∧ J % 2 = 1
    rw [if_neg (·.2 o)]; rw [(Nat.odd_iff.2 o.2.2).neg_one_pow] at e2; rw [o.1, o.2.1] at e1 e2; /-> e1 : f x = c x.2.l x.2.n x.2.l x.2.n * hz x.2.l x.2.l J x.1.m x.2.m;  e2 : f x = c x.2.l x.2.n x.2.l x.2.n * (-1 * hz x.2.l x.2.l J x.1.m x.2.m)  ⊢ f x = 0 -/ linarith
  --> r : ℕ;  x✝ : r ∈ range (PN J)
  --> ⊢ ↑(pw J r) / 2 * ((if At (pa J r) (pn J r) (pb J r) (pm J r) x then f x else 0) + if At (pb J r) (pm J r) (pa J r) (pn J r) x then f x else 0) = … r * Uv J r x
  · rw [mul_assoc, Uv, mul_add (c ..)]; congr 2 <;> unfold hvec <;> split_ifs with h
    --> h : At (pa J r) (pn J r) (pb J r) (pm J r) x
    --> ⊢ f x = c (pa J r) (pn J r) (pb J r) (pm J r) * hz x.1.l x.2.l J x.1.m x.2.m
    · rw [h.1.1, h.1.2, h.2.1, h.2.2, e1]
    --> h : ¬At (pa J r) (pn J r) (pb J r) (pm J r) x  ⊢ 0 = c (pa J r) (pn J r) (pb J r) (pm J r) * 0
    · simp
    --> h : At (pb J r) (pm J r) (pa J r) (pn J r) x
    --> ⊢ f x = c (pa J r) (pn J r) (pb J r) (pm J r) * ((-1) ^ J * hz x.1.l x.2.l J x.1.m x.2.m)
    · rw [h.1.1, h.1.2, h.2.1, h.2.2, e2]
    --> h : ¬At (pb J r) (pm J r) (pa J r) (pn J r) x
    --> ⊢ 0 = c (pa J r) (pn J r) (pb J r) (pm J r) * ((-1) ^ J * 0)
    · simp

def cm' (i : Mode) : ℕ := cw i.l i.n
theorem cm_out {i} (h : ¬InP i) : cm' i = ch := if_neg h
def KX (z t : ℕ) := K2' (Ker Ci Ci fun L a na b nb c nc d nd => if nc < npl c ∧ nd < npl d then XT z (t + cw a na + cw c nc) L a na b nb c nc d nd else 0)
def KLam (z t : ℕ) := KL fun l n => Lam z (t + cw l n) 1 (cw l n)
theorem XT_zero {a na b nb} (h : ¬used a na b nb = 1) (z t L c nc d nd) : XT z t L a na b nb c nc d nd = 0 := by simp [XT, xx, h]
theorem used_P {a na b nb} (h : used a na b nb = 1) : na < npl a ∧ nb < npl b := by by_contra e; /-> e : ¬(na < npl a ∧ nb < npl b)  ⊢ False -/ simp [used, e] at h
theorem sum_swap (d) (G : Pr → ℝ) : ∑ x ∈ T2 d, G x.swap = ∑ x ∈ T2 d, G x := by rw [sum_T2, sum_T2, sum_comm]; /-> ⊢ ∑ y ∈ Sd d, ∑ x ∈ Sd d, G (x, y).swap = ∑ i ∈ Sd d, ∑ j ∈ Sd d, G (i, j) -/ rfl

theorem yy_pos (F : Facts) {z} (hz : z < NC) (t) : 0 < yy z t := by simpa [yy] using (fTail F z hz (min t TT) (by omega)).1
theorem KLam_ge (F : Facts) {z t} (hz : z < NC) (ht : t < TT + 1) (d) {f : Pr → ℝ} (sy : ∀ x, f x.swap = f x) :
    Bf (T2 d) (KLam z t) (inn f) (inn f) + ∑ x ∈ T2 d, eta z t (cm' x.1 + cm' x.2 - ch) * out f x ^ 2 ≤ Bf (T2 d) (KLam z t) f f := by
  let lam (c : ℕ) := lin z 5 (t + c) 1 c
  let γ (x : Pr) := if InP x.1 then if InP x.2 then 0 else 2 * eta z t (cm' x.1) - lam (cm' x.1) else lam (cm' x.2)
  have a := psd_pull (T := T2 d) (fun x => if InP x.2 then 0 else f x) (fun x => (x.1.l, x.1.m, x.2)) (·.1.n) (npl ·.1)
    (fun b n m => Lam z (t + ch) 1 ch b.1 n m + if n = m then lam (cw b.1 n) - 2 * eta z t (cw b.1 n) else 0) fun x _ h => fTpsd F z hz t ht _ (npl_lt h).1
  --> a : 0 ≤ Bf (T2 d) (fun x y => if (x.1.l, x.1.m, x.2) = (y.1.l, y.1.m, y.2) ∧ x.1.n < npl (x.1.l, x.1.m, x.2).1 ∧ y.1.n < npl (x.1.l, x.1.m, x.2).1 then Lam z (t + ch) 1 ↑ch (x.1.l, x.1.m, x.2).1 x.1.n y.1.n + if x.1.n = y.1.n then lam (cw (x.1.l, x.1.m, x.2).1 x.1.n) - 2 * eta z t (cw (x.1.l, x.1.m, x.2).1 x.1.n) else 0 else 0) (fun x => if InP x.2 then 0 else f x) fun x => if InP x.2 then 0 else f x
  have b : ∑ x ∈ T2 d, eta z t (cm' x.1 + cm' x.2 - ch) * out f x ^ 2 ≤ Bf (T2 d) (fun x y => if x = y then γ x else 0) f f := by
    rw [Bf_diag, ← mul_le_mul_iff_right₀ two_pos, mul_sum, two_mul]; nth_rw 2 [← sum_swap]
    --> ⊢ ∑ i ∈ T2 d, 2 * (eta z t (cm' i.1 + cm' i.2 - ch) * out f i ^ 2) ≤ ∑ x ∈ T2 d, γ (Prod.swap x) * (f (Prod.swap x) * f (Prod.swap x)) + ∑ x ∈ T2 d, γ x * (f x * f x)
    rw [← sum_add_distrib]; refine sum_le_sum fun x _ => ?_
    --> x : Pr;  x✝ : x ∈ T2 d
    --> ⊢ 2 * (eta z t (cm' x.1 + cm' x.2 - ch) * out f x ^ 2) ≤ … + γ x * (f x * f x)
    have : eta z t ch ≤ lam ch := (fTail F z hz t ht).2.1
    by_cases p : InP x.1 <;> by_cases q : InP x.2 <;> simp only [γ, sy, out, PP, Prod.fst_swap, Prod.snd_swap, p, q, cm_out, not_false_eq_true] <;> simp <;> nlinarith [sq_nonneg (f x)]
  refine (add_le_add le_rfl b).trans ((le_add_of_nonneg_right a).trans_eq ?_)
  simp only [Bf, ← sum_add_distrib]
  refine sum_congr rfl fun ⟨⟨l, n, m⟩, j⟩ _ => sum_congr rfl fun ⟨⟨l', n', m'⟩, j'⟩ _ => ?_
  --> x✝³ : Pr;  l n : ℕ;  m : ℤ;  j : Mode;  x✝² : ({ l := l, n := n, m := m }, j) ∈ T2 d;  x✝¹ : Pr
  --> l' n' : ℕ;  m' : ℤ;  j' : Mode;  x✝ : ({ l := l', n := n', m := m' }, j') ∈ T2 d  ⊢ (long)
  by_cases e : j = j'; swap; /-> e : ¬j = j'  ⊢ (long) -/ simp [KLam, KL, e]
  --> e : j = j'  ⊢ (long)
  by_cases e1 : l = l'; swap; /-> e1 : ¬l = l'  ⊢ (long) -/ simp [KLam, KL, dg, e1]
  --> e1 : l = l'  ⊢ (long)
  by_cases e2 : m = m'; swap; /-> e2 : ¬m = m'  ⊢ (long) -/ simp [KLam, KL, dg, e2]
  --> e2 : m = m'  ⊢ (long)
  subst e e1 e2
  --> x✝ : ({ l := l, n := n', m := m }, j) ∈ T2 d  ⊢ (long)
  have k : ¬j.n < npl j.l → cw j.l j.n = ch := cm_out
  by_cases p : n < npl l <;> by_cases q : n' < npl l <;> by_cases r : j.n < npl j.l <;> by_cases e : n = n' <;> first
    | omega | (simp [KLam, KL, dg, inn, γ, lam, Lam, PP, InP, cm', p, q, r, e, k] <;> ring)

theorem two_body (F : Facts) {z t d} (hz : z < NC) (ht : t < TT + 1) (hd : KK ≤ d) (W : WP (T2 d) (wk 1) (wk 2)) (f : Pr → ℝ) (sy : ∀ x, f x.swap = f x) :
    0 ≤ Bf (T2 d) (fun x y => gg / 2 * yy z (t + cm' x.1 + cm' x.2) * wk 1 x y + (KLam z t x y + KX z t x y)) f f := by
  refine (((inv_Ker cov_Cg cov_Cg _).mul fun a n b m => gg / 2 * yy z (t + cw a n + cw b m)).add ((inv_KL _).add (inv_Ker (cov_Ci F) (cov_Ci F) _))).nonneg d (fun J f sy su wt hi => ?_) f sy
  --> sy✝ : ∀ (x : Pr), f✝ (Prod.swap x) = f✝ x;  J : ℤ;  su : ∀ x ∉ T2 d, f x = 0
  --> wt : ∀ (x : Pr), x.1.m + x.2.m ≠ J → f x = 0;  hi : ∀ (x : Pr), J2 (-1) f x = 0
  --> ⊢ 0 ≤ Bf (T2 d) (fun x y => gg / 2 * yy z (t + cw x.1.l x.1.n + cw x.2.l x.2.n) * K2' (Ker Cg Cg (radG 1)) x y + (KL (fun l n => Lam z (t + cw l n) 1 ↑(cw l n)) x y + K2' (Ker Ci Ci fun L a na b nb c nc d nd => if nc < npl c ∧ nd < npl d then XT z (t + cw a na + cw c nc) L a na b nb c nc d nd else 0) x y)) f f
  show 0 ≤ Bf (T2 d) (fun x y => gg / 2 * yy z (t + cm' x.1 + cm' x.2) * wk 1 x y + (KLam z t x y + KX z t x y)) f f
  obtain ⟨J, hJ, v, hv⟩ := hw_vec F sy su wt hi
  --> wt : ∀ (x : Pr), x.1.m + x.2.m ≠ J✝ → f x = 0;  J : ℕ;  hJ : J < 2 * LL;  v : ℕ → ℝ
  --> hv : inn f = vec J v
  obtain ⟨-, g0, -, -, -, -, -, t0, -⟩ := fBase F
  --> g0 : 0 ≤ gg;  t0 : 0 < th
  have c0 := yy_pos F hz (t + ch)
  --> c0 : 0 < yy z (t + ch)
  have ps : 0 ≤ Bf (range (PN J)) (Z2 z t J) v v := fZ2 F z hz t ht J hJ v
  have kl := KLam_ge F hz ht d sy
  --> kl : Bf (T2 d) (KLam z t) (inn f) (inn f) + ∑ x ∈ T2 d, eta z t (cm' x.1 + cm' x.2 - ch) * out f x ^ 2 ≤ Bf (T2 d) (KLam z t) f f
  set c := yy z (t + ch) with hc
  let u (s : ℝ) (x : Pr) := (yy z (t + cm' x.1 + cm' x.2) + s) * f x
  let w (s : ℝ) (r : ℕ) := (yp z t J r + s) * v r
  have iu (s) : inn (u s) = vec J (w s) := by
    ext x; have := congrFun hv x
    --> x : Pr;  this : inn f x = vec J v x  ⊢ inn (u s) x = vec J (w s) x
    rw [inn] at this ⊢; simp only [u]; rw [← mul_ite_zero, this, vec, mul_sum]; refine sum_congr rfl fun r _ => ?_
    --> this : (if PP x then f x else 0) = vec J v x;  r : ℕ;  x✝ : r ∈ range (PN J)
    --> ⊢ (yy z (t + cm' x.1 + cm' x.2) + s) * (v r * Uv J r x) = w s r * Uv J r x
    simp only [Uv, hvec, w, yp, cm']; split_ifs with h h' h <;> first | (rw [h.1.1, h.1.2, h.2.1, h.2.2]; ring_nf; done) | simp
  let b (r : ℕ) := ∑ j ∈ range (PN J), w c j * Bm J j r
  have lo := W.lower t0 (u c) (vec J b); have up := W.upper (u (-c))
  --> lo : 2 * Bf (T2 d) (wk 1) (vec J b) (inn (u c)) - Bf (T2 d) (wk 1) (vec J b) (vec J b) - th⁻¹ * QN (T2 d) (wk 1) (vec J b) - th * ∑ x ∈ T2 d, out (u c) x ^ 2 ≤ Bf (T2 d) (wk 1) (u c) (u c)
  --> up : Bf (T2 d) (wk 1) (u (-c)) (u (-c)) ≤ Bf (T2 d) (wk 1) (inn (u (-c))) (inn (u (-c))) + QN (T2 d) (wk 1) (inn (u (-c))) + 2 * ∑ x ∈ T2 d, out (u (-c)) x ^ 2
  simp only [iu, Bf_w F hJ hd 0] at lo up
  --> lo : 2 * Bf (range (PN J)) (Wr 0 J) b (w c) - Bf (range (PN J)) (Wr 0 J) b b - th⁻¹ * QN (T2 d) (wk 1) (vec J b) - th * ∑ x ∈ T2 d, out (u c) x ^ 2 ≤ Bf (T2 d) (wk 1) (u c) (u c)
  --> up : Bf (T2 d) (wk 1) (u (-c)) (u (-c)) ≤ Bf (range (PN J)) (Wr 0 J) (w (-c)) (w (-c)) + QN (T2 d) (wk 1) (vec J (w (-c))) + 2 * ∑ x ∈ T2 d, out (u (-c)) x ^ 2
  have q1 := mul_le_mul_of_nonneg_left (QN_le F hJ hd W b) (inv_pos.2 t0).le; have q2 := QN_le F hJ hd W (w (-c))
  --> q1 : th⁻¹ * QN (T2 d) (wk 1) (vec J b) ≤ th⁻¹ * Bf (range (PN J)) (Qn J) b b
  --> q2 : QN (T2 d) (wk 1) (vec J (w (-c))) ≤ Bf (range (PN J)) (Qn J) (w (-c)) (w (-c))
  have wm : Bf (range (PN J)) (Wm J) (w c) (w c) = 2 * Bf (range (PN J)) (Wr 0 J) b (w c) - (Bf (range (PN J)) (Wr 0 J) b b + th⁻¹ * Bf (range (PN J)) (Qn J) b b) := by
    rw [Bf_congr (K := Wm J) _ _ fun i hi j hj => if_pos ⟨mem_range.1 hi, mem_range.1 hj⟩]
    --> ⊢ Bf (range (PN J)) (fun i j => ∑ r ∈ range (PN J), Bm J i r * W2 J j r) (w c) (w c) = …
    trans Bf (range (PN J)) (fun r j => W2 J j r) b (w c)
    --> ⊢ … = Bf (range (PN J)) (fun r j => W2 J j r) b (w c)
    · simp only [Bf, b, mul_sum, sum_mul]; rw [sum_comm, eq_comm, sum_comm]; refine sum_congr rfl fun _ _ => ?_
      --> x✝ : x✝¹ ∈ range (PN J)
      --> ⊢ ∑ x ∈ range (PN J), ∑ i ∈ range (PN J), w c i * Bm J i x * W2 J x✝¹ x * w c x✝¹ = ∑ x ∈ range (PN J), ∑ i ∈ range (PN J), w c x * (Bm J x i * W2 J x✝¹ i) * w c x✝¹
      rw [sum_comm]; /-> ⊢ ∑ y ∈ range (PN J), ∑ x ∈ range (PN J), w c y * Bm J y x * W2 J x✝¹ x * w c x✝¹ = … -/ simp only [mul_assoc]
    --> ⊢ Bf (range (PN J)) (fun r j => W2 J j r) b (w c) = …
    rw [Bf_congr (K := fun r j => W2 J j r) _ _ fun i hi j hj => if_pos ⟨mem_range.1 hj, mem_range.1 hi⟩, Bf_sub, Bf_mul]; congr 1
    --> ⊢ Bf (range (PN J)) (fun i j => ∑ s ∈ range (PN J), W1 J i s * Bm J j s) b (w c) = Bf (range (PN J)) (Wr 0 J) b b + th⁻¹ * Bf (range (PN J)) (Qn J) b b
    rw [← Bf_mul, ← Bf_add, Bf_ap, Bf_ap]; refine sum_congr rfl fun r _ => congrArg _ ?_
    --> r : ℕ;  x✝ : r ∈ range (PN J)
    --> ⊢ ∑ y ∈ range (PN J), (∑ s ∈ range (PN J), W1 J r s * Bm J y s) * w c y = ∑ y ∈ range (PN J), (Wr 0 J r y + th⁻¹ * Qn J r y) * b y
    simp only [b, W1, mul_sum, sum_mul]; rw [sum_comm]; /-> ⊢ ∑ y ∈ range (PN J), ∑ x ∈ range (PN J), (Wr 0 J r y + Qn J r y / th) * Bm J x y * w c x = ∑ x ∈ range (PN J), ∑ i ∈ range (PN J), (Wr 0 J r x + th⁻¹ * Qn J r x) * (w c i * Bm J i x) -/ exact sum_congr rfl fun _ _ => sum_congr rfl fun _ _ => by ring
  have zr : Bf (T2 d) (fun x y => KLam z t x y + KX z t x y) (vec J v) (vec J v) = Bf (range (PN J)) (Zr z t J) v v :=
    Bf_vec F hJ (Zo z t J) (fun {a na d nd b nb c nc} h1 h2 h3 h4 => by
      --> hd : KK ≤ d✝;  W : WP (T2 d✝) (wk 1) (wk 2);  su : ∀ x ∉ T2 d✝, f x = 0
      --> kl : Bf (T2 d✝) (KLam z t) (inn f) (inn f) + ∑ x ∈ T2 d✝, … ≤ Bf (T2 d✝) (KLam z t) f f;  c0 : 0 < c✝
      --> hc : c✝ = yy z (t + ch)
      --> lo : 2 * Bf (range (PN J)) (Wr 0 J) b✝ (w c✝) - Bf (range (PN J)) (Wr 0 J) b✝ b✝ - th⁻¹ * QN (T2 d✝) (wk 1) (vec J b✝) - th * ∑ x ∈ T2 d✝, out (u c✝) x ^ 2 ≤ Bf (T2 d✝) (wk 1) (u c✝) (u c✝)
      --> up : Bf (T2 d✝) (wk 1) (u (-c✝)) (u (-c✝)) ≤ Bf (range (PN J)) (Wr 0 J) (w (-c✝)) (w (-c✝)) + QN (T2 d✝) (wk 1) (vec J (w (-c✝))) + 2 * ∑ x ∈ T2 d✝, out (u (-c✝)) x ^ 2
      --> q1 : th⁻¹ * QN (T2 d✝) (wk 1) (vec J b✝) ≤ th⁻¹ * Bf (range (PN J)) (Qn J) b✝ b✝
      --> q2 : QN (T2 d✝) (wk 1) (vec J (w (-c✝))) ≤ Bf (range (PN J)) (Qn J) (w (-c✝)) (w (-c✝))
      --> wm : Bf (range (PN J)) (Wm J) (w c✝) (w c✝) = 2 * Bf (range (PN J)) (Wr 0 J) b✝ (w c✝) - (Bf (range (PN J)) (Wr 0 J) b✝ b✝ + th⁻¹ * Bf (range (PN J)) (Qn J) b✝ b✝)
      --> a na nd b nb c nc : ℕ;  h1 : na < npl a;  h2 : nd < npl d;  h3 : nb < npl b;  h4 : nc < npl c
      --> ⊢ Bf (T2 d✝) (fun x y => KLam z t x y + KX z t x y) (hvec J a na d nd) (hvec J b nb c nc) = Zo z t J a na d nd b nb c nc
      rw [Bf_add, KLam, red_KL hd h1 h2 h3 h4, red_Ker hd h1 h2 h3 h4 J (XT z (t + cw a na + cw c nc)) (by simp [KX, K2', Ker, h2, h4]), Zo]
      --> ⊢ (if a = b ∧ d = c ∧ nd = nc then Lam z (t + cw d nd) 1 (↑(cw d nd)) a na nb * hn a d J else 0) + ∑ L ∈ range (a + b + 1), XT z (t + cw a na + cw c nc) L a na b nb c nc d nd * RR a b c d J L = (if a = b ∧ d = c ∧ nd = nc then Lam z (t + cw d nd) 1 (↑(cw d nd)) a na nb * hn a d J else 0) + if used a na b nb = 1 then ∑ L ∈ range (a + b + 1), XT z (t + cw a na + cw c nc) L a na b nb c nc d nd * RR a b c d J L else 0
      congr 1; split_ifs with h; rfl; simp [XT_zero h]) v v
  have kx : Bf (T2 d) (KX z t) (inn f) (inn f) = Bf (T2 d) (KX z t) f f := sum_congr rfl fun x _ => sum_congr rfl fun y _ => by
    --> x : Pr;  x✝¹ : x ∈ T2 d;  y : Pr;  x✝ : y ∈ T2 d
    --> ⊢ inn f x * KX z t x y * inn f y = f x * KX z t x y * f y
    by_cases h : used x.1.l x.1.n y.1.l y.1.n = 1; swap; /-> h : ¬used x.1.l x.1.n y.1.l y.1.n = 1 -/ simp [KX, K2', Ker, XT_zero h]
    --> h : used x.1.l x.1.n y.1.l y.1.n = 1
    by_cases g : y.2.n < npl y.2.l ∧ x.2.n < npl x.2.l; swap; /-> g : ¬(y.2.n < npl y.2.l ∧ x.2.n < npl x.2.l) -/ simp [KX, K2', Ker, g]
    --> g : y.2.n < npl y.2.l ∧ x.2.n < npl x.2.l
    rw [inn, inn, if_pos ⟨(used_P h).1, g.2⟩, if_pos ⟨(used_P h).2, g.1⟩]
  rw [← hv, Bf_add, kx] at zr
  --> zr : Bf (T2 d) (KLam z t) (inn f) (inn f) + Bf (T2 d) (KX z t) f f = Bf (range (PN J)) (Zr z t J) v v
  have e1 : Bf (range (PN J)) (Z2 z t J) v v = gg / (8 * c) * (Bf (range (PN J)) (Wm J) (w c) (w c) - Bf (range (PN J)) (Wr 0 J) (w (-c)) (w (-c))
      - Bf (range (PN J)) (Qn J) (w (-c)) (w (-c))) + Bf (range (PN J)) (Zr z t J) v v := by
    simp only [Bf, ← sum_sub_distrib, mul_sum, ← sum_add_distrib, Z2, w, ← hc]; exact sum_congr rfl fun _ _ => sum_congr rfl fun _ _ => by ring
  have e2 : Bf (T2 d) (fun x y => gg / 2 * yy z (t + cm' x.1 + cm' x.2) * wk 1 x y) f f = gg / (8 * c) * (Bf (T2 d) (wk 1) (u c) (u c) - Bf (T2 d) (wk 1) (u (-c)) (u (-c))) := by
    trans gg / 2 * Bf (T2 d) (wk 1) (fun x => yy z (t + cm' x.1 + cm' x.2) * f x) f
    --> ⊢ … = gg / 2 * Bf (T2 d) (wk 1) (fun x => yy z (t + cm' x.1 + cm' x.2) * f x) f
    · simp only [Bf, mul_sum]; /-> ⊢ ∑ x ∈ T2 d, ∑ x_1 ∈ T2 d, f x * (… * wk 1 x x_1) * f x_1 = ∑ x ∈ T2 d, ∑ i ∈ T2 d, gg / 2 * (yy z (t + cm' x.1 + cm' x.2) * f x * wk 1 x i * f i) -/ exact sum_congr rfl fun _ _ => sum_congr rfl fun _ _ => by ring
    --> ⊢ gg / 2 * Bf (T2 d) (wk 1) (fun x => yy z (t + cm' x.1 + cm' x.2) * f x) f = …
    simp only [u, add_mul, Bf_addl, Bf_addr, Bf_mull, Bf_mulr, W.sy f (fun x => _ * f x)]; field_simp; ring
  have e3 : ∑ x ∈ T2 d, eta z t (cm' x.1 + cm' x.2 - ch) * out f x ^ 2 = gg / (8 * c) * (th * ∑ x ∈ T2 d, out (u c) x ^ 2 + 2 * ∑ x ∈ T2 d, out (u (-c)) x ^ 2) := by
    simp only [mul_sum, ← sum_add_distrib, u, out, eta, ← hc]; refine sum_congr rfl fun x _ => ?_
    --> x : Pr;  x✝ : x ∈ T2 d
    --> ⊢ gg / (8 * c) * (th * (yy z (t + ch + (cm' x.1 + cm' x.2 - ch)) + c) ^ 2 + 2 * (yy z (t + ch + (cm' x.1 + cm' x.2 - ch)) - c) ^ 2) * (if PP x then 0 else f x) ^ 2 = gg / (8 * c) * (th * (if PP x then 0 else (yy z (t + cm' x.1 + cm' x.2) + c) * f x) ^ 2 + 2 * (if PP x then 0 else (yy z (t + cm' x.1 + cm' x.2) + -c) * f x) ^ 2)
    split_ifs with h; /-> h : PP x  ⊢ … * 0 ^ 2 = gg / (8 * c) * (th * 0 ^ 2 + 2 * 0 ^ 2) -/ simp
    --> h : ¬PP x
    --> ⊢ … * f x ^ 2 = gg / (8 * c) * (th * ((yy z (t + cm' x.1 + cm' x.2) + c) * f x) ^ 2 + 2 * ((yy z (t + cm' x.1 + cm' x.2) + -c) * f x) ^ 2)
    have := (not_and_or.1 h).imp cm_out cm_out
    --> this : cm' x.1 = ch ∨ cm' x.2 = ch
    rw [show t + ch + (cm' x.1 + cm' x.2 - ch) = t + cm' x.1 + cm' x.2 by omega]; /-> ⊢ gg / (8 * c) * (th * (yy z (t + cm' x.1 + cm' x.2) + c) ^ 2 + 2 * (yy z (t + cm' x.1 + cm' x.2) - c) ^ 2) * f x ^ 2 = … -/ ring
  have k : 0 ≤ gg / (8 * c) := by positivity
  rw [Bf_add, Bf_add, e2]; rw [e1, wm] at ps; rw [e3] at kl
  --> kl : … + gg / (8 * c) * (th * ∑ x ∈ T2 d, out (u c) x ^ 2 + 2 * ∑ x ∈ T2 d, out (u (-c)) x ^ 2) ≤ Bf (T2 d) (KLam z t) f f
  --> ps : 0 ≤ gg / (8 * c) * (2 * Bf (range (PN J)) (Wr 0 J) b (w c) - (Bf (range (PN J)) (Wr 0 J) b b + th⁻¹ * Bf (range (PN J)) (Qn J) b b) - Bf (range (PN J)) (Wr 0 J) (w (-c)) (w (-c)) - Bf (range (PN J)) (Qn J) (w (-c)) (w (-c))) + Bf (range (PN J)) (Zr z t J) v v
  --> ⊢ 0 ≤ gg / (8 * c) * (Bf (T2 d) (wk 1) (u c) (u c) - Bf (T2 d) (wk 1) (u (-c)) (u (-c))) + (Bf (T2 d) (KLam z t) f f + Bf (T2 d) (KX z t) f f)
  linarith [mul_le_mul_of_nonneg_left (add_le_add (add_le_add lo up) (add_le_add q1 q2)) k]
end BEC
end

/-! ## The centre-of-mass terms outside the basis, and the one-body remainder -/
noncomputable section
namespace BEC
open Finset Numerics

theorem sum_SP {d} (hd : KK ≤ d) {G : Mode → ℝ} (h : ∀ i, ¬InP i → G i = 0) : ∑ i ∈ Sd d, G i = ∑ i ∈ SP, G i :=
  (sum_subset (SP_sub hd) fun i a b => h i fun p => b (mem_SP.2 ⟨p, (mem_Sd.1 a).2⟩)).symm
theorem InP.le {i} (h : InP i) : i.l ≤ LL ∧ i.l + 2 * i.n ≤ KK := ⟨(npl_lt h).1.le, (npl_lt h).2.le⟩
theorem mode_k {d i} (h : i ∈ Sd d) : ∃ k : ℕ, k < 2 * i.l + 1 ∧ i.m = k - i.l := ⟨(i.m + i.l).toNat, by rw [mem_Sd] at h; /-> h : i.l + 2 * i.n < d ∧ -↑i.l ≤ i.m ∧ i.m ≤ ↑i.l  ⊢ (i.m + ↑i.l).toNat < 2 * i.l + 1 ∧ i.m = ↑(i.m + ↑i.l).toNat - ↑i.l -/ omega⟩
theorem om_pos (F : Facts) (l n) : 0 < om l n := by
  obtain ⟨-, -, -, -, -, -, a, -, -, b⟩ := fBase F
  --> a : 0 < om0;  b : ∀ a < LL, ∀ n < npl a, cw a n ≤ cmax ∧ 0 < sg a n ∧ 0 < om a n
  by_cases h : n < npl l; exact (b l (npl_lt h).1 n h).2.2; /-> h : ¬n < npl l -/ rwa [om, if_neg h]
theorem cm_le (F : Facts) (i) : cm' i ≤ cmax := by
  obtain ⟨-, -, -, -, -, a, -, -, -, b⟩ := fBase F
  --> a : ch ≤ cmax;  b : ∀ a < LL, ∀ n < npl a, cw a n ≤ cmax ∧ 0 < sg a n ∧ 0 < om a n
  by_cases h : InP i; exact (b _ (npl_lt h).1 _ h).1; /-> h : ¬InP i -/ rwa [cm_out h]
theorem xx_out {a b : Mode} (h : ¬(InP a ∧ InP b)) (z t) : xx z t a.l a.n b.l b.n = 0 := if_neg (mt used_P h)

def xm (z u : ℕ) (M : ℤ) (a b : Mode) : ℝ := if a.m - b.m = M then xx z u a.l a.n b.l b.n * Ci a.l b.l 1 a.m b.m else 0
def KS (z u : ℕ) : K4 := Ker Ci Ci fun L a na b nb c nc d nd => if used a na b nb = 1 ∧ used c nc d nd = 1 then Xm z u L (wi a na b nb L) (wi c nc d nd L) else 0
def KG (z u : ℕ) : K4 := fun a d b c => ∑ M ∈ M3, xm z u M a b * Am M c d - KS z u a d b c
theorem xm_sum (F : Facts) (z u a b) (G : ℤ → ℝ) : ∑ M ∈ M3, xm z u M a b * G M = xx z u a.l a.n b.l b.n * Ci a.l b.l 1 a.m b.m * G (a.m - b.m) := by
  simp only [xm, ite_zero_mul, sum_ite_eq]; split_ifs with h; /-> h : a.m - b.m ∈ M3  ⊢ … = xx z u a.l a.n b.l b.n * Ci a.l b.l 1 a.m b.m * G (a.m - b.m) -/ rfl
  --> h : a.m - b.m ∉ M3  ⊢ 0 = xx z u a.l a.n b.l b.n * Ci a.l b.l 1 a.m b.m * G (a.m - b.m)
  simp [(cov_Ci F a.l b.l 1).out a.m b.m (by simp [M3] at h; unfold Out; omega)]
theorem Ci_zero {a b L} (h : a + b < L) (x y) : Ci a b L x y = 0 := by simp [Ci, Iz, It, show ¬tri a b L = 1 by rw [tri_iff]; /-> ⊢ ¬(L ≤ a + b ∧ a ≤ b + L ∧ b ≤ a + L) -/ omega]
theorem KG_eq (F : Facts) (z u a b) {c d : Mode} (hc : c.l ≤ LL ∧ c.l + 2 * c.n ≤ KK) (hd : d.l ≤ LL ∧ d.l + 2 * d.n ≤ KK) : KG z u a d b c = Ker Ci Ci (XT z u) a d b c := by
  rw [KG, xm_sum F, Am, A1_eq F hc hd, KS, Ker, Ker, if_congr eq_comm rfl rfl]; by_cases e : a.m - b.m = c.m - d.m; swap; /-> e : ¬a.m - b.m = c.m - d.m  ⊢ (long) -/ simp [e]
  --> e : a.m - b.m = c.m - d.m  ⊢ (long)
  simp only [if_pos e, XT, sub_mul, sum_sub_distrib]; congr 1
  --> ⊢ xx z u a.l a.n b.l b.n * Ci a.l b.l 1 a.m b.m * (Ar c.l c.n d.l d.n * Ci c.l d.l 1 c.m d.m) = ∑ x ∈ range (a.l + b.l + 1), (if x = 1 then xx z u a.l a.n b.l b.n * Ar c.l c.n d.l d.n else 0) * (Ci a.l b.l x a.m b.m * Ci c.l d.l x c.m d.m)
  simp only [ite_zero_mul, sum_ite_eq']; split_ifs with h; /-> h : 1 ∈ range (a.l + b.l + 1)  ⊢ … = … * (Ci a.l b.l 1 a.m b.m * Ci c.l d.l 1 c.m d.m) -/ ring
  --> h : 1 ∉ range (a.l + b.l + 1)
  --> ⊢ xx z u a.l a.n b.l b.n * Ci a.l b.l 1 a.m b.m * (Ar c.l c.n d.l d.n * Ci c.l d.l 1 c.m d.m) = 0
  simp [Ci_zero (a := a.l) (b := b.l) (L := 1) (by rw [mem_range] at h; /-> h : ¬1 < a.l + b.l + 1  ⊢ a.l + b.l < 1 -/ omega)]
theorem A1_out {c d : Mode} (hc : InP c) (hd : ¬(d.l ≤ LL ∧ d.l + 2 * d.n ≤ KK)) : A1 c d = 0 := by
  have := npl_lt hc
  --> this : c.l < LL ∧ c.l + 2 * c.n < KK
  by_cases h : d.l ≤ LL; /-> h : d.l ≤ LL -/ exact A1_far this.2 (by omega)
  --> h : ¬d.l ≤ LL
  rw [A1, Cg_zero (by rw [tri_iff]; omega), zero_mul]
theorem KS_out {c d : Mode} (h : ¬(InP c ∧ InP d)) (z u a b) : KS z u a d b c = 0 := by simp [KS, Ker, mt used_P h]
theorem KG_out {a b : Mode} (h : ¬(InP a ∧ InP b)) (z u c d) : KG z u a d b c = 0 := by simp [KG, xm, xx_out h, KS, Ker, mt used_P h]
theorem KS_pos (F : Facts) {z} (hz : z < NC) (u) {α : Type*} (T : Finset α) (p : α → Pr) (f : α → ℝ) : 0 ≤ Bf T (fun x y => KS z u (p x).1 (p y).2 (p x).2 (p y).1) f f := by
  refine (sum_nonneg fun L (hL : L ∈ range (2 * LL)) => psd_pull (T := T)
    (fun x => if used (p x).1.l (p x).1.n (p x).2.l (p x).2.n = 1 then f x * Ci (p x).1.l (p x).2.l L (p x).1.m (p x).2.m else 0) (fun x => (p x).1.m - (p x).2.m)
    (fun x => wi (p x).1.l (p x).1.n (p x).2.l (p x).2.n L) (fun _ => wn L) (fun _ => Xm z u L) fun _ _ _ => ?_).trans_eq ?_
  --> L : ℕ;  hL : L ∈ range (2 * LL);  x✝² : α;  x✝¹ : x✝² ∈ T
  --> x✝ : wi (p x✝²).1.l (p x✝²).1.n (p x✝²).2.l (p x✝²).2.n L < wn L  ⊢ psd (wn L) (Xm z u L)
  · unfold Xm; /-> ⊢ psd (wn L) fun i j => if i < wn L ∧ j < wn L then Xd z (min u TT) (wo L + max i j * (max i j + 1) / 2 + min i j) else 0 -/ simpa [Xm] using fX F z hz (min u TT) (by omega) L (mem_range.1 hL)
  simp only [Bf, sum_comm (s := range (2 * LL))]; refine sum_congr rfl fun x _ => sum_congr rfl fun y _ => ?_
  --> x : α;  x✝¹ : x ∈ T;  y : α;  x✝ : y ∈ T  ⊢ (long)
  generalize p x = a; generalize p y = c
  --> a c : Pr  ⊢ (long)
  by_cases h : used a.1.l a.1.n a.2.l a.2.n = 1; swap; /-> h : ¬used a.1.l a.1.n a.2.l a.2.n = 1  ⊢ (long) -/ simp [KS, Ker, h]
  --> h : used a.1.l a.1.n a.2.l a.2.n = 1  ⊢ (long)
  by_cases g : used c.1.l c.1.n c.2.l c.2.n = 1; swap; /-> g : ¬used c.1.l c.1.n c.2.l c.2.n = 1  ⊢ (long) -/ simp [KS, Ker, g]
  --> g : used c.1.l c.1.n c.2.l c.2.n = 1  ⊢ (long)
  by_cases e : a.1.m - a.2.m = c.1.m - c.2.m; swap; /-> e : ¬a.1.m - a.2.m = c.1.m - c.2.m  ⊢ (long) -/ simp [KS, Ker, e]
  --> e : a.1.m - a.2.m = c.1.m - c.2.m  ⊢ (long)
  have := npl_lt (used_P h).1; have := npl_lt (used_P h).2
  --> this✝ : a.1.l < LL ∧ a.1.l + 2 * a.1.n < KK;  this : a.2.l < LL ∧ a.2.l + 2 * a.2.n < KK  ⊢ (long)
  simp only [KS, Ker, h, g, e, true_and, if_true, mul_sum, sum_mul]
  refine (sum_subset_zero_on_sdiff (range_subset_range.2 (by omega)) (fun L hL => ?_) fun L _ => ?_).symm
  --> L : ℕ;  hL : L ∈ range (2 * LL) \ range (a.1.l + a.2.l + 1)
  --> ⊢ (f x * Ci a.1.l a.2.l L a.1.m a.2.m * if wi a.1.l a.1.n a.2.l a.2.n L < wn L ∧ wi c.1.l c.1.n c.2.l c.2.n L < wn L then Xm z u L (wi a.1.l a.1.n a.2.l a.2.n L) (wi c.1.l c.1.n c.2.l c.2.n L) else 0) * (f y * Ci c.1.l c.2.l L c.1.m c.2.m) = 0
  · simp [Ci_zero (a := a.1.l) (b := a.2.l) (L := L) (by simp at hL; /-> hL : L < 2 * LL ∧ a.1.l + a.2.l < L  ⊢ a.1.l + a.2.l < L -/ omega)]
  --> L : ℕ;  x✝ : L ∈ range (a.1.l + a.2.l + 1)
  --> ⊢ f x * (Xm z u L (wi a.1.l a.1.n a.2.l a.2.n L) (wi c.1.l c.1.n c.2.l c.2.n L) * (Ci a.1.l a.2.l L a.1.m a.2.m * Ci c.1.l c.2.l L c.1.m c.2.m)) * f y = (f x * Ci a.1.l a.2.l L a.1.m a.2.m * if wi a.1.l a.1.n a.2.l a.2.n L < wn L ∧ wi c.1.l c.1.n c.2.l c.2.n L < wn L then Xm z u L (wi a.1.l a.1.n a.2.l a.2.n L) (wi c.1.l c.1.n c.2.l c.2.n L) else 0) * (f y * Ci c.1.l c.2.l L c.1.m c.2.m)
  · split_ifs with k; ring; /-> k : ¬(wi a.1.l a.1.n a.2.l a.2.n L < wn L ∧ wi c.1.l c.1.n c.2.l c.2.n L < wn L)  ⊢ … = f x * Ci a.1.l a.2.l L a.1.m a.2.m * 0 * … -/ simp [Xm, k]

def Ao (M : ℤ) (c d : Mode) : ℝ := if InP c ∧ InP d then 0 else Am M c d
def O1 (i k : Mode) : ℝ := if i = k then om i.l i.n else 0
def O2 (d : ℕ) (i k : Mode) : ℝ := ∑ M ∈ M3, ∑ c ∈ Sd d, Ao M c i * Ao M c k / om c.l c.n
theorem Bf_O2 (d f) : Bf (Sd d) (O2 d) f f = ∑ M ∈ M3, ∑ c ∈ Sd d, (∑ k ∈ Sd d, Ao M c k * f k) ^ 2 / om c.l c.n := by
  simp only [Bf, O2, sq, mul_sum, sum_mul, sum_div, sum_comm (t := M3)]; refine sum_congr rfl fun _ _ => ?_
  --> x✝¹ : ℤ;  x✝ : x✝¹ ∈ M3
  --> ⊢ ∑ x ∈ Sd d, ∑ x_1 ∈ Sd d, ∑ i ∈ Sd d, f x * (Ao x✝¹ i x * Ao x✝¹ i x_1 / om i.l i.n) * f x_1 = ∑ x ∈ Sd d, ∑ x_1 ∈ Sd d, ∑ i ∈ Sd d, Ao x✝¹ x i * f i * (Ao x✝¹ x x_1 * f x_1) / om x.l x.n
  rw [eq_comm, sum_comm]; refine sum_congr rfl fun _ _ => ?_
  --> x✝² : x✝³ ∈ M3;  x✝¹ : Mode;  x✝ : x✝¹ ∈ Sd d
  --> ⊢ ∑ x ∈ Sd d, ∑ i ∈ Sd d, Ao x✝³ x i * f i * (Ao x✝³ x x✝¹ * f x✝¹) / om x.l x.n = ∑ x ∈ Sd d, ∑ i ∈ Sd d, f x✝¹ * (Ao x✝³ i x✝¹ * Ao x✝³ i x / om i.l i.n) * f x
  rw [sum_comm]; /-> ⊢ ∑ y ∈ Sd d, ∑ x ∈ Sd d, Ao x✝³ x y * f y * (Ao x✝³ x x✝¹ * f x✝¹) / om x.l x.n = … -/ exact sum_congr rfl fun _ _ => sum_congr rfl fun _ _ => by ring
theorem O1_pos (F : Facts) (d f) : 0 ≤ Bf (Sd d) O1 f f := by unfold O1; rw [Bf_diag]; /-> ⊢ 0 ≤ ∑ x ∈ Sd d, om x.l x.n * (f x * f x) -/ exact sum_nonneg fun _ _ => mul_nonneg (om_pos F _ _).le (mul_self_nonneg _)
theorem O2_pos (F : Facts) (d f) : 0 ≤ Bf (Sd d) (O2 d) f f := by
  rw [Bf_O2]; /-> ⊢ 0 ≤ ∑ M ∈ M3, ∑ c ∈ Sd d, (∑ k ∈ Sd d, Ao M c k * f k) ^ 2 / om c.l c.n -/ exact sum_nonneg fun _ _ => sum_nonneg fun _ _ => div_nonneg (sq_nonneg _) (om_pos F _ _).le
theorem Ao_le (F : Facts) {M} (hM : M ∈ M3) (d f g) {r : ℝ} (hr : 0 < r) : |Bf (Sd d) (Ao M) f g| ≤ r / 2 * Bf (Sd d) O1 f f + r⁻¹ / 2 * Bf (Sd d) (O2 d) g g := by
  rw [Bf_O2]
  --> ⊢ |Bf (Sd d) (Ao M) f g| ≤ r / 2 * Bf (Sd d) O1 f f + r⁻¹ / 2 * ∑ M ∈ M3, ∑ c ∈ Sd d, (∑ k ∈ Sd d, Ao M c k * g k) ^ 2 / om c.l c.n
  refine le_trans ?_ (add_le_add le_rfl (mul_le_mul_of_nonneg_left (single_le_sum (fun _ _ => sum_nonneg fun _ _ => div_nonneg (sq_nonneg _) (om_pos F _ _).le) hM) (by positivity)))
  --> ⊢ |Bf (Sd d) (Ao M) f g| ≤ r / 2 * Bf (Sd d) O1 f f + r⁻¹ / 2 * ∑ i ∈ Sd d, (∑ k ∈ Sd d, Ao M i k * g k) ^ 2 / om i.l i.n
  unfold O1; rw [Bf_diag, Bf_ap, mul_sum, mul_sum, ← sum_add_distrib]
  --> ⊢ |∑ x ∈ Sd d, f x * ∑ y ∈ Sd d, Ao M x y * g y| ≤ ∑ x ∈ Sd d, (r / 2 * (om x.l x.n * (f x * f x)) + r⁻¹ / 2 * ((∑ k ∈ Sd d, Ao M x k * g k) ^ 2 / om x.l x.n))
  refine (abs_sum_le_sum_abs _ _).trans (sum_le_sum fun c _ => ?_)
  --> c : Mode;  x✝ : c ∈ Sd d
  --> ⊢ |f c * ∑ y ∈ Sd d, Ao M c y * g y| ≤ r / 2 * (om c.l c.n * (f c * f c)) + r⁻¹ / 2 * ((∑ k ∈ Sd d, Ao M c k * g k) ^ 2 / om c.l c.n)
  have o := om_pos F c.l c.n
  --> o : 0 < om c.l c.n
  generalize ∑ k ∈ Sd d, Ao M c k * g k = u
  --> u : ℝ  ⊢ |f c * u| ≤ r / 2 * (om c.l c.n * (f c * f c)) + r⁻¹ / 2 * (u ^ 2 / om c.l c.n)
  rw [abs_le, neg_le]; /-> ⊢ -(f c * u) ≤ … ∧ f c * u ≤ r / 2 * (om c.l c.n * (f c * f c)) + r⁻¹ / 2 * (u ^ 2 / om c.l c.n) -/ constructor <;> field_simp <;> nlinarith [sq_nonneg (r * om c.l c.n * f c - u), sq_nonneg (r * om c.l c.n * f c + u)]

def LT (d z s : ℕ) (u v : ℝ) (i k : Mode) : ℝ := dg (Lam z s u v) i k + (lin z 7 s u v * O1 i k + lin z 9 s u v * O2 d i k)
def R2' (d z t : ℕ) (f : Pr → ℝ) : ℝ := Bf (T2 d) (fun x y => gg / 2 * yy z (t + cm' x.1 + cm' x.2) * wk 1 x y) f f
  + ∑ j ∈ Sd d, Bf (Sd d) (LT d z (t + cm' j) 1 (cm' j)) (fun i => f (i, j)) (fun i => f (i, j)) + Bf (T2 d) (fun x y => K2' (KG z (t + cm' x.1 + cm' y.2)) x y) f f
theorem R2_pos (F : Facts) {z d} (hz : z < NC) (hd : KK ≤ d) (W : WP (T2 d) (wk 1) (wk 2)) (t) (f : Pr → ℝ) (sy : ∀ x, f x.swap = f x) : 0 ≤ R2' d z t f := by
  wlog ht : t < TT + 1 generalizing t
  --> this : ∀ t < TT + 1, 0 ≤ R2' d z t f;  ht : ¬t < TT + 1
  · have a (c) : min (t + c) TT = min (TT + c) TT := by omega
    refine (this TT (by omega)).trans_eq ?_
    --> ⊢ R2' d z TT f = R2' d z t f
    unfold R2' LT KG KS Lam; simp only [yy, lin, xm, xx, Xm, add_assoc, a]
  --> ht : t < TT + 1
  have h := two_body F hz ht hd W f sy
  --> h : 0 ≤ Bf (T2 d) (fun x y => gg / 2 * yy z (t + cm' x.1 + cm' x.2) * wk 1 x y + (KLam z t x y + KX z t x y)) f f
  have e1 : Bf (T2 d) (KLam z t) f f = ∑ j ∈ Sd d, Bf (Sd d) (dg (Lam z (t + cm' j) 1 (cm' j))) (fun i => f (i, j)) (fun i => f (i, j)) := by
    rw [Bf, sum_T2, sum_comm]; refine sum_congr rfl fun j hj => ?_
    --> j : Mode;  hj : j ∈ Sd d  ⊢ ∑ x ∈ Sd d, ∑ y ∈ T2 d, f (x, j) * KLam z t (x, j) y * f y = …
    simp [sum_T2, KLam, KL, Bf, cm', hj]
  have e2 : Bf (T2 d) (KX z t) f f - Bf (T2 d) (fun x y => K2' (KG z (t + cm' x.1 + cm' y.2)) x y) f f = ∑ a ∈ SP, ∑ b ∈ SP,
      -Ci a.l b.l 1 a.m b.m * Bf (Sd d) (Ao (a.m - b.m)) (fun c => xx z (t + cm' a + cm' c) a.l a.n b.l b.n * f (c, b)) fun k => f (k, a) := by
    rw [← sum_SP hd fun a h => by simp [Bf, fun b => xx_out (a := a) (b := b) (h ·.1)], ← Bf_sub, Bf, sum_T2]; refine sum_congr rfl fun a _ => ?_
    --> a : Mode;  x✝ : a ∈ Sd d
    --> ⊢ ∑ j ∈ Sd d, ∑ y ∈ T2 d, f (a, j) * (KX z t (a, j) y - K2' (KG z (t + cm' (a, j).1 + cm' y.2)) (a, j) y) * f y = …
    rw [← sum_SP hd fun b h => by simp [Bf, xx_out (a := a) (b := b) (h ·.2)], sum_comm, sum_T2]
    --> ⊢ ∑ i ∈ Sd d, ∑ j ∈ Sd d, ∑ x ∈ Sd d, f (a, x) * (KX z t (a, x) (i, j) - K2' (KG z (t + cm' (a, x).1 + cm' (i, j).2)) (a, x) (i, j)) * f (i, j) = ∑ i ∈ Sd d, -Ci a.l i.l 1 a.m i.m * Bf (Sd d) (Ao (a.m - i.m)) (fun c => xx z (t + cm' a + cm' c) a.l a.n i.l i.n * f (c, i)) fun k => f (k, a)
    simp only [Bf, mul_sum]; refine sum_congr rfl fun b _ => sum_congr rfl fun c _ => sum_congr rfl fun k _ => ?_
    --> b : Mode;  x✝² : b ∈ Sd d;  c : Mode;  x✝¹ : c ∈ Sd d;  k : Mode;  x✝ : k ∈ Sd d
    --> ⊢ f (a, k) * (KX z t (a, k) (b, c) - K2' (KG z (t + cm' a + cm' c)) (a, k) (b, c)) * f (b, c) = -Ci a.l b.l 1 a.m b.m * (xx z (t + cm' a + cm' c) a.l a.n b.l b.n * f (c, b) * Ao (a.m - b.m) c k * f (k, a))
    by_cases p : c.n < npl c.l ∧ k.n < npl k.l
    --> p : c.n < npl c.l ∧ k.n < npl k.l
    · simp [K2', KG_eq F _ _ _ _ (InP.le p.1) (InP.le p.2), KX, Ker, p, Ao, InP, cm']
    --> p : ¬(c.n < npl c.l ∧ k.n < npl k.l)
    · rw [← sy (c, b), ← sy (k, a), Ao, if_neg p]; simp [K2', KG, KS_out p, xm_sum F, KX, Ker, p]; /-> ⊢ f (a, k) * (… * Ci a.l b.l 1 a.m b.m * Am (a.m - b.m) c k) * f (b, c) = Ci a.l b.l 1 a.m b.m * (xx z (t + cm' a + cm' c) a.l a.n b.l b.n * f (b, c) * Am (a.m - b.m) c k * f (a, k)) -/ ring
  have sp (a) (h : a ∈ SP) : 0 < sg a.l a.n := by obtain ⟨-, -, -, -, -, -, -, -, -, b⟩ := fBase F; /-> b : ∀ a < LL, ∀ n < npl a, cw a n ≤ cmax ∧ 0 < sg a n ∧ 0 < om a n -/ exact (b _ (mem_box.1 h).1 _ (mem_SP.1 h).1).2.1
  have xb' (a) (h : a ∈ SP) := fXb F z hz t ht _ (mem_box.1 h).1 _ (mem_SP.1 h).1
  let o1 (j : Mode) := Bf (Sd d) O1 (fun i => f (i, j)) fun i => f (i, j)
  let o2 (j : Mode) := Bf (Sd d) (O2 d) (fun i => f (i, j)) fun i => f (i, j)
  have e3 := e2.trans_le (sum_le_sum fun a ha => sum_le_sum fun b hb => show _ ≤ xb z t a.l a.n b.l b.n * |Ci a.l b.l 1 a.m b.m| * sg a.l a.n / (2 * sg b.l b.n) * o1 b
      + xb z t a.l a.n b.l b.n * |Ci a.l b.l 1 a.m b.m| * sg b.l b.n / (2 * sg a.l a.n) * o2 a by
    by_cases m : a.m - b.m ∈ M3; swap; /-> m : a.m - b.m ∉ M3 -/ simp [(cov_Ci F a.l b.l 1).out a.m b.m (by simp [M3] at m; unfold Out; /-> m : ¬a.m - b.m = 1 ∧ ¬a.m - b.m = 0 ∧ ¬a.m - b.m = -1  ⊢ (↑a.l < a.m ∨ a.m < -↑a.l) ∨ (↑b.l < b.m ∨ b.m < -↑b.l) ∨ ↑1 < a.m - b.m ∨ a.m - b.m < -↑1 -/ omega)]
    --> m : a.m - b.m ∈ M3
    have x (c : Mode) : |xx z (t + cm' a + cm' c) a.l a.n b.l b.n| ≤ _ := (xb' a ha).1 _ (mem_box.1 hb).1 _ (mem_SP.1 hb).1 _ (Nat.lt_succ_of_le (cm_le F c))
    --> x : ∀ (c : Mode), |xx z (t + cm' a + cm' c) a.l a.n b.l b.n| ≤ xb z t a.l a.n b.l b.n
    generalize xb z t a.l a.n b.l b.n = X at x
    --> X : ℝ;  x : ∀ (c : Mode), |xx z (t + cm' a + cm' c) a.l a.n b.l b.n| ≤ X
    --> ⊢ … ≤ X * |Ci a.l b.l 1 a.m b.m| * sg a.l a.n / (2 * sg b.l b.n) * o1 b + X * |Ci a.l b.l 1 a.m b.m| * sg b.l b.n / (2 * sg a.l a.n) * o2 a
    rcases ((abs_nonneg _).trans (x a)).eq_or_lt with rfl | X0
    --> x : ∀ (c : Mode), |xx z (t + cm' a + cm' c) a.l a.n b.l b.n| ≤ 0
    --> ⊢ … ≤ 0 * |Ci a.l b.l 1 a.m b.m| * sg a.l a.n / (2 * sg b.l b.n) * o1 b + 0 * |Ci a.l b.l 1 a.m b.m| * sg b.l b.n / (2 * sg a.l a.n) * o2 a
    · simp at x; /-> x : ∀ (c : Mode), xx z (t + cm' a + cm' c) a.l a.n b.l b.n = 0 -/ simp [x, Bf]
    --> X0 : 0 < X
    have sa := sp a ha; have sb := sp b hb
    --> sa : 0 < sg a.l a.n;  sb : 0 < sg b.l b.n
    have o : Bf (Sd d) O1 (fun c => xx z (t + cm' a + cm' c) a.l a.n b.l b.n * f (c, b)) (fun c => xx z (t + cm' a + cm' c) a.l a.n b.l b.n * f (c, b)) ≤ X ^ 2 * o1 b := by
      unfold o1 O1; rw [Bf_diag, Bf_diag, mul_sum]; refine sum_le_sum fun c _ => ?_
      --> c : Mode;  x✝ : c ∈ Sd d
      --> ⊢ om c.l c.n * (… * (… * f (c, b))) ≤ X ^ 2 * (om c.l c.n * (f (c, b) * f (c, b)))
      linarith [mul_le_mul_of_nonneg_right (sq_le_sq.2 ((x c).trans (le_abs_self X))) (mul_nonneg (om_pos F c.l c.n).le (sq_nonneg (f (c, b))))]
    refine (le_abs_self _).trans ?_; rw [abs_mul, abs_neg]
    --> ⊢ |Ci a.l b.l 1 a.m b.m| * |…| ≤ …
    refine (mul_le_mul_of_nonneg_left ((Ao_le F m d _ _ (r := sg a.l a.n / sg b.l b.n / X) (by positivity)).trans
      (add_le_add (mul_le_mul_of_nonneg_left o (by positivity)) le_rfl)) (abs_nonneg _)).trans_eq ?_
    --> ⊢ |Ci a.l b.l 1 a.m b.m| * (sg a.l a.n / sg b.l b.n / X / 2 * (X ^ 2 * o1 b) + (sg a.l a.n / sg b.l b.n / X)⁻¹ / 2 * Bf (Sd d) (O2 d) (fun k => f (k, a)) fun k => f (k, a)) = …
    simp only [o2]; /-> ⊢ … = … + … * Bf (Sd d) (O2 d) (fun k => f (k, a)) fun k => f (k, a) -/ field_simp)
  --> e3 : Bf (T2 d) (KX z t) f f - Bf (T2 d) (fun x y => K2' (KG z (t + cm' x.1 + cm' y.2)) x y) f f ≤ ∑ i ∈ SP, ∑ i_1 ∈ SP, (xb z t i.l i.n i_1.l i_1.n * |Ci i.l i_1.l 1 i.m i_1.m| * sg i.l i.n / (2 * sg i_1.l i_1.n) * o1 i_1 + xb z t i.l i.n i_1.l i_1.n * |Ci i.l i_1.l 1 i.m i_1.m| * sg i_1.l i_1.n / (2 * sg i.l i.n) * o2 i)
  have e4 : ∑ j ∈ SP, (lin z 7 (t + cm' j) 1 (cm' j) * o1 j + lin z 9 (t + cm' j) 1 (cm' j) * o2 j) ≤ ∑ j ∈ Sd d, _ :=
    sum_le_sum_of_subset_of_nonneg (SP_sub hd) fun j a b => by
      --> j : Mode;  a : j ∈ Sd d;  b : j ∉ SP
      --> ⊢ 0 ≤ lin z 7 (t + cm' j) 1 ↑(cm' j) * o1 j + lin z 9 (t + cm' j) 1 ↑(cm' j) * o2 j
      rw [cm_out fun p => b (mem_SP.2 ⟨p, (mem_Sd.1 a).2⟩)]
      --> ⊢ 0 ≤ lin z 7 (t + ch) 1 ↑ch * o1 j + lin z 9 (t + ch) 1 ↑ch * o2 j
      exact add_nonneg (mul_nonneg (fTail F z hz t ht).2.2.1 (O1_pos F ..)) (mul_nonneg (fTail F z hz t ht).2.2.2 (O2_pos F ..))
  --> e4 : ∑ j ∈ SP, (lin z 7 (t + cm' j) 1 ↑(cm' j) * o1 j + lin z 9 (t + cm' j) 1 ↑(cm' j) * o2 j) ≤ ∑ j ∈ Sd d, (lin z 7 (t + cm' j) 1 ↑(cm' j) * o1 j + lin z 9 (t + cm' j) 1 ↑(cm' j) * o2 j)
  have e5 := e3.trans (le_trans (by
    --> ⊢ ∑ i ∈ SP, ∑ i_1 ∈ SP, (xb z t i.l i.n i_1.l i_1.n * |Ci i.l i_1.l 1 i.m i_1.m| * sg i.l i.n / (2 * sg i_1.l i_1.n) * o1 i_1 + xb z t i.l i.n i_1.l i_1.n * |Ci i.l i_1.l 1 i.m i_1.m| * sg i_1.l i_1.n / (2 * sg i.l i.n) * o2 i) ≤ ∑ j ∈ SP, (lin z 7 (t + cm' j) 1 ↑(cm' j) * o1 j + lin z 9 (t + cm' j) 1 ↑(cm' j) * o2 j)
    simp only [sum_add_distrib]; rw [sum_comm]; simp only [← sum_mul, ← sum_div]
    --> ⊢ ∑ x ∈ SP, (∑ i ∈ SP, xb z t i.l i.n x.l x.n * |Ci i.l x.l 1 i.m x.m| * sg i.l i.n) / (2 * sg x.l x.n) * o1 x + ∑ x ∈ SP, (∑ i ∈ SP, xb z t x.l x.n i.l i.n * |Ci x.l i.l 1 x.m i.m| * sg i.l i.n) / (2 * sg x.l x.n) * o2 x ≤ ∑ x ∈ SP, lin z 7 (t + cm' x) 1 ↑(cm' x) * o1 x + ∑ x ∈ SP, lin z 9 (t + cm' x) 1 ↑(cm' x) * o2 x
    refine add_le_add (sum_le_sum fun a ha => mul_le_mul_of_nonneg_right ?_ (O1_pos F ..)) (sum_le_sum fun a ha => mul_le_mul_of_nonneg_right ?_ (O2_pos F ..))
    --> a : Mode;  ha : a ∈ SP
    --> ⊢ (∑ i ∈ SP, xb z t i.l i.n a.l a.n * |Ci i.l a.l 1 i.m a.m| * sg i.l i.n) / (2 * sg a.l a.n) ≤ lin z 7 (t + cm' a) 1 ↑(cm' a)
    all_goals
      obtain ⟨k, hk, e⟩ := mode_k (SP_sub hd ha)
      first | refine le_of_eq_of_le ?_ ((xb' a ha).2 k hk).1 | refine le_of_eq_of_le ?_ ((xb' a ha).2 k hk).2
      rw [SP, sum_box]; congr 1; refine sum_congr rfl fun l hl => ?_
      simp only [e, Ci_eq (mem_range.1 hl).le (mem_box.1 ha).1.le, Ci_eq (mem_box.1 ha).1.le (mem_range.1 hl).le]) e4)
  --> e5 : Bf (T2 d) (KX z t) f f - Bf (T2 d) (fun x y => K2' (KG z (t + cm' x.1 + cm' y.2)) x y) f f ≤ ∑ j ∈ Sd d, (lin z 7 (t + cm' j) 1 ↑(cm' j) * o1 j + lin z 9 (t + cm' j) 1 ↑(cm' j) * o2 j)
  unfold R2' LT
  --> ⊢ 0 ≤ (Bf (T2 d) (fun x y => gg / 2 * yy z (t + cm' x.1 + cm' x.2) * wk 1 x y) f f + ∑ j ∈ Sd d, Bf (Sd d) (fun i k => dg (Lam z (t + cm' j) 1 ↑(cm' j)) i k + (lin z 7 (t + cm' j) 1 ↑(cm' j) * O1 i k + lin z 9 (t + cm' j) 1 ↑(cm' j) * O2 d i k)) (fun i => f (i, j)) fun i => f (i, j)) + Bf (T2 d) (fun x y => K2' (KG z (t + cm' x.1 + cm' y.2)) x y) f f
  simp only [Bf_add, Bf_mul, sum_add_distrib, o1, o2] at h e5 ⊢; linarith

def MQk (i k : Mode) : ℝ := ∑ c ∈ SP, ((if npl i.l ≤ i.n ∧ npl k.l ≤ k.n then 1 / om c.l c.n else 0) - 1 / om0) * if i.m = k.m then A1 c i * A1 c k else 0
theorem O2_eq {d i} (hd : KK ≤ d) (hi : i ∈ Sd d) (k) : O2 d i k = 2 / om0 * H1 i k + MQk i k := by
  rw [← sub_eq_iff_eq_add', div_mul_eq_mul_div, ← Am_sq hd hi, O2, sum_comm, sum_comm (s := M3), sum_div, ← sum_sub_distrib,
    sum_SP hd fun c (h : ¬c.n < npl c.l) => by simp [Ao, InP, h, om, sum_div]]
  --> ⊢ ∑ i_1 ∈ SP, (∑ x ∈ M3, Ao x i_1 i * Ao x i_1 k / om i_1.l i_1.n - (∑ x ∈ M3, Am x i_1 i * Am x i_1 k) / om0) = MQk i k
  refine sum_congr rfl fun c hc => ?_
  --> c : Mode;  hc : c ∈ SP
  --> ⊢ ∑ x ∈ M3, Ao x c i * Ao x c k / om c.l c.n - (∑ x ∈ M3, Am x c i * Am x c k) / om0 = ((if npl i.l ≤ i.n ∧ npl k.l ≤ k.n then 1 / om c.l c.n else 0) - 1 / om0) * if i.m = k.m then A1 c i * A1 c k else 0
  by_cases p : i.n < npl i.l <;> by_cases q : k.n < npl k.l <;> simp only [Ao, InP, (mem_SP.1 hc).1, ← not_lt, p, q, ← sum_div] <;> simp [Am_sum] <;> split_ifs <;> ring
def Z1k (z s : ℕ) (σ : ℝ) (i k : Mode) : ℝ := (yy z (s + cm' i) - lin z 9 s (NN - 1) σ * (2 / om0)) * H1 i k - dg (Lam z s (NN - 1) σ) i k - dg (ob z) i k
  + (if i = k then 3 / 2 * yy z (s + cm' i) + lin z 3 (s + cm' i) 1 (cm' i) - lin z 7 s (NN - 1) σ * om i.l i.n else 0)
  + ∑ a ∈ SP, KG z (s + cm' a) a k i a - lin z 9 s (NN - 1) σ * MQk i k
theorem KG_far (F : Facts) {a k : Mode} (ha : a ∈ SP) (hk : ¬(k.l ≤ LL ∧ k.l + 2 * k.n ≤ KK)) (z u i) : KG z u a k i a = 0 := by
  simp [KG, Am, A1_out (mem_SP.1 ha).1 hk, KS_out (c := a) (d := k) fun h => hk h.2.le]
abbrev md (g i : ℕ) : Mode := ⟨ml g i, mn g i, mk g i - ml g i⟩
theorem Z1k_md (F : Facts) {g i j} (hg : g < 2 * KK + 1) (hi : i < MN g) (hj : j < MN g) (z s σ) : Z1k z s σ (md g i) (md g j) = Z1 z s σ g i j := by
  obtain ⟨a1, a2, a3, -⟩ := fList F g hg i hi; obtain ⟨b1, b2, b3, -⟩ := fList F g hg j hj
  --> a1 : ml g i + 2 * mn g i ≤ KK;  a2 : Numerics.mk g i ≤ 2 * ml g i
  --> a3 : Numerics.mk g i + KK = ml g i + g;  b1 : ml g j + 2 * mn g j ≤ KK
  --> b2 : Numerics.mk g j ≤ 2 * ml g j;  b3 : Numerics.mk g j + KK = ml g j + g
  have m : ((mk g i : ℤ) - ml g i = mk g j - ml g j) = True := eq_true (by omega)
  unfold Z1k Z1; congr 2
  · rw [H1_eq (mem_Sd.2 (by dsimp only; omega)) (mem_Sd.2 (by dsimp only; /-> ⊢ ml g j + 2 * mn g j < KK + 1 ∧ -↑(ml g j) ≤ ↑(Numerics.mk g j) - ↑(ml g j) ∧ ↑(Numerics.mk g j) - ↑(ml g j) ≤ ↑(ml g j) -/ omega))]
    simp only [dg, Mode.mk.injEq, m, and_true, Zd, cm']
    by_cases e : ml g i = ml g j <;> simp [e]
  --> ⊢ ∑ a ∈ SP, KG z (s + cm' a) a (md g j) (md g i) a = Zc z s (ml g i) (mn g i) (Numerics.mk g i) (ml g j) (mn g j) (Numerics.mk g j)
  · rw [Zc]; split_ifs with h; swap; /-> h : ¬ml g j ≤ LL  ⊢ ∑ a ∈ SP, KG z (s + cm' a) a (md g j) (md g i) a = 0 -/ exact sum_eq_zero fun a ha => KG_far F ha (h ·.1) ..
    --> h : ml g j ≤ LL
    --> ⊢ … = ∑ a ∈ range LL, ∑ na ∈ range (npl a), if used a na (ml g i) (mn g i) = 1 then ∑ L ∈ range (a + ml g i + 1), XT z (s + cw a na) L a na (ml g i) (mn g i) a na (ml g j) (mn g j) * ∑ u ∈ range (2 * a + 1), CC a (ml g i) u (Numerics.mk g i) L * CC a (ml g j) u (Numerics.mk g j) L else 0
    rw [SP, sum_box]; refine sum_congr rfl fun a ha => sum_congr rfl fun n hn => ?_
    --> a : ℕ;  ha : a ∈ range LL;  n : ℕ;  hn : n ∈ range (npl a)
    --> ⊢ ∑ k ∈ range (2 * a + 1), KG z (s + cm' { l := a, n := n, m := ↑k - ↑a }) { l := a, n := n, m := ↑k - ↑a } (md g j) (md g i) { l := a, n := n, m := ↑k - ↑a } = if used a n (ml g i) (mn g i) = 1 then ∑ L ∈ range (a + ml g i + 1), XT z (s + cw a n) L a n (ml g i) (mn g i) a n (ml g j) (mn g j) * … else 0
    rw [mem_range] at ha hn
    --> ha : a < LL;  hn : n < npl a
    rw [sum_congr rfl fun u _ => KG_eq F _ _ _ _ (InP.le hn) ⟨h, b1⟩]
    --> ⊢ ∑ u ∈ range (2 * a + 1), Ker Ci Ci (XT z (s + cm' { l := a, n := n, m := ↑u - ↑a })) { l := a, n := n, m := ↑u - ↑a } (md g j) (md g i) { l := a, n := n, m := ↑u - ↑a } = …
    split_ifs with e; swap; /-> e : ¬used a n (ml g i) (mn g i) = 1  ⊢ ∑ u ∈ range (2 * a + 1), Ker Ci Ci (XT z (s + cm' { l := a, n := n, m := ↑u - ↑a })) { l := a, n := n, m := ↑u - ↑a } (md g j) (md g i) { l := a, n := n, m := ↑u - ↑a } = 0 -/ simp [Ker, XT_zero e]
    --> e : used a n (ml g i) (mn g i) = 1
    --> ⊢ ∑ u ∈ range (2 * a + 1), Ker Ci Ci (XT z (s + cm' { l := a, n := n, m := ↑u - ↑a })) { l := a, n := n, m := ↑u - ↑a } (md g j) (md g i) { l := a, n := n, m := ↑u - ↑a } = ∑ L ∈ range (a + ml g i + 1), XT z (s + cw a n) L a n (ml g i) (mn g i) a n (ml g j) (mn g j) * ∑ u ∈ range (2 * a + 1), CC a (ml g i) u (Numerics.mk g i) L * CC a (ml g j) u (Numerics.mk g j) L
    simp only [Ker, sub_right_inj, m, if_true, Ci_eq ha.le h, Ci_eq ha.le (npl_lt (used_P e).2).1.le, mul_sum, cm']; /-> ⊢ ∑ u ∈ range (2 * a + 1), ∑ L ∈ range (a + ml g i + 1), … * (CC a (ml g i) u (Numerics.mk g i) L * CC a (ml g j) u (Numerics.mk g j) L) = ∑ x ∈ range (a + ml g i + 1), ∑ i_1 ∈ range (2 * a + 1), XT z (s + cw a n) x a n (ml g i) (mn g i) a n (ml g j) (mn g j) * (CC a (ml g i) i_1 (Numerics.mk g i) x * CC a (ml g j) i_1 (Numerics.mk g j) x) -/ exact sum_comm
  --> ⊢ MQk (md g i) (md g j) = MQ g i j
  · rw [MQ, MQk]; simp only [m, if_true]; by_cases h : ml g i ≤ LL ∧ ml g j ≤ LL
    --> h : ml g i ≤ LL ∧ ml g j ≤ LL  ⊢ (long)
    · rw [if_pos h, SP, sum_box]; refine sum_congr rfl fun a ha => sum_congr rfl fun n hn => ?_
      --> a : ℕ;  ha : a ∈ range LL;  n : ℕ;  hn : n ∈ range (npl a)  ⊢ (long)
      rw [mem_range] at ha hn; rw [mul_sum]; refine sum_congr rfl fun u _ => ?_
      --> ha : a < LL;  hn : n < npl a;  u : ℕ;  x✝ : u ∈ range (2 * a + 1)  ⊢ (long)
      rw [A1_eq F (InP.le hn) ⟨h.1, a1⟩, A1_eq F (InP.le hn) ⟨h.2, b1⟩]; simp only [Ci_eq ha.le h.1, Ci_eq ha.le h.2]; ring
    --> h : ¬(ml g i ≤ LL ∧ ml g j ≤ LL)  ⊢ (long)
    · rw [if_neg h]; /-> ⊢ ∑ x ∈ SP, ((if npl (ml g i) ≤ mn g i ∧ npl (ml g j) ≤ mn g j then 1 / om x.l x.n else 0) - 1 / om0) * (A1 x (md g i) * A1 x (md g j)) = 0 -/ exact sum_eq_zero fun c hc => mul_eq_zero_of_right _ (mul_eq_zero.2 ((not_and_or.1 h).imp (fun h => A1_out (mem_SP.1 hc).1 (h ·.1)) fun h => A1_out (mem_SP.1 hc).1 (h ·.1)))
theorem Z1k_end (F : Facts) {z t d} (hz : z < NC) (ht : t < TT + 2) (hd : KK ≤ d) (f) : 0 ≤ Bf (Sd d) (Z1k z t (sv t)) f f := by
  obtain ⟨s0, z0, ps⟩ := fQ1 F z hz t ht
  --> s0 : 0 ≤ Numerics.slope z t ↑(sv t);  z0 : 0 ≤ Zt z t ↑(sv t)
  --> ps : ∀ g < 2 * KK + 1, psd (MN g) fun i j => Z1 z t (↑(sv t)) g i j
  generalize (sv t : ℝ) = σ at *
  --> σ : ℝ;  s0 : 0 ≤ Numerics.slope z t σ;  z0 : 0 ≤ Zt z t σ
  --> ps : ∀ g < 2 * KK + 1, psd (MN g) fun i j => Z1 z t σ g i j  ⊢ 0 ≤ Bf (Sd d) (Z1k z t σ) f f
  have (i : Mode) : ∃ r, i ∈ Sd (KK + 1) → r < MN (i.m + KK).toNat ∧ md (i.m + KK).toNat r = i := by
    by_cases h : i ∈ Sd (KK + 1); swap; /-> h : i ∉ Sd (KK + 1) -/ simp [h]
    --> h : i ∈ Sd (KK + 1)
    obtain ⟨k, hk, e⟩ := mode_k h; rw [mem_Sd] at h
    --> h : i.l + 2 * i.n < KK + 1 ∧ -↑i.l ≤ i.m ∧ i.m ≤ ↑i.l;  k : ℕ;  hk : k < 2 * i.l + 1
    --> e : i.m = ↑k - ↑i.l
    obtain ⟨r, hr, n⟩ := exists_ne_zero_of_sum_ne_zero (fFull F i.l (by omega) i.n (by unfold nr; omega) k hk)
    --> r : ℕ;  hr : r ∈ range (MN (k + KK - i.l))
    --> n : (if ml (k + KK - i.l) r = i.l ∧ mn (k + KK - i.l) r = i.n then 1 else 0) ≠ 0
    rw [show (i.m + KK).toNat = k + KK - i.l by omega]; rw [mem_range] at hr
    --> hr : r < MN (k + KK - i.l)  ⊢ ∃ r, i ∈ Sd (KK + 1) → r < MN (k + KK - i.l) ∧ md (k + KK - i.l) r = i
    have := (fList F _ (by omega) r hr).2.2.1; have := (ite_ne_right_iff.1 n).1
    --> this✝ : Numerics.mk (k + KK - i.l) r + KK = ml (k + KK - i.l) r + (k + KK - i.l)
    --> this : ml (k + KK - i.l) r = i.l ∧ mn (k + KK - i.l) r = i.n
    exact ⟨r, fun _ => ⟨hr, by ext <;> dsimp only <;> omega⟩⟩
  choose ix hix using this
  --> ix : Mode → ℕ;  hix : ∀ i ∈ Sd (KK + 1), ix i < MN (i.m + ↑KK).toNat ∧ md (i.m + ↑KK).toNat (ix i) = i
  have a := psd_pull (T := Sd d) (fun i => if i.l + 2 * i.n ≤ KK then f i else 0) (·.m) ix (fun m => if m ≤ KK then MN (m + KK).toNat else 0) (fun m => Z1 z t σ (m + KK).toNat)
    fun i _ h => by split_ifs at h ⊢; exact ps _ (by omega); /-> i : Mode;  x✝ : i ∈ Sd d;  h✝ : ¬i.m ≤ ↑KK;  h : ix i < 0  ⊢ psd 0 (Z1 z t σ (i.m + ↑KK).toNat) -/ omega
  --> a : 0 ≤ Bf (Sd d) (fun x y => if x.m = y.m ∧ (ix x < if x.m ≤ ↑KK then MN (x.m + ↑KK).toNat else 0) ∧ ix y < if x.m ≤ ↑KK then MN (x.m + ↑KK).toNat else 0 then Z1 z t σ (x.m + ↑KK).toNat (ix x) (ix y) else 0) (fun i => if i.l + 2 * i.n ≤ KK then f i else 0) fun i => if i.l + 2 * i.n ≤ KK then f i else 0
  refine a.trans (sum_le_sum fun i hi => sum_le_sum fun k hk => ?_)
  --> i : Mode;  hi : i ∈ Sd d;  k : Mode;  hk : k ∈ Sd d
  --> ⊢ (fun i => if i.l + 2 * i.n ≤ KK then f i else 0) i * (fun x y => if x.m = y.m ∧ (ix x < if x.m ≤ ↑KK then MN (x.m + ↑KK).toNat else 0) ∧ ix y < if x.m ≤ ↑KK then MN (x.m + ↑KK).toNat else 0 then Z1 z t σ (x.m + ↑KK).toNat (ix x) (ix y) else 0) i k * (fun i => if i.l + 2 * i.n ≤ KK then f i else 0) k ≤ f i * Z1k z t σ i k * f k
  have mi := mem_Sd.1 hi; have mk := mem_Sd.1 hk
  --> mi : i.l + 2 * i.n < d ∧ -↑i.l ≤ i.m ∧ i.m ≤ ↑i.l;  mk : k.l + 2 * k.n < d ∧ -↑k.l ≤ k.m ∧ k.m ≤ ↑k.l
  by_cases e : i.l + 2 * i.n ≤ KK ∧ k.l + 2 * k.n ≤ KK
  --> e : i.l + 2 * i.n ≤ KK ∧ k.l + 2 * k.n ≤ KK
  · have hi : i ∈ Sd (KK + 1) := mem_Sd.2 (by omega)
    have hk : k ∈ Sd (KK + 1) := mem_Sd.2 (by omega)
    by_cases m : i.m = k.m
    --> m : i.m = k.m
    · obtain ⟨a, b⟩ := hix i hi; obtain ⟨c, g⟩ := hix k hk; rw [m] at a b
      --> a : ix i < MN (k.m + ↑KK).toNat;  b : md (k.m + ↑KK).toNat (ix i) = i
      --> c : ix k < MN (k.m + ↑KK).toNat;  g : md (k.m + ↑KK).toNat (ix k) = k
      simp only [e, m, show k.m ≤ KK by omega, if_true, a, c, and_self]; /-> ⊢ f i * Z1 z t σ (k.m + ↑KK).toNat (ix i) (ix k) * f k ≤ f i * Z1k z t σ i k * f k -/ rw [← Z1k_md F (by omega) a c, b, g]
    --> m : ¬i.m = k.m
    · simp [Z1k, m, H1_eq hi hk, dg, Mode.ext_iff, MQk, KG, xm_sum F, KS, Ker]; /-> ⊢ 0 ≤ (f i * ∑ a ∈ SP, xx z (t + cm' a) a.l a.n i.l i.n * Ci a.l i.l 1 a.m i.m * Am (a.m - i.m) a k) * f k -/ simp [Am, Ne.symm m]
  --> e : ¬(i.l + 2 * i.n ≤ KK ∧ k.l + 2 * k.n ≤ KK)
  have np : ¬(InP i ∧ InP k) := fun h => e ⟨h.1.le.2, h.2.le.2⟩
  have h1 : H1 i k = if i = k then (2 * k.n + k.l : ℝ) else 0 := by
    by_cases h : KK ≤ k.l + 2 * k.n; /-> h : KK ≤ k.l + 2 * k.n -/ exact H1_tail hi h
    --> h : ¬KK ≤ k.l + 2 * k.n
    rw [H1_symm hd hi hk, H1_tail hk (by omega), if_neg (by rintro rfl; omega), if_neg (by rintro rfl; /-> hk : i ∈ Sd d;  mk : i.l + 2 * i.n < d ∧ -↑i.l ≤ i.m ∧ i.m ≤ ↑i.l;  e : ¬(i.l + 2 * i.n ≤ KK ∧ i.l + 2 * i.n ≤ KK);  np : ¬(InP i ∧ InP i);  h : ¬KK ≤ i.l + 2 * i.n  ⊢ False -/ omega)]
  have h2 : MQk i k = 0 := sum_eq_zero fun c hc => by rcases not_and_or.1 e with h | h <;> simp [A1_out (mem_SP.1 hc).1 (h ·.2)]
  have h3 : ∑ a ∈ SP, KG z (t + cm' a) a k i a = 0 := sum_eq_zero fun c hc => by
    --> c : Mode;  hc : c ∈ SP  ⊢ KG z (t + cm' c) c k i c = 0
    rcases not_and_or.1 e with h | h; exact KG_out (h ·.2.le.2) ..; /-> h : ¬k.l + 2 * k.n ≤ KK -/ exact KG_far F hc (h ·.2) ..
  refine le_of_eq_of_le (b := 0) (by rcases not_and_or.1 e with h | h <;> simp only [h, if_false, mul_zero, zero_mul]) ?_
  --> ⊢ 0 ≤ f i * Z1k z t σ i k * f k
  obtain ⟨-, -, -, n2, -, -, -, -, o0, -⟩ := fBase F
  --> n2 : 2 < npl 0;  o0 : 0 ≤ ov 0
  have := npl_lt n2
  --> this : 0 < LL ∧ 0 + 2 * 2 < KK
  rw [Z1k, h1, h2, h3]
  --> ⊢ 0 ≤ f i * ((((yy z (t + cm' i) - lin z 9 t (↑NN - 1) σ * (2 / om0)) * if i = k then 2 * ↑k.n + ↑k.l else 0) - dg (Lam z t (↑NN - 1) σ) i k - dg (ob z) i k + if i = k then 3 / 2 * yy z (t + cm' i) + lin z 3 (t + cm' i) 1 ↑(cm' i) - lin z 7 t (↑NN - 1) σ * om i.l i.n else 0) + 0 - lin z 9 t (↑NN - 1) σ * 0) * f k
  by_cases q : i = k
  --> q : i = k
  · subst q; replace np : ¬i.n < npl i.l := fun h => np ⟨h, h⟩
    --> hk : i ∈ Sd d;  mk : i.l + 2 * i.n < d ∧ -↑i.l ≤ i.m ∧ i.m ≤ ↑i.l
    --> e : ¬(i.l + 2 * i.n ≤ KK ∧ i.l + 2 * i.n ≤ KK);  h1 : H1 i i = if i = i then 2 * ↑i.n + ↑i.l else 0
    --> h2 : MQk i i = 0;  h3 : ∑ a ∈ SP, KG z (t + cm' a) a i i a = 0
    --> ⊢ 0 ≤ f i * (((… * if i = i then 2 * ↑i.n + ↑i.l else 0) - dg (Lam z t (↑NN - 1) σ) i i - dg (ob z) i i + if i = i then … else 0) + 0 - lin z 9 t (↑NN - 1) σ * 0) * f i
    have o : ob z i.l i.n i.n ≤ if z = 0 then 0 else ov 0 := by unfold ob; /-> ⊢ (if i.l ≠ 0 then 0 else if z = 0 then if i.n = 0 ∧ i.n = 0 then -1 else 0 else if i.n = 0 ∧ i.n = 0 then 1 else if i.n = 0 ∧ i.n = 1 then (-1) ^ z * ov 1 else if i.n = 0 ∧ i.n = 2 then (-1) ^ (z / 2) * ov 1 else if i.n = i.n ∧ 2 < i.n then ov 0 else 0) ≤ if z = 0 then 0 else ov 0 -/ split_ifs <;> first | omega | linarith
    have l : (KK + 1 : ℝ) ≤ 2 * i.n + i.l := by norm_cast; /-> ⊢ KK + 1 ≤ 2 * i.n + i.l -/ omega
    rw [mul_right_comm]; refine mul_nonneg (mul_self_nonneg _) ?_
    --> ⊢ 0 ≤ … - lin z 9 t (↑NN - 1) σ * 0
    have := mul_le_mul_of_nonneg_left l s0
    --> this : Numerics.slope z t σ * (↑KK + 1) ≤ Numerics.slope z t σ * (2 * ↑i.n + ↑i.l)
    simp only [Zt, Numerics.slope] at z0 this; simp [dg, Lam, np, cm_out np, om]; linarith
  --> q : ¬i = k
  by_cases r : i.l = k.l ∧ i.m = k.m; swap; /-> r : ¬(i.l = k.l ∧ i.m = k.m) -/ simp [q, dg, r]
  --> r : i.l = k.l ∧ i.m = k.m
  have n : i.n ≠ k.n := fun h => q (Mode.ext r.1 h r.2)
  have o : ob z i.l i.n k.n = 0 := by unfold ob; /-> ⊢ (if i.l ≠ 0 then 0 else if z = 0 then if i.n = 0 ∧ k.n = 0 then -1 else 0 else if i.n = 0 ∧ k.n = 0 then 1 else if i.n = 0 ∧ k.n = 1 then (-1) ^ z * ov 1 else if i.n = 0 ∧ k.n = 2 then (-1) ^ (z / 2) * ov 1 else if i.n = k.n ∧ 2 < i.n then ov 0 else 0) = 0 -/ split_ifs <;> first | rfl | omega
  simp only [q, if_false, dg, Lam, show ¬(i.n < npl i.l ∧ k.n < npl i.l) by simpa only [InP, r.1] using np, n, o]; /-> ⊢ 0 ≤ f i * (((… * 0 - if i.l = k.l ∧ i.m = k.m then 0 else 0) - if i.l = k.l ∧ i.m = k.m then 0 else 0) + 0 + 0 - lin z 9 t (↑NN - 1) σ * 0) * f k -/ simp
theorem Z1k_pos (F : Facts) {z s d} (hz : z < NC) (hs : s ≤ cmax * NN) (hd : KK ≤ d) (f) : 0 ≤ Bf (Sd d) (Z1k z s s) f f := by
  by_cases h : s ≤ TT; /-> h : s ≤ TT -/ simpa [sv, h] using Z1k_end F hz (t := s) (by omega) hd f
  --> h : ¬s ≤ TT
  have e (t) (ht : TT ≤ t) (σ) : Z1k z t σ = fun i k => Z1k z TT 0 i k + σ * (Z1k z TT 1 i k - Z1k z TT 0 i k) := by
    have a (c) : min (t + c) TT = min (TT + c) TT := by omega
    have b : min t TT = min TT TT := by omega
    ext i k; unfold Z1k KG KS; simp only [dg, Lam, yy, lin, xm, xx, Xm, a, b]; /-> i k : Mode  ⊢ (long) -/ split_ifs <;> ring
  have a := Z1k_end F hz (t := TT) (by omega) hd f; have b := Z1k_end F hz (t := TT + 1) (by omega) hd f
  --> a : 0 ≤ Bf (Sd d) (Z1k z TT ↑(sv TT)) f f;  b : 0 ≤ Bf (Sd d) (Z1k z (TT + 1) ↑(sv (TT + 1))) f f
  rw [e _ (by omega), Bf_add, Bf_mul] at a b ⊢; rw [sv] at a b; rw [if_pos le_rfl] at a; rw [if_neg (by omega)] at b
  --> a : 0 ≤ Bf (Sd d) (Z1k z TT 0) f f + ↑TT * Bf (Sd d) (fun i k => Z1k z TT 1 i k - Z1k z TT 0 i k) f f
  --> b : 0 ≤ Bf (Sd d) (Z1k z TT 0) f f + ↑(cmax * NN) * Bf (Sd d) (fun i k => Z1k z TT 1 i k - Z1k z TT 0 i k) f f
  --> ⊢ 0 ≤ Bf (Sd d) (Z1k z TT 0) f f + ↑s * Bf (Sd d) (fun i k => Z1k z TT 1 i k - Z1k z TT 0 i k) f f
  have h1 : (TT : ℝ) ≤ s := by norm_cast; /-> ⊢ TT ≤ s -/ omega
  have h2 : (s : ℝ) ≤ (cmax * NN : ℕ) := by norm_cast
  rcases le_total 0 (Bf (Sd d) (fun i k => Z1k z TT 1 i k - Z1k z TT 0 i k) f f) with p | p <;> nlinarith
theorem R1_pos (F : Facts) {z s d} (hz : z < NC) (hs : s ≤ cmax * NN) (hd : KK ≤ d) (f) :
    Bf (Sd d) (LT d z s (NN - 1) s) f f + Bf (Sd d) (dg (ob z)) f f ≤ Bf (Sd d) H1 (fun i => yy z (s + cm' i) * f i) f
      + ∑ i ∈ Sd d, (3 / 2 * yy z (s + cm' i) + lin z 3 (s + cm' i) 1 (cm' i)) * (f i * f i) + Bf (Sd d) (fun i k => ∑ a ∈ Sd d, KG z (s + cm' a) a k i a) f f := by
  refine sub_nonneg.1 ((Z1k_pos F hz hs hd f).trans_eq ?_)
  --> ⊢ Bf (Sd d) (Z1k z s ↑s) f f = … - (Bf (Sd d) (LT d z s (↑NN - 1) ↑s) f f + Bf (Sd d) (dg (ob z)) f f)
  rw [← Bf_diag]; simp only [Bf, ← sum_add_distrib, ← sum_sub_distrib]; refine sum_congr rfl fun i hi => sum_congr rfl fun k _ => ?_
  --> i : Mode;  hi : i ∈ Sd d;  k : Mode;  x✝ : k ∈ Sd d
  --> ⊢ f i * Z1k z s (↑s) i k * f k = yy z (s + cm' i) * f i * H1 i k * f k + (f i * if i = k then 3 / 2 * yy z (s + cm' i) + lin z 3 (s + cm' i) 1 ↑(cm' i) else 0) * f k + (f i * …) * f k - (f i * LT d z s (↑NN - 1) (↑s) i k * f k + f i * dg (ob z) i k * f k)
  rw [Z1k, LT, O2_eq hd hi, O1, sum_SP hd fun a h => KG_out (h ·.1) ..]; split_ifs <;> ring
end BEC
end

/-! ## Many bosons: what a certificate proves -/
noncomputable section
namespace BEC
open Finset Numerics Function

abbrev Tn (N : ℕ) := (Fin N → Mode) → ℝ
def TS (d N : ℕ) : Finset (Fin N → Mode) := Fintype.piFinset fun _ => Sd d
variable {N n : ℕ}
theorem mem_TS {d} {κ : Fin N → Mode} : κ ∈ TS d N ↔ ∀ a, κ a ∈ Sd d := Fintype.mem_piFinset
def Sy {α M : Type*} (c : (Fin N → α) → M) : Prop := ∀ (σ : Equiv.Perm (Fin N)) κ, c (κ ∘ σ) = c κ
theorem sum_cons' {M : Type*} [AddCommMonoid M] (d) (G : (Fin (N + 1) → Mode) → M) : ∑ κ ∈ TS d (N + 1), G κ = ∑ r ∈ TS d N, ∑ i ∈ Sd d, G (Fin.cons i r) := by
  rw [← sum_product']
  --> ⊢ ∑ κ ∈ TS d (N + 1), G κ = ∑ x ∈ TS d N ×ˢ Sd d, G (Fin.cons x.2 x.1)
  exact sum_nbij' (fun κ => (Fin.tail κ, κ 0)) (fun x => Fin.cons x.2 x.1) (by simp +contextual [mem_TS, Fin.tail]) (by simp +contextual [mem_TS, Fin.forall_fin_succ]) (by simp) (by simp) (by simp)
theorem sum_cons2 (d) (G : Tn (n + 2)) : ∑ κ ∈ TS d (n + 2), G κ = ∑ r ∈ TS d n, ∑ x ∈ T2 d, G (Fin.cons x.1 (Fin.cons x.2 r)) := by
  simp only [sum_cons', sum_T2]; /-> ⊢ ∑ r ∈ TS d n, ∑ i ∈ Sd d, ∑ i_1 ∈ Sd d, G (Fin.cons i_1 (Fin.cons i r)) = ∑ x ∈ TS d n, ∑ x_1 ∈ Sd d, ∑ x_2 ∈ Sd d, G (Fin.cons x_1 (Fin.cons x_2 x)) -/ exact sum_congr rfl fun _ _ => sum_comm
theorem sum_perm {M : Type*} [AddCommMonoid M] (d) (σ : Equiv.Perm (Fin N)) (G : (Fin N → Mode) → M) : ∑ κ ∈ TS d N, G (κ ∘ σ) = ∑ κ ∈ TS d N, G κ :=
  sum_nbij' (· ∘ σ) (· ∘ σ.symm) (by simp +contextual [mem_TS]) (by simp +contextual [mem_TS]) (by simp [comp_assoc]) (by simp [comp_assoc]) (by simp)
theorem sum_upd {M : Type*} [AddCommMonoid M] (d) (a : Fin N) (G : (Fin N → Mode) → Mode → M) :
    ∑ κ ∈ TS d N, ∑ b ∈ Sd d, G (update κ a b) (κ a) = ∑ κ ∈ TS d N, ∑ b ∈ Sd d, G κ b := by
  rw [← sum_product', ← sum_product']
  --> ⊢ ∑ x ∈ TS d N ×ˢ Sd d, G (update x.1 a x.2) (x.1 a) = ∑ x ∈ TS d N ×ˢ Sd d, G x.1 x.2
  have h (x) (h : x ∈ TS d N ×ˢ Sd d) : (update x.1 a x.2, x.1 a) ∈ TS d N ×ˢ Sd d := by
    simp only [mem_product, mem_TS] at h ⊢; /-> h : (∀ (a : Fin N), x.1 a ∈ Sd d) ∧ x.2 ∈ Sd d  ⊢ (∀ (a_1 : Fin N), update x.1 a x.2 a_1 ∈ Sd d) ∧ x.1 a ∈ Sd d -/ exact ⟨fun b => by by_cases e : b = a <;> simp [e, h], h.1 a⟩
  exact sum_nbij' (fun x => (update x.1 a x.2, x.1 a)) (fun x => (update x.1 a x.2, x.1 a)) h h (by simp) (by simp) (by simp)
theorem Sy.upd {c : Tn N} (h : Sy c) (σ : Equiv.Perm (Fin N)) (κ a b) : c (update (κ ∘ σ) a b) = c (update κ (σ a) b) := by
  rw [← h σ (update κ _ _), update_comp_equiv]; /-> ⊢ c (update (κ ∘ ⇑σ) a b) = c (update (κ ∘ ⇑σ) ((Equiv.symm σ) (σ a)) b) -/ simp
theorem Sy.cons {c : Tn (N + 1)} (h : Sy c) (i) (σ : Equiv.Perm (Fin N)) (r) : c (Fin.cons i (r ∘ σ)) = c (Fin.cons i r) := by
  rw [← h (Equiv.Perm.decomposeFin.symm (0, σ)) (Fin.cons i r)]; congr 1; funext a; /-> a : Fin (N + 1)  ⊢ Fin.cons i (r ∘ ⇑σ) a = (Fin.cons i r ∘ ⇑(Equiv.Perm.decomposeFin.symm (0, σ))) a -/ cases a using Fin.cases <;> simp
theorem upd_one {α : Type*} (i j k : α) (r : Fin n → α) : update (Fin.cons i (Fin.cons j r) : Fin (n + 2) → α) 1 k = Fin.cons i (Fin.cons k r) := by
  rw [← Fin.succ_zero_eq_one, ← Fin.cons_update, Fin.update_cons_zero]
theorem Sy.swap {c : Tn (n + 2)} (h : Sy c) (i j r) : c (Fin.cons i (Fin.cons j r)) = c (Fin.cons j (Fin.cons i r)) := by
  rw [← h (Equiv.swap 0 1)]; /-> ⊢ c (Fin.cons i (Fin.cons j r) ∘ ⇑(Equiv.swap 0 1)) = c (Fin.cons j (Fin.cons i r)) -/ exact congrArg c (Matrix.cons_cons_comp_swap_zero_one i j r)
theorem exists_perm {a b : Fin (n + 2)} (h : a ≠ b) : ∃ σ : Equiv.Perm (Fin (n + 2)), σ 0 = a ∧ σ 1 = b := by
  refine ⟨Equiv.swap 0 a * Equiv.swap 1 (Equiv.swap 0 a b), ?_, by simp⟩
  rw [Equiv.Perm.mul_apply, Equiv.swap_apply_of_ne_of_ne (x := 0) (by simp) (by rw [Ne, eq_comm, Equiv.swap_apply_eq_iff]; simpa using h.symm)]; simp
theorem sum_pairs {f : Fin (n + 2) → Fin (n + 2) → ℝ} (h : ∀ (σ : Equiv.Perm _) a b, f (σ a) (σ b) = f a b) : ∑ a, ∑ b, f a b = (n + 2) * f 0 0 + (n + 2) * (n + 1) * f 0 1 := by
  trans ∑ a : Fin (n + 2), ∑ b, (f 0 1 + if a = b then f 0 0 - f 0 1 else 0); swap; simp [sum_add_distrib]; /-> ⊢ (↑n + 2) * ((↑n + 2) * f 0 1) + (↑n + 2) * (f 0 0 - f 0 1) = (↑n + 2) * f 0 0 + (↑n + 2) * (↑n + 1) * f 0 1 -/ ring
  --> ⊢ ∑ a, ∑ b, f a b = ∑ a, ∑ b, (f 0 1 + if a = b then f 0 0 - f 0 1 else 0)
  refine sum_congr rfl fun a _ => sum_congr rfl fun b _ => ?_
  --> a : Fin (n + 2);  x✝¹ : a ∈ univ;  b : Fin (n + 2);  x✝ : b ∈ univ
  --> ⊢ f a b = f 0 1 + if a = b then f 0 0 - f 0 1 else 0
  split_ifs with e; /-> e : a = b  ⊢ f a b = f 0 1 + (f 0 0 - f 0 1) -/ simpa [e] using h (Equiv.swap 0 a) 0 0
  --> e : ¬a = b  ⊢ f a b = f 0 1 + 0
  obtain ⟨σ, rfl, rfl⟩ := exists_perm e; /-> σ : Equiv.Perm (Fin (n + 2));  x✝¹ : σ 0 ∈ univ;  x✝ : σ 1 ∈ univ;  e : ¬σ 0 = σ 1  ⊢ f (σ 0) (σ 1) = f 0 1 + 0 -/ simp [h]
theorem sum_sym (d) (g : Mode → ℝ) {G : Tn (N + 1)} (h : Sy G) : ∑ κ ∈ TS d (N + 1), (∑ a, g (κ a)) * G κ = (N + 1) * ∑ κ ∈ TS d (N + 1), g (κ 0) * G κ := by
  simp only [sum_mul]; rw [sum_comm, sum_congr rfl fun a _ => (sum_perm d (Equiv.swap 0 a) _).symm]; /-> ⊢ ∑ a, ∑ κ ∈ TS d (N + 1), g ((κ ∘ ⇑(Equiv.swap 0 a)) a) * G (κ ∘ ⇑(Equiv.swap 0 a)) = … -/ simp [h _ _]
def τ (κ : Fin N → Mode) : ℕ := ∑ a, cm' (κ a)
theorem τ_perm (σ : Equiv.Perm (Fin N)) (κ) : τ (κ ∘ σ) = τ κ := Equiv.sum_comp σ fun a => cm' (κ a)
theorem τ_cons (i) (r : Fin N → Mode) : τ (Fin.cons i r) = τ r + cm' i := by simp [τ, Fin.sum_univ_succ, add_comm]
theorem τ_le (F : Facts) (κ : Fin N → Mode) : τ κ ≤ cmax * N := (sum_le_sum fun a _ => cm_le F (κ a)).trans (by simp [mul_comm])
theorem counting (d) (G : ℝ → ℝ → Tn (N + 1)) (h : ∀ u v, Sy (G u v)) (l : ∀ u v κ, G u v κ = u * G 1 0 κ + v * G 0 1 κ) :
    ∑ κ ∈ TS d (N + 1), G (N + 1) (τ κ) κ = (N + 1) * ∑ r ∈ TS d N, ∑ j ∈ Sd d, G 1 (cm' j) (Fin.cons j r) := by
  rw [sum_congr rfl fun κ _ => l _ _ κ, sum_add_distrib]; simp only [τ, Nat.cast_sum]
  --> ⊢ ∑ x ∈ TS d (N + 1), (↑N + 1) * G 1 0 x + ∑ x ∈ TS d (N + 1), (∑ x_1, ↑(cm' (x x_1))) * G 0 1 x = …
  rw [sum_sym d (fun i => cm' i) (h 0 1), ← mul_sum, ← mul_add, ← sum_add_distrib, sum_cons']; /-> ⊢ (↑N + 1) * ∑ r ∈ TS d N, ∑ i ∈ Sd d, (G 1 0 (Fin.cons i r) + ↑(cm' (Fin.cons i r 0)) * G 0 1 (Fin.cons i r)) = … -/ simp [l 1 (cm' _)]

def dot (d : ℕ) (c e : Tn N) : ℝ := ∑ κ ∈ TS d N, c κ * e κ
theorem dot_nonneg (d) (c : Tn N) : 0 ≤ dot d c c := sum_nonneg fun _ _ => mul_self_nonneg _
abbrev s1 (c : Tn (N + 1)) (r : Fin N → Mode) (i : Mode) : ℝ := c (Fin.cons i r)
abbrev s2 (c : Tn (n + 2)) (r : Fin n → Mode) (x : Pr) : ℝ := c (Fin.cons x.1 (Fin.cons x.2 r))
def B1 (d : ℕ) (K : Mode → Mode → ℝ) (c e : Tn (n + 2)) : ℝ := ∑ r ∈ TS d (n + 1), Bf (Sd d) K (s1 c r) (s1 e r)
def B2 (d : ℕ) (K : Pr → Pr → ℝ) (c e : Tn (n + 2)) : ℝ := ∑ r ∈ TS d n, Bf (T2 d) K (s2 c r) (s2 e r)
/-- The Hamiltonian minus `E`. -/
def qq (d : ℕ) (E : ℝ) (c e : Tn (n + 2)) : ℝ := (n + 2) * B1 d H1 c e + (3 / 2 * (n + 2) - E) * dot d c e + (n + 2) * (n + 1) * (gg / 2) * B2 d (wk 1) c e
def OpA (d : ℕ) (K : Mode → Mode → ℝ) (a : Fin N) (c : Tn N) : Tn N := fun κ => ∑ b ∈ Sd d, K (κ a) b * c (update κ a b)
def Op (d : ℕ) (K : Mode → Mode → ℝ) (c : Tn N) : Tn N := fun κ => ∑ a, OpA d K a c κ
def com (d : ℕ) (c : Tn N) : ℝ := ∑ M ∈ M3, dot d (Op d (Am M) c) (Op d (Am M) c)
def Gram (d : ℕ) (K : K4) (c : Tn N) (κ : Fin N → Mode) : ℝ := ∑ a, ∑ e, Bf (Sd d) (fun b k => K (κ a) k b (κ e)) (fun b => c (update κ a b)) fun k => c (update κ e k)
theorem Gram_eq (d) (K : ℕ → K4) {c : Tn (n + 2)} (h : Sy c) : ∑ κ ∈ TS d (n + 2), Gram d (K (τ κ)) c κ =
    (n + 2) * ∑ r ∈ TS d (n + 1), Bf (Sd d) (fun i k => ∑ a ∈ Sd d, K (τ r + cm' a) a k i a) (s1 c r) (s1 c r)
    + (n + 2) * (n + 1) * ∑ r ∈ TS d n, Bf (T2 d) (fun x y => K2' (K (τ r + cm' x.1 + cm' y.2)) x y) (s2 c r) (s2 c r) := by
  simp only [Gram, sum_comm (s := TS d (n + 2))]
  --> ⊢ (∑ x, ∑ y, ∑ x_1 ∈ TS d (n + 2), Bf (Sd d) (fun b k => K (τ x_1) (x_1 x) k b (x_1 y)) (fun b => c (update x_1 x b)) fun k => c (update x_1 y k)) = …
  rw [sum_pairs fun σ a b => by rw [eq_comm, ← sum_perm d σ]; simp only [τ_perm, h.upd, comp_apply]]; congr 2
  --> ⊢ (∑ x ∈ TS d (n + 2), Bf (Sd d) (fun b k => K (τ x) (x 0) k b (x 0)) (fun b => c (update x 0 b)) fun k => c (update x 0 k)) = …
  · rw [sum_cons']; refine sum_congr rfl fun r _ => ?_
    --> r : Fin (n + 1) → Mode;  x✝ : r ∈ TS d (n + 1)
    --> ⊢ (∑ i ∈ Sd d, Bf (Sd d) (fun b k => K (τ (Fin.cons i r)) (Fin.cons i r 0) k b (Fin.cons i r 0)) (fun b => c (update (Fin.cons i r) 0 b)) fun k => c (update (Fin.cons i r) 0 k)) = …
    simp only [τ_cons, Fin.cons_zero, Fin.update_cons_zero, Bf, mul_sum, sum_mul]; rw [sum_comm]; /-> ⊢ ∑ y ∈ Sd d, ∑ x ∈ Sd d, ∑ x_1 ∈ Sd d, c (Fin.cons y r) * K (τ r + cm' x) x x_1 y x * c (Fin.cons x_1 r) = ∑ x ∈ Sd d, ∑ x_1 ∈ Sd d, ∑ i ∈ Sd d, s1 c r x * K (τ r + cm' i) i x_1 x i * s1 c r x_1 -/ exact sum_congr rfl fun _ _ => sum_comm
  --> ⊢ (∑ x ∈ TS d (n + 2), Bf (Sd d) (fun b k => K (τ x) (x 0) k b (x 1)) (fun b => c (update x 0 b)) fun k => c (update x 1 k)) = …
  · rw [sum_cons2]; refine sum_congr rfl fun r _ => ?_
    --> r : Fin n → Mode;  x✝ : r ∈ TS d n
    --> ⊢ (∑ x ∈ T2 d, Bf (Sd d) (fun b k => K (τ (Fin.cons x.1 (Fin.cons x.2 r))) (Fin.cons x.1 (Fin.cons x.2 r) 0) k b (Fin.cons x.1 (Fin.cons x.2 r) 1)) (fun b => c (update (Fin.cons x.1 (Fin.cons x.2 r)) 0 b)) fun k => c (update (Fin.cons x.1 (Fin.cons x.2 r)) 1 k)) = …
    simp only [τ_cons, Fin.cons_zero, Fin.cons_one, Fin.update_cons_zero, upd_one, Bf, sum_T2, K2']; refine sum_congr rfl fun a _ => ?_
    --> a : Mode;  x✝ : a ∈ Sd d
    --> ⊢ ∑ x ∈ Sd d, ∑ x_1 ∈ Sd d, ∑ x_2 ∈ Sd d, c (Fin.cons x_1 (Fin.cons x r)) * K (τ r + cm' x + cm' a) a x_2 x_1 x * c (Fin.cons a (Fin.cons x_2 r)) = ∑ x ∈ Sd d, ∑ x_1 ∈ Sd d, ∑ x_2 ∈ Sd d, s2 c r (a, x) * K (τ r + cm' a + cm' x_2) a x x_1 x_2 * s2 c r (x_1, x_2)
    rw [sum_comm, eq_comm, sum_comm]; refine sum_congr rfl fun b _ => ?_
    --> b : Mode;  x✝ : b ∈ Sd d
    --> ⊢ ∑ x ∈ Sd d, ∑ x_1 ∈ Sd d, s2 c r (a, x) * K (τ r + cm' a + cm' x_1) a x b x_1 * s2 c r (b, x_1) = ∑ x ∈ Sd d, ∑ x_1 ∈ Sd d, c (Fin.cons b (Fin.cons x r)) * K (τ r + cm' x + cm' a) a x_1 b x * c (Fin.cons a (Fin.cons x_1 r))
    rw [sum_comm]; /-> ⊢ ∑ y ∈ Sd d, ∑ x ∈ Sd d, s2 c r (a, x) * K (τ r + cm' a + cm' y) a x b y * s2 c r (b, y) = … -/ exact sum_congr rfl fun _ _ => sum_congr rfl fun _ _ => by rw [add_right_comm]; /-> x✝² : x✝³ ∈ Sd d;  x✝ : x✝¹ ∈ Sd d  ⊢ s2 c r (a, x✝¹) * K (τ r + cm' x✝³ + cm' a) a x✝¹ b x✝³ * s2 c r (b, x✝³) = c (Fin.cons b (Fin.cons x✝³ r)) * K (τ r + cm' x✝³ + cm' a) a x✝¹ b x✝³ * c (Fin.cons a (Fin.cons x✝¹ r)) -/ ring
theorem Gram_prod (d) (X Z : ℤ → Mode → Mode → ℝ) (c : Tn N) (κ) : Gram d (fun a k b e => ∑ M ∈ M3, X M a b * Z M e k) c κ = ∑ M ∈ M3, Op d (X M) c κ * Op d (Z M) c κ := by
  simp only [Op, sum_mul_sum]; simp only [OpA, sum_mul_sum]
  --> ⊢ … = ∑ x ∈ M3, ∑ x_1, ∑ j, ∑ i ∈ Sd d, ∑ j_1 ∈ Sd d, X x (κ x_1) i * c (update κ x_1 i) * (Z x (κ j) j_1 * c (update κ j j_1))
  simp only [Gram, Bf, mul_sum, sum_mul, sum_comm (s := M3)]; iterate 5 refine sum_congr rfl fun _ _ => ?_
  --> x✝⁹ : Fin N;  x✝⁸ : x✝⁹ ∈ univ;  x✝⁷ : Fin N;  x✝⁶ : x✝⁷ ∈ univ;  x✝⁵ : Mode;  x✝⁴ : x✝⁵ ∈ Sd d
  --> x✝³ : Mode;  x✝² : x✝³ ∈ Sd d;  x✝¹ : ℤ;  x✝ : x✝¹ ∈ M3
  --> ⊢ c (update κ x✝⁹ x✝⁵) * (X x✝¹ (κ x✝⁹) x✝⁵ * Z x✝¹ (κ x✝⁷) x✝³) * c (update κ x✝⁷ x✝³) = X x✝¹ (κ x✝⁹) x✝⁵ * c (update κ x✝⁹ x✝⁵) * (Z x✝¹ (κ x✝⁷) x✝³ * c (update κ x✝⁷ x✝³))
  ring

structure Good (n d : ℕ) (E : ℝ) : Prop where
  hN : NN = n + 2
  hd : KK ≤ d
  W : WP (T2 d) (wk 1) (wk 2)
  low : ∀ c : Tn (n + 2), Sy c → com d c ≤ 2 * (n + 2) * qq d E c c

theorem cert_id (F : Facts) {d z E} (G : Good n d E) (hz : z < NC) {c : Tn (n + 2)} (h : Sy c) : (n + 2) * B1 d (dg (ob z)) c c ≤
    UU z * dot d c c + qq d EU (fun κ => yy z (τ κ) * c κ) c + ∑ M ∈ M3, dot d (fun κ => Op d (xm z (τ κ) M) c κ) (Op d (Am M) c) := by
  have hN : (NN : ℝ) = n + 2 := by rw [G.hN]; /-> ⊢ ↑(n + 2) = ↑n + 2 -/ simp
  have a0 := sum_nonneg fun κ (_ : κ ∈ TS d (n + 2)) => mul_nonneg (fQ0 F z hz (τ κ) (by rw [G.hN]; exact Nat.lt_succ_of_le (τ_le F κ))) (mul_self_nonneg (c κ))
  --> a0 : 0 ≤ ∑ i ∈ TS d (n + 2), (UU z - yy z (τ i) * EU - lin z 3 (τ i) ↑NN ↑(τ i)) * (c i * c i)
  have a1 := sum_le_sum fun r (_ : r ∈ TS d (n + 1)) => R1_pos F hz ((τ_le F r).trans (Nat.mul_le_mul_left _ (by have := G.hN; omega))) G.hd (s1 c r)
  --> a1 : ∑ i ∈ TS d (n + 1), (Bf (Sd d) (LT d z (τ i) (↑NN - 1) ↑(τ i)) (s1 c i) (s1 c i) + Bf (Sd d) (dg (ob z)) (s1 c i) (s1 c i)) ≤ ∑ i ∈ TS d (n + 1), (Bf (Sd d) H1 (fun i_1 => yy z (τ i + cm' i_1) * s1 c i i_1) (s1 c i) + ∑ i_1 ∈ Sd d, (3 / 2 * yy z (τ i + cm' i_1) + lin z 3 (τ i + cm' i_1) 1 ↑(cm' i_1)) * (s1 c i i_1 * s1 c i i_1) + Bf (Sd d) (fun i_1 k => ∑ a ∈ Sd d, KG z (τ i + cm' a) a k i_1 a) (s1 c i) (s1 c i))
  have a2 := sum_nonneg fun r (_ : r ∈ TS d n) => R2_pos F hz G.hd G.W (τ r) (s2 c r) fun x => h.swap x.2 x.1 r
  --> a2 : 0 ≤ ∑ i ∈ TS d n, R2' d z (τ i) (s2 c i)
  have a3 : ∑ κ ∈ TS d (n + 2), Gram d (KG z (τ κ)) c κ ≤ ∑ M ∈ M3, dot d (fun κ => Op d (xm z (τ κ) M) c κ) (Op d (Am M) c) := by
    unfold dot; rw [sum_comm]; refine sum_le_sum fun κ _ => ?_
    --> κ : Fin (n + 2) → Mode;  x✝ : κ ∈ TS d (n + 2)
    --> ⊢ Gram d (KG z (τ κ)) c κ ≤ ∑ x ∈ M3, (fun κ => Op d (xm z (τ κ) x) c κ) κ * Op d (Am x) c κ
    rw [← Gram_prod]; simp only [Gram, KG, Bf_sub, sum_sub_distrib]
    --> ⊢ ((∑ x, ∑ x_1, Bf (Sd d) (fun x_2 y => ∑ M ∈ M3, xm z (τ κ) M (κ x) x_2 * Am M (κ x_1) y) (fun b => c (update κ x b)) fun k => c (update κ x_1 k)) - ∑ x, ∑ x_1, Bf (Sd d) (fun x_2 y => KS z (τ κ) (κ x) y x_2 (κ x_1)) (fun b => c (update κ x b)) fun k => c (update κ x_1 k)) ≤ ∑ x, ∑ x_1, Bf (Sd d) (fun b k => ∑ M ∈ M3, xm z (τ κ) M (κ x) b * Am M (κ x_1) k) (fun b => c (update κ x b)) fun k => c (update κ x_1 k)
    refine sub_le_self _ ((KS_pos F hz (τ κ) (univ ×ˢ Sd d) (fun x => (κ x.1, x.2)) fun x => c (update κ x.1 x.2)).trans_eq ?_)
    --> ⊢ (Bf (univ ×ˢ Sd d) (fun x y => KS z (τ κ) (κ x.1, x.2).1 (κ y.1, y.2).2 (κ x.1, x.2).2 (κ y.1, y.2).1) (fun x => c (update κ x.1 x.2)) fun x => c (update κ x.1 x.2)) = …
    simp only [Bf, sum_product]; /-> ⊢ ∑ x, ∑ x_1 ∈ Sd d, ∑ x_2, ∑ x_3 ∈ Sd d, c (update κ x x_1) * KS z (τ κ) (κ x) x_3 x_1 (κ x_2) * c (update κ x_2 x_3) = ∑ x, ∑ x_1, ∑ x_2 ∈ Sd d, ∑ x_3 ∈ Sd d, c (update κ x x_2) * KS z (τ κ) (κ x) x_3 x_2 (κ x_1) * c (update κ x_1 x_3) -/ exact sum_congr rfl fun _ _ => sum_comm
  rw [Gram_eq d _ h] at a3
  --> a3 : (↑n + 2) * ∑ r ∈ TS d (n + 1), Bf (Sd d) (fun i k => ∑ a ∈ Sd d, KG z (τ r + cm' a) a k i a) (s1 c r) (s1 c r) + (↑n + 2) * (↑n + 1) * ∑ r ∈ TS d n, Bf (T2 d) (fun x y => K2' (KG z (τ r + cm' x.1 + cm' y.2)) x y) (s2 c r) (s2 c r) ≤ …
  have c1 := counting d (fun u v κ => lin z 3 (τ κ) u v * (c κ * c κ)) (fun u v σ κ => by simp only [τ_perm, h σ]) fun u v κ => by simp only [lin]; /-> u v : ℝ;  κ : Fin (n + 1 + 1) → Mode  ⊢ (u * sc z 3 (min (τ κ) TT) + v * sc z (3 + 1) (min (τ κ) TT)) * (c κ * c κ) = u * ((1 * sc z 3 (min (τ κ) TT) + 0 * sc z (3 + 1) (min (τ κ) TT)) * (c κ * c κ)) + v * ((0 * sc z 3 (min (τ κ) TT) + 1 * sc z (3 + 1) (min (τ κ) TT)) * (c κ * c κ)) -/ ring
  --> c1 : ∑ κ ∈ TS d (n + 1 + 1), lin z 3 (τ κ) (↑(n + 1) + 1) ↑(τ κ) * (c κ * c κ) = (↑(n + 1) + 1) * ∑ r ∈ TS d (n + 1), ∑ j ∈ Sd d, lin z 3 (τ (Fin.cons j r)) 1 ↑(cm' j) * (c (Fin.cons j r) * c (Fin.cons j r))
  have c2 := counting d (fun u v r => Bf (Sd d) (LT d z (τ r) u v) (s1 c r) (s1 c r)) (fun u v σ κ => by unfold s1; simp only [τ_perm, h.cons]) fun u v κ => by
    --> u v : ℝ;  κ : Fin (n + 1) → Mode
    --> ⊢ Bf (Sd d) (LT d z (τ κ) u v) (s1 c κ) (s1 c κ) = u * Bf (Sd d) (LT d z (τ κ) 1 0) (s1 c κ) (s1 c κ) + v * Bf (Sd d) (LT d z (τ κ) 0 1) (s1 c κ) (s1 c κ)
    rw [← Bf_mul, ← Bf_mul, ← Bf_add]; /-> ⊢ … = Bf (Sd d) (fun x y => u * LT d z (τ κ) 1 0 x y + v * LT d z (τ κ) 0 1 x y) (s1 c κ) (s1 c κ) -/ exact Bf_congr _ _ fun _ _ _ _ => by simp only [LT, dg, Lam, lin]; /-> x✝³ : Mode;  x✝² : x✝³ ∈ Sd d;  x✝¹ : Mode;  x✝ : x✝¹ ∈ Sd d  ⊢ (long) -/ split_ifs <;> ring
  --> c2 : ∑ κ ∈ TS d (n + 1), Bf (Sd d) (LT d z (τ κ) (↑n + 1) ↑(τ κ)) (s1 c κ) (s1 c κ) = (↑n + 1) * ∑ r ∈ TS d n, ∑ j ∈ Sd d, Bf (Sd d) (LT d z (τ (Fin.cons j r)) 1 ↑(cm' j)) (s1 c (Fin.cons j r)) (s1 c (Fin.cons j r))
  have e1 : B1 d H1 (fun κ => yy z (τ κ) * c κ) c = ∑ r ∈ TS d (n + 1), Bf (Sd d) H1 (fun i => yy z (τ r + cm' i) * s1 c r i) (s1 c r) := by unfold B1 s1; /-> ⊢ (∑ r ∈ TS d (n + 1), Bf (Sd d) H1 (fun i => (fun κ => yy z (τ κ) * c κ) (Fin.cons i r)) fun i => c (Fin.cons i r)) = ∑ r ∈ TS d (n + 1), Bf (Sd d) H1 (fun i => yy z (τ r + cm' i) * c (Fin.cons i r)) fun i => c (Fin.cons i r) -/ simp only [τ_cons]
  have e2 : gg / 2 * B2 d (wk 1) (fun κ => yy z (τ κ) * c κ) c = ∑ r ∈ TS d n, Bf (T2 d) (fun x y => gg / 2 * yy z (τ r + cm' x.1 + cm' x.2) * wk 1 x y) (s2 c r) (s2 c r) := by
    simp only [B2, Bf, mul_sum, s2, τ_cons]; iterate 3 refine sum_congr rfl fun _ _ => ?_
    --> x✝⁵ : Fin n → Mode;  x✝⁴ : x✝⁵ ∈ TS d n;  x✝³ : Pr;  x✝² : x✝³ ∈ T2 d;  x✝¹ : Pr;  x✝ : x✝¹ ∈ T2 d
    --> ⊢ gg / 2 * (yy z (τ x✝⁵ + cm' x✝³.2 + cm' x✝³.1) * c (Fin.cons x✝³.1 (Fin.cons x✝³.2 x✝⁵)) * wk 1 x✝³ x✝¹ * c (Fin.cons x✝¹.1 (Fin.cons x✝¹.2 x✝⁵))) = c (Fin.cons x✝³.1 (Fin.cons x✝³.2 x✝⁵)) * (gg / 2 * yy z (τ x✝⁵ + cm' x✝³.1 + cm' x✝³.2) * wk 1 x✝³ x✝¹) * c (Fin.cons x✝¹.1 (Fin.cons x✝¹.2 x✝⁵))
    rw [add_right_comm]; /-> ⊢ gg / 2 * (… * c (Fin.cons x✝³.1 (Fin.cons x✝³.2 x✝⁵)) * wk 1 x✝³ x✝¹ * …) = c (Fin.cons x✝³.1 (Fin.cons x✝³.2 x✝⁵)) * (gg / 2 * yy z (τ x✝⁵ + cm' x✝³.1 + cm' x✝³.2) * wk 1 x✝³ x✝¹) * c (Fin.cons x✝¹.1 (Fin.cons x✝¹.2 x✝⁵)) -/ ring
  have e3 : ∑ r ∈ TS d (n + 1), ∑ i ∈ Sd d, 3 / 2 * yy z (τ r + cm' i) * (s1 c r i * s1 c r i) = 3 / 2 * dot d (fun κ => yy z (τ κ) * c κ) c := by
    rw [dot, sum_cons' (N := n + 1)]; /-> ⊢ … = 3 / 2 * ∑ r ∈ TS d (n + 1), ∑ i ∈ Sd d, yy z (τ (Fin.cons i r)) * c (Fin.cons i r) * c (Fin.cons i r) -/ simp only [mul_sum, τ_cons, mul_assoc]
  replace a0 : 0 ≤ UU z * dot d c c - EU * dot d (fun κ => yy z (τ κ) * c κ) c - ∑ κ ∈ TS d (n + 2), lin z 3 (τ κ) (n + 2) (τ κ) * (c κ * c κ) :=
    a0.trans_eq (by simp only [dot, mul_sum, ← sum_sub_distrib, hN]; /-> ⊢ ∑ x ∈ TS d (n + 2), (UU z - yy z (τ x) * EU - lin z 3 (τ x) (↑n + 2) ↑(τ x)) * (c x * c x) = ∑ x ∈ TS d (n + 2), (UU z * (c x * c x) - EU * (yy z (τ x) * c x * c x) - lin z 3 (τ x) (↑n + 2) ↑(τ x) * (c x * c x)) -/ exact sum_congr rfl fun _ _ => by ring)
  rw [show (NN : ℝ) - 1 = n + 1 by linarith] at a1; rw [show ((n + 1 : ℕ) : ℝ) + 1 = n + 2 by push_cast; ring] at c1
  --> a1 : ∑ i ∈ TS d (n + 1), (Bf (Sd d) (LT d z (τ i) (↑n + 1) ↑(τ i)) (s1 c i) (s1 c i) + …) ≤ …
  --> c1 : ∑ κ ∈ TS d (n + 1 + 1), lin z 3 (τ κ) (↑n + 2) ↑(τ κ) * (c κ * c κ) = (↑n + 2) * …
  simp only [τ_cons] at c1 c2; simp only [R2', add_mul, sum_add_distrib] at a1 a2
  --> c1 : … = (↑n + 2) * ∑ x ∈ TS d (n + 1), ∑ x_1 ∈ Sd d, lin z 3 (τ x + cm' x_1) 1 ↑(cm' x_1) * (c (Fin.cons x_1 x) * c (Fin.cons x_1 x))
  --> c2 : … = (↑n + 1) * ∑ x ∈ TS d n, ∑ x_1 ∈ Sd d, Bf (Sd d) (LT d z (τ x + cm' x_1) 1 ↑(cm' x_1)) (s1 c (Fin.cons x_1 x)) (s1 c (Fin.cons x_1 x))
  --> a2 : 0 ≤ (∑ x ∈ TS d n, Bf (T2 d) (fun x_1 y => gg / 2 * yy z (τ x + cm' x_1.1 + cm' x_1.2) * wk 1 x_1 y) (s2 c x) (s2 c x) + ∑ x ∈ TS d n, ∑ j ∈ Sd d, Bf (Sd d) (LT d z (τ x + cm' j) 1 ↑(cm' j)) (fun i => s2 c x (i, j)) fun i => s2 c x (i, j)) + ∑ x ∈ TS d n, Bf (T2 d) (fun x_1 y => K2' (KG z (τ x + cm' x_1.1 + cm' y.2)) x_1 y) (s2 c x) (s2 c x)
  rw [c1] at a0; rw [c2, e3, ← e1, ← B1] at a1; rw [← e2] at a2
  --> a0 : 0 ≤ … - (↑n + 2) * ∑ x ∈ TS d (n + 1), ∑ x_1 ∈ Sd d, lin z 3 (τ x + cm' x_1) 1 ↑(cm' x_1) * (c (Fin.cons x_1 x) * c (Fin.cons x_1 x))
  --> a2 : 0 ≤ (gg / 2 * B2 d (wk 1) (fun κ => yy z (τ κ) * c κ) c + …) + …
  have a1 := mul_le_mul_of_nonneg_left a1 (show (0 : ℝ) ≤ n + 2 by positivity)
  have a2 := mul_nonneg (show (0 : ℝ) ≤ (n + 2) * (n + 1) by positivity) a2
  --> a2 : 0 ≤ (↑n + 2) * (↑n + 1) * (… + …)
  unfold qq; unfold s1 s2 at *; dsimp only at a2; linarith

theorem qq_add (d E) (c e : Tn (n + 2)) (t : ℝ) : qq d E (fun κ => c κ + t * e κ) (fun κ => c κ + t * e κ) = qq d E c c + t * (qq d E c e + qq d E e c) + t ^ 2 * qq d E e e := by
  have : dot d (fun κ => c κ + t * e κ) (fun κ => c κ + t * e κ) = dot d c c + t * (dot d c e + dot d e c) + t ^ 2 * dot d e e := by
    simp only [dot, mul_sum, ← sum_add_distrib]; /-> ⊢ ∑ x ∈ TS d (n + 2), (c x + t * e x) * (c x + t * e x) = ∑ x ∈ TS d (n + 2), (c x * c x + t * (c x * e x + e x * c x) + t ^ 2 * (e x * e x)) -/ exact sum_congr rfl fun _ _ => by ring
  unfold qq B1 B2 s1 s2; simp only [this, Bf_addl, Bf_addr, Bf_mull, Bf_mulr, sum_add_distrib, ← mul_sum]; ring
theorem dot_comm (d) (c e : Tn N) : dot d c e = dot d e c := sum_congr rfl fun _ _ => mul_comm ..
theorem Good.symm {d E} (G : Good n d E) (c e : Tn (n + 2)) : qq d E c e = qq d E e c := by
  simp only [qq, B1, B2, dot_comm d c, G.W.sy (s2 c _), Bf_symm (s1 c _) _ fun _ a _ b => H1_symm G.hd a b]
theorem Good.pos {d E} (G : Good n d E) {c : Tn (n + 2)} (h : Sy c) : 0 ≤ qq d E c c :=
  nonneg_of_mul_nonneg_right ((sum_nonneg fun _ _ => dot_nonneg ..).trans (G.low c h)) (by positivity)
theorem H1_sq {d} (hd : KK ≤ d) (f) : 2 * Bf (Sd d) H1 f f = ∑ M ∈ M3, ∑ i ∈ Sd d, (∑ k ∈ Sd d, Am M i k * f k) ^ 2 := by
  rw [← Bf_mul, Bf_congr _ _ fun k hk l _ => (Am_sq hd hk l).symm]
  --> ⊢ Bf (Sd d) (fun k l => ∑ M ∈ M3, ∑ i ∈ Sd d, Am M i k * Am M i l) f f = …
  simp only [Bf, sq, mul_sum, sum_mul, sum_comm (t := M3)]; refine sum_congr rfl fun _ _ => ?_
  --> x✝¹ : ℤ;  x✝ : x✝¹ ∈ M3
  --> ⊢ ∑ x ∈ Sd d, ∑ x_1 ∈ Sd d, ∑ i ∈ Sd d, f x * (Am x✝¹ i x * Am x✝¹ i x_1) * f x_1 = ∑ x ∈ Sd d, ∑ x_1 ∈ Sd d, ∑ i ∈ Sd d, Am x✝¹ x i * f i * (Am x✝¹ x x_1 * f x_1)
  rw [eq_comm, sum_comm]; refine sum_congr rfl fun _ _ => ?_
  --> x✝² : x✝³ ∈ M3;  x✝¹ : Mode;  x✝ : x✝¹ ∈ Sd d
  --> ⊢ ∑ x ∈ Sd d, ∑ i ∈ Sd d, Am x✝³ x i * f i * (Am x✝³ x x✝¹ * f x✝¹) = ∑ x ∈ Sd d, ∑ i ∈ Sd d, f x✝¹ * (Am x✝³ i x✝¹ * Am x✝³ i x) * f x
  rw [sum_comm]; /-> ⊢ ∑ y ∈ Sd d, ∑ x ∈ Sd d, Am x✝³ x y * f y * (Am x✝³ x x✝¹ * f x✝¹) = … -/ exact sum_congr rfl fun _ _ => sum_congr rfl fun _ _ => by ring
theorem H1_pos {d} (hd : KK ≤ d) (f) : 0 ≤ Bf (Sd d) H1 f f := nonneg_of_mul_nonneg_right (a := 2) (by rw [H1_sq hd]; positivity) two_pos
theorem bounded {α : Type*} (s : Finset α) (f : α → ℝ) : ∃ C, 0 ≤ C ∧ ∀ x ∈ s, f x ≤ C :=
  ⟨∑ x ∈ s, |f x|, by positivity, fun x h => (le_abs_self _).trans (single_le_sum (f := fun x => |f x|) (by simp) h)⟩
theorem y_bound (F : Facts) (n z) (E : ℝ) : ∃ C, 0 ≤ C ∧ ∀ d, Good n d E → ∀ c : Tn (n + 2), dot d c c ≤ 2 → qq d E c c ≤ 1 →
    qq d E (fun κ => yy z (τ κ) * c κ) (fun κ => yy z (τ κ) * c κ) ≤ C := by
  obtain ⟨A, A0, hA⟩ := bounded (range (TT + 1)) fun t => sc z 0 t ^ 2
  --> A : ℝ;  A0 : 0 ≤ A;  hA : ∀ x ∈ range (TT + 1), sc z 0 x ^ 2 ≤ A
  replace hA (t) : yy z t ^ 2 ≤ A := hA _ (by simp)
  obtain ⟨B, B0, hB⟩ := bounded (SP ×ˢ SP) fun x => |H1 x.1 x.2|
  --> B : ℝ;  B0 : 0 ≤ B;  hB : ∀ x ∈ SP ×ˢ SP, |H1 x.1 x.2| ≤ B
  have g0 := (fBase F).2.1
  --> g0 : 0 ≤ gg
  refine ⟨(n + 2) * (2 * A * (1 + |3 / 2 * (n + 2) - E| * 2) + 2 * (B * #SP * (4 * A)) * 2) + |3 / 2 * (n + 2) - E| * (A * 2) + (n + 2) * (n + 1) * (gg / 2) * (A * 2), by positivity, fun d G c h2 h1 => ?_⟩
  --> d : ℕ;  G : Good n d E;  c : Tn (n + 2);  h2 : dot d c c ≤ 2;  h1 : qq d E c c ≤ 1
  --> ⊢ … ≤ (↑n + 2) * (2 * A * (1 + |3 / 2 * (↑n + 2) - E| * 2) + 2 * (B * ↑(#SP) * (4 * A)) * 2) + |3 / 2 * (↑n + 2) - E| * (A * 2) + (↑n + 2) * (↑n + 1) * (gg / 2) * (A * 2)
  have n1 : dot d (fun κ => yy z (τ κ) * c κ) (fun κ => yy z (τ κ) * c κ) ≤ A * 2 := by
    refine le_trans ?_ (mul_le_mul_of_nonneg_left h2 A0); rw [dot, dot, mul_sum]
    --> ⊢ ∑ κ ∈ TS d (n + 2), yy z (τ κ) * c κ * (yy z (τ κ) * c κ) ≤ ∑ i ∈ TS d (n + 2), A * (c i * c i)
    exact sum_le_sum fun κ _ => by linarith [mul_le_mul_of_nonneg_right (hA (τ κ)) (sq_nonneg (c κ))]
  have k1 : B1 d H1 c c ≤ 1 + |3 / 2 * (n + 2) - E| * 2 := by
    have a : 0 ≤ (n + 2) * (n + 1) * (gg / 2) * B2 d (wk 1) c c := mul_nonneg (by positivity) (sum_nonneg fun _ _ => G.W.pos _)
    have b : 0 ≤ (n + 1) * B1 d H1 c c := mul_nonneg (by positivity) (sum_nonneg fun _ _ => H1_pos G.hd _)
    rw [qq] at h1; /-> h1 : (↑n + 2) * B1 d H1 c c + (3 / 2 * (↑n + 2) - E) * dot d c c + (↑n + 2) * (↑n + 1) * (gg / 2) * B2 d (wk 1) c c ≤ 1 -/ linarith [mul_le_mul (neg_le_abs (3 / 2 * (n + 2) - E)) h2 (dot_nonneg ..) (abs_nonneg _)]
  refine add_le_add_three (mul_le_mul_of_nonneg_left ?_ (by positivity)) (mul_le_mul (le_abs_self _) n1 (dot_nonneg ..) (abs_nonneg _)) (mul_le_mul_of_nonneg_left (le_trans ?_ n1) (by positivity)); swap
  --> ⊢ (B2 d (wk 1) (fun κ => yy z (τ κ) * c κ) fun κ => yy z (τ κ) * c κ) ≤ dot d (fun κ => yy z (τ κ) * c κ) fun κ => yy z (τ κ) * c κ
  · rw [dot, sum_cons2]; /-> ⊢ … ≤ ∑ r ∈ TS d n, ∑ x ∈ T2 d, yy z (τ (Fin.cons x.1 (Fin.cons x.2 r))) * c (Fin.cons x.1 (Fin.cons x.2 r)) * (yy z (τ (Fin.cons x.1 (Fin.cons x.2 r))) * c (Fin.cons x.1 (Fin.cons x.2 r))) -/ exact sum_le_sum fun r _ => by simpa only [sq] using G.W.le _
  --> ⊢ (B1 d H1 (fun κ => yy z (τ κ) * c κ) fun κ => yy z (τ κ) * c κ) ≤ … + 2 * (B * ↑(#SP) * (4 * A)) * 2
  trans 2 * A * B1 d H1 c c + 2 * (B * #SP * (4 * A)) * dot d c c; swap; /-> ⊢ 2 * A * B1 d H1 c c + 2 * (B * ↑(#SP) * (4 * A)) * dot d c c ≤ … -/ gcongr
  --> ⊢ … ≤ 2 * A * B1 d H1 c c + 2 * (B * ↑(#SP) * (4 * A)) * dot d c c
  rw [B1, B1, dot, sum_cons' (N := n + 1), mul_sum, mul_sum, ← sum_add_distrib]; refine sum_le_sum fun r _ => ?_
  --> r : Fin (n + 1) → Mode;  x✝ : r ∈ TS d (n + 1)
  --> ⊢ Bf (Sd d) H1 (s1 (fun κ => yy z (τ κ) * c κ) r) (s1 (fun κ => yy z (τ κ) * c κ) r) ≤ 2 * A * Bf (Sd d) H1 (s1 c r) (s1 c r) + 2 * (B * ↑(#SP) * (4 * A)) * ∑ i ∈ Sd d, c (Fin.cons i r) * c (Fin.cons i r)
  let g (i : Mode) := (yy z (τ r + cm' i) - yy z (τ r + ch)) * s1 c r i
  have g1 : Bf (Sd d) H1 g g ≤ B * #SP * (4 * A) * ∑ i ∈ Sd d, s1 c r i * s1 c r i := by
    have o (i) (h : ¬InP i) : g i = 0 := by simp [g, cm_out h]
    rw [Bf, sum_SP G.hd fun i h => by simp [o i h], sum_comm, sum_SP G.hd fun i h => by simp [o i h]]
    --> ⊢ ∑ i ∈ SP, ∑ x ∈ SP, g x * H1 x i * g i ≤ B * ↑(#SP) * (4 * A) * ∑ i ∈ Sd d, s1 c r i * s1 c r i
    calc _ ≤ ∑ k ∈ SP, ∑ i ∈ SP, B / 2 * (g i ^ 2 + g k ^ 2) := sum_le_sum fun k hk => sum_le_sum fun i hi => by
            --> k : Mode;  hk : k ∈ SP;  i : Mode;  hi : i ∈ SP  ⊢ g i * H1 i k * g k ≤ B / 2 * (g i ^ 2 + g k ^ 2)
            have := abs_le.1 (hB (i, k) (mem_product.2 ⟨hi, hk⟩)); /-> this : -B ≤ H1 (i, k).1 (i, k).2 ∧ H1 (i, k).1 (i, k).2 ≤ B -/ nlinarith [sq_nonneg (g i + g k), sq_nonneg (g i - g k), this.1, this.2]
      _ = B * #SP * ∑ i ∈ Sd d, g i ^ 2 := by rw [sum_SP G.hd fun i h => by simp [o i h]]; simp [← mul_sum, sum_add_distrib]; /-> ⊢ B / 2 * (↑(#SP) * ∑ x ∈ SP, g x ^ 2 + ↑(#SP) * ∑ x ∈ SP, g x ^ 2) = B * ↑(#SP) * ∑ x ∈ SP, g x ^ 2 -/ ring
      _ ≤ _ := by
        rw [mul_assoc _ (4 * A), mul_sum _ _ (4 * A)]; gcongr with i; simp only [g, mul_pow, ← sq]; gcongr
        --> i : Mode;  a✝ : i ∈ Sd d  ⊢ (yy z (τ r + cm' i) - yy z (τ r + ch)) ^ 2 ≤ 4 * A
        linarith [hA (τ r + cm' i), hA (τ r + ch), sq_nonneg (yy z (τ r + cm' i) + yy z (τ r + ch))]
  rw [show s1 (fun κ => yy z (τ κ) * c κ) r = fun i => g i + yy z (τ r + ch) * s1 c r i by ext i; simp only [s1, g, τ_cons]; /-> i : Mode  ⊢ yy z (τ r + cm' i) * c (Fin.cons i r) = (yy z (τ r + cm' i) - yy z (τ r + ch)) * c (Fin.cons i r) + yy z (τ r + ch) * c (Fin.cons i r) -/ ring]
  --> ⊢ (Bf (Sd d) H1 (fun i => g i + yy z (τ r + ch) * s1 c r i) fun i => g i + yy z (τ r + ch) * s1 c r i) ≤ …
  have p := H1_pos G.hd fun i => g i + -yy z (τ r + ch) * s1 c r i
  --> p : 0 ≤ Bf (Sd d) H1 (fun i => g i + -yy z (τ r + ch) * s1 c r i) fun i => g i + -yy z (τ r + ch) * s1 c r i
  clear_value g; simp only [Bf_addl, Bf_addr, Bf_mull, Bf_mulr] at p ⊢
  --> p : 0 ≤ Bf (Sd d) H1 g g + -yy z (τ r + ch) * Bf (Sd d) H1 (s1 c r) g + -yy z (τ r + ch) * (Bf (Sd d) H1 g (s1 c r) + -yy z (τ r + ch) * Bf (Sd d) H1 (s1 c r) (s1 c r))
  --> ⊢ Bf (Sd d) H1 g g + yy z (τ r + ch) * Bf (Sd d) H1 (s1 c r) g + yy z (τ r + ch) * (Bf (Sd d) H1 g (s1 c r) + yy z (τ r + ch) * Bf (Sd d) H1 (s1 c r) (s1 c r)) ≤ …
  linarith [mul_le_mul_of_nonneg_right (hA (τ r + ch)) (H1_pos G.hd (s1 c r))]
theorem x_bound (N z) : ∃ C, 0 ≤ C ∧ ∀ d, KK ≤ d → ∀ c : Tn N, ∀ M ∈ M3, dot d (fun κ => Op d (xm z (τ κ) M) c κ) (fun κ => Op d (xm z (τ κ) M) c κ) ≤ C * dot d c c := by
  obtain ⟨A, A0, hA⟩ := bounded (range (TT + 1) ×ˢ M3 ×ˢ SP ×ˢ SP) fun x => xm z x.1 x.2.1 x.2.2.1 x.2.2.2 ^ 2
  --> A : ℝ;  A0 : 0 ≤ A
  --> hA : ∀ x ∈ range (TT + 1) ×ˢ M3 ×ˢ SP ×ˢ SP, xm z x.1 x.2.1 x.2.2.1 x.2.2.2 ^ 2 ≤ A
  refine ⟨N * (N * (#SP * (#SP * A))), by positivity, fun d hd c M hM => ?_⟩
  --> d : ℕ;  hd : KK ≤ d;  c : Tn N;  M : ℤ;  hM : M ∈ M3
  --> ⊢ … ≤ ↑N * (↑N * (↑(#SP) * (↑(#SP) * A))) * dot d c c
  have b (t) (i) (hi : i ∈ Sd d) : ∑ b ∈ Sd d, xm z t M i b ^ 2 ≤ if i ∈ SP then #SP * A else 0 := by
    split_ifs with h; swap; /-> h : i ∉ SP  ⊢ ∑ b ∈ Sd d, xm z t M i b ^ 2 ≤ 0 -/ simp [xm, fun b => xx_out (a := i) (b := b) fun p => h (mem_SP.2 ⟨p.1, (mem_Sd.1 hi).2⟩)]
    --> h : i ∈ SP  ⊢ ∑ b ∈ Sd d, xm z t M i b ^ 2 ≤ ↑(#SP) * A
    rw [sum_SP hd fun b h => by simp [xm, xx_out (a := i) (b := b) (h ·.2)], ← nsmul_eq_mul]
    --> ⊢ ∑ i_1 ∈ SP, xm z t M i i_1 ^ 2 ≤ #SP • A
    exact sum_le_card_nsmul _ _ _ fun b hb => by simpa [xm, xx] using hA (min t TT, M, i, b) (by simp [hM, h, hb])
  calc _ ≤ ∑ κ ∈ TS d N, N * ∑ a, (if κ a ∈ SP then #SP * A else 0) * ∑ b ∈ Sd d, c (update κ a b) ^ 2 := sum_le_sum fun κ hκ => by
          --> κ : Fin N → Mode;  hκ : κ ∈ TS d N
          --> ⊢ (fun κ => Op d (xm z (τ κ) M) c κ) κ * (fun κ => Op d (xm z (τ κ) M) c κ) κ ≤ ↑N * ∑ a, (if κ a ∈ SP then ↑(#SP) * A else 0) * ∑ b ∈ Sd d, c (update κ a b) ^ 2
          rw [← sq]; refine sq_sum_le_card_mul_sum_sq.trans ?_; rw [card_univ, Fintype.card_fin]; gcongr with a
          --> a : Fin N;  a✝ : a ∈ univ
          --> ⊢ OpA d (xm z (τ κ) M) a c κ ^ 2 ≤ (if κ a ∈ SP then ↑(#SP) * A else 0) * ∑ b ∈ Sd d, c (update κ a b) ^ 2
          exact (sum_mul_sq_le_sq_mul_sq ..).trans (mul_le_mul_of_nonneg_right (b _ _ (mem_TS.1 hκ a)) (by positivity))
    _ = _ := by
      rw [← mul_sum, sum_comm]; simp only [mul_sum (Sd d), sum_upd d _ fun κ b => (if b ∈ SP then #SP * A else 0) * c κ ^ 2]
      --> ⊢ ↑N * ∑ x, ∑ κ ∈ TS d N, ∑ b ∈ Sd d, (if b ∈ SP then ↑(#SP) * A else 0) * c κ ^ 2 = …
      simp [inter_eq_right.2 (SP_sub hd), ← mul_sum, dot, sq]; /-> ⊢ ↑N * (↑N * (↑(#SP) * (↑(#SP) * A * ∑ i ∈ TS d N, c i * c i))) = ↑N * (↑N * (↑(#SP) * (↑(#SP) * A))) * ∑ κ ∈ TS d N, c κ * c κ -/ ring

/-- A certificate bounds its observable in every state of almost the lowest energy. -/
theorem cert (F : Facts) (n) {z E η} (hz : z < NC) (hE : E ≤ EU) (hη : 0 < η) : ∀ᶠ δ in nhdsWithin (0 : ℝ) (Set.Ioi 0), ∀ d, Good n d E → ∀ c : Tn (n + 2), Sy c →
    dot d c c ≤ 2 → qq d E c c ≤ δ → (n + 2) * B1 d (dg (ob z)) c c ≤ UU z * dot d c c + η := by
  obtain ⟨A, A0, hA⟩ := y_bound F n z E; obtain ⟨B, B0, hB⟩ := x_bound (n + 2) z
  --> A : ℝ;  A0 : 0 ≤ A
  --> hA : ∀ (d : ℕ), Good n d E → ∀ (c : Tn (n + 2)), dot d c c ≤ 2 → qq d E c c ≤ 1 → (qq d E (fun κ => yy z (τ κ) * c κ) fun κ => yy z (τ κ) * c κ) ≤ A
  --> B : ℝ;  B0 : 0 ≤ B
  --> hB : ∀ (d : ℕ), KK ≤ d → ∀ (c : Tn (n + 2)), ∀ M ∈ M3, (dot d (fun κ => Op d (xm z (τ κ) M) c κ) fun κ => Op d (xm z (τ κ) M) c κ) ≤ B * dot d c c
  obtain ⟨t, t0, ht⟩ := exists_pos_mul_lt hη (A + 6 * B)
  --> t : ℝ;  t0 : 0 < t;  ht : (A + 6 * B) * t < η
  filter_upwards [Ioo_mem_nhdsGT one_pos, Ioo_mem_nhdsGT (show 0 < t * η / (2 * (n + 2) + 1) by positivity)] with δ d1 d2 d G c h h2 hq
  --> δ : ℝ;  d1 : δ ∈ Set.Ioo 0 1;  d2 : δ ∈ Set.Ioo 0 (t * η / (2 * (↑n + 2) + 1));  d : ℕ
  --> G : Good n d E;  c : Tn (n + 2);  h : Sy c;  h2 : dot d c c ≤ 2;  hq : qq d E c c ≤ δ
  have a := cert_id F G hz h
  --> a : (↑n + 2) * B1 d (dg (ob z)) c c ≤ UU z * dot d c c + qq d EU (fun κ => yy z (τ κ) * c κ) c + ∑ M ∈ M3, dot d (fun κ => Op d (xm z (τ κ) M) c κ) (Op d (Am M) c)
  have b := G.pos (c := fun κ => c κ + -t * (yy z (τ κ) * c κ)) fun σ κ => by simp only [τ_perm, h σ]
  --> b : 0 ≤ qq d E (fun κ => c κ + -t * (yy z (τ κ) * c κ)) fun κ => c κ + -t * (yy z (τ κ) * c κ)
  rw [qq_add, G.symm c fun κ => _ * c κ] at b
  --> b : 0 ≤ qq d E c c + -t * (qq d E (fun κ => yy z (τ κ) * c κ) c + qq d E (fun κ => yy z (τ κ) * c κ) c) + (-t) ^ 2 * qq d E (fun κ => yy z (τ κ) * c κ) fun κ => yy z (τ κ) * c κ
  have e : qq d EU (fun κ => yy z (τ κ) * c κ) c ≤ qq d E (fun κ => yy z (τ κ) * c κ) c := by
    unfold qq; gcongr; /-> ⊢ 0 ≤ dot d (fun κ => yy z (τ κ) * c κ) c -/ exact sum_nonneg fun κ _ => by rw [mul_assoc]; /-> κ : Fin (n + 2) → Mode;  x✝ : κ ∈ TS d (n + 2)  ⊢ 0 ≤ yy z (τ κ) * (c κ * c κ) -/ exact mul_nonneg (yy_pos F hz _).le (mul_self_nonneg _)
  have x : 2 * t * ∑ M ∈ M3, dot d (fun κ => Op d (xm z (τ κ) M) c κ) (Op d (Am M) c) ≤ ∑ M ∈ M3, t ^ 2 * (B * 2) + com d c := by
    rw [mul_sum, com, ← sum_add_distrib]; refine sum_le_sum fun M hM => ?_
    --> M : ℤ;  hM : M ∈ M3  ⊢ 2 * t * … ≤ t ^ 2 * (B * 2) + dot d (Op d (Am M) c) (Op d (Am M) c)
    refine le_trans ?_ (add_le_add (mul_le_mul_of_nonneg_left ((hB d G.hd c M hM).trans (mul_le_mul_of_nonneg_left h2 B0)) (sq_nonneg t)) le_rfl)
    --> ⊢ … ≤ (t ^ 2 * dot d (fun κ => Op d (xm z (τ κ) M) c κ) fun κ => Op d (xm z (τ κ) M) c κ) + …
    simp only [dot, mul_sum, ← sum_add_distrib]; /-> ⊢ ∑ i ∈ TS d (n + 2), 2 * t * (Op d (xm z (τ i) M) c i * Op d (Am M) c i) ≤ ∑ x ∈ TS d (n + 2), (t ^ 2 * (Op d (xm z (τ x) M) c x * Op d (xm z (τ x) M) c x) + Op d (Am M) c x * Op d (Am M) c x) -/ exact sum_le_sum fun κ _ => by linarith [sq_nonneg (t * Op d (xm z (τ κ) M) c κ - Op d (Am M) c κ)]
  rw [sum_M3 fun _ => t ^ 2 * (B * 2)] at x
  --> x : … ≤ t ^ 2 * (B * 2) + t ^ 2 * (B * 2) + t ^ 2 * (B * 2) + com d c
  refine le_of_mul_le_mul_left ?_ t0
  --> ⊢ t * ((↑n + 2) * B1 d (dg (ob z)) c c) ≤ t * (UU z * dot d c c + η)
  linarith [mul_le_mul_of_nonneg_left a t0.le, mul_le_mul_of_nonneg_left e t0.le, mul_le_mul_of_nonneg_left ht.le t0.le, G.low c h,
    mul_le_mul_of_nonneg_left (hA d G c h2 (hq.trans d1.2.le)) (sq_nonneg t), (le_div_iff₀ (by positivity)).1 (hq.trans d2.2.le)]
end BEC
end

/-! ## The upper bound: the ground state is unique, hence invariant under rotations -/
noncomputable section
namespace BEC
open Finset Numerics Function
variable {N n : ℕ}

abbrev sm (k : ℕ) : Mode := ⟨0, k, 0⟩
theorem sm_mem (F : Facts) {d k} (hd : KK ≤ d) (h : k ≤ 2) : sm k ∈ Sd d := SP_sub hd (mem_SP.2 ⟨h.trans_lt (fBase F).2.2.2.1, by simp⟩)
def gam (d : ℕ) (c : Tn (n + 2)) (i k : Mode) : ℝ := (n + 2) * ∑ r ∈ TS d (n + 1), s1 c r i * s1 c r k
theorem B1_gam (d K) (c : Tn (n + 2)) : (n + 2) * B1 d K c c = ∑ i ∈ Sd d, ∑ k ∈ Sd d, K i k * gam d c i k := by
  simp only [B1, Bf, gam, mul_sum, sum_comm (s := TS d (n + 1))]; iterate 3 refine sum_congr rfl fun _ _ => ?_
  --> x✝⁵ : Mode;  x✝⁴ : x✝⁵ ∈ Sd d;  x✝³ : Mode;  x✝² : x✝³ ∈ Sd d;  x✝¹ : Fin (n + 1) → Mode
  --> x✝ : x✝¹ ∈ TS d (n + 1)
  --> ⊢ (↑n + 2) * (s1 c x✝¹ x✝⁵ * K x✝⁵ x✝³ * s1 c x✝¹ x✝³) = K x✝⁵ x✝³ * ((↑n + 2) * (s1 c x✝¹ x✝⁵ * s1 c x✝¹ x✝³))
  ring
theorem obs_zero (F : Facts) {d} (hd : KK ≤ d) (c : Tn (n + 2)) : (n + 2) * B1 d (dg (ob 0)) c c = -gam d c (sm 0) (sm 0) := by
  rw [B1_gam]; trans ∑ i ∈ Sd d, ∑ k ∈ Sd d, (if k = sm 0 then if i = sm 0 then -1 else 0 else 0) * gam d c i k
  --> ⊢ ∑ i ∈ Sd d, ∑ k ∈ Sd d, dg (ob 0) i k * gam d c i k = ∑ i ∈ Sd d, ∑ k ∈ Sd d, (if k = sm 0 then if i = sm 0 then -1 else 0 else 0) * gam d c i k
  · refine sum_congr rfl fun i hi => sum_congr rfl fun k hk => ?_
    --> i : Mode;  hi : i ∈ Sd d;  k : Mode;  hk : k ∈ Sd d
    --> ⊢ dg (ob 0) i k * gam d c i k = (if k = sm 0 then if i = sm 0 then -1 else 0 else 0) * gam d c i k
    rw [mem_Sd] at hi hk; congr 1; simp only [dg, ob, Mode.ext_iff, if_true]; /-> hi : i.l + 2 * i.n < d ∧ -↑i.l ≤ i.m ∧ i.m ≤ ↑i.l;  hk : k.l + 2 * k.n < d ∧ -↑k.l ≤ k.m ∧ k.m ≤ ↑k.l  ⊢ (if i.l = k.l ∧ i.m = k.m then if i.l ≠ 0 then 0 else if i.n = 0 ∧ k.n = 0 then -1 else 0 else 0) = if k.l = 0 ∧ k.n = 0 ∧ k.m = 0 then if i.l = 0 ∧ i.n = 0 ∧ i.m = 0 then -1 else 0 else 0 -/ split_ifs <;> first | omega | rfl
  --> ⊢ ∑ i ∈ Sd d, ∑ k ∈ Sd d, (if k = sm 0 then if i = sm 0 then -1 else 0 else 0) * gam d c i k = -gam d c (sm 0) (sm 0)
  · simp [sm_mem F hd]
theorem obs_up (F : Facts) {d} (hd : KK ≤ d) (z) (c : Tn (n + 2)) : (n + 2) * B1 d (dg (ob (z + 1))) c c = gam d c (sm 0) (sm 0) + (-1) ^ (z + 1) * ov 1 * gam d c (sm 0) (sm 1)
    + (-1) ^ ((z + 1) / 2) * ov 1 * gam d c (sm 0) (sm 2) + ∑ k ∈ Sd d, if k.l = 0 ∧ 2 < k.n then ov 0 * gam d c k k else 0 := by
  rw [B1_gam]; trans ∑ i ∈ Sd d, ∑ k ∈ Sd d, ((if k = sm 0 ∧ i = sm 0 then 1 else 0) + (if k = sm 1 ∧ i = sm 0 then (-1) ^ (z + 1) * ov 1 else 0)
    + (if k = sm 2 ∧ i = sm 0 then (-1) ^ ((z + 1) / 2) * ov 1 else 0) + if k = i ∧ i.l = 0 ∧ 2 < i.n then ov 0 else 0) * gam d c i k
  --> ⊢ ∑ i ∈ Sd d, ∑ k ∈ Sd d, dg (ob (z + 1)) i k * gam d c i k = ∑ i ∈ Sd d, ∑ k ∈ Sd d, ((((if k = sm 0 ∧ i = sm 0 then 1 else 0) + if k = sm 1 ∧ i = sm 0 then (-1) ^ (z + 1) * ov 1 else 0) + if k = sm 2 ∧ i = sm 0 then (-1) ^ ((z + 1) / 2) * ov 1 else 0) + if k = i ∧ i.l = 0 ∧ 2 < i.n then ov 0 else 0) * gam d c i k
  · refine sum_congr rfl fun i hi => sum_congr rfl fun k hk => ?_
    --> i : Mode;  hi : i ∈ Sd d;  k : Mode;  hk : k ∈ Sd d  ⊢ dg (ob (z + 1)) i k * gam d c i k = …
    rw [mem_Sd] at hi hk; congr 1; simp only [dg, ob, Mode.ext_iff]; clear F; /-> hi : i.l + 2 * i.n < d ∧ -↑i.l ≤ i.m ∧ i.m ≤ ↑i.l;  hk : k.l + 2 * k.n < d ∧ -↑k.l ≤ k.m ∧ k.m ≤ ↑k.l  ⊢ (long) -/ grind (splits := 40)
  --> ⊢ ∑ i ∈ Sd d, ∑ k ∈ Sd d, ((((if k = sm 0 ∧ i = sm 0 then 1 else 0) + if k = sm 1 ∧ i = sm 0 then (-1) ^ (z + 1) * ov 1 else 0) + if k = sm 2 ∧ i = sm 0 then (-1) ^ ((z + 1) / 2) * ov 1 else 0) + if k = i ∧ i.l = 0 ∧ 2 < i.n then ov 0 else 0) * gam d c i k = …
  · simp [sm_mem F hd, add_mul, sum_add_distrib, ite_and]
theorem gam_le {d} {c : Tn (n + 2)} (m : sm 0 ∈ Sd d) (h : Sy c) (z : c (fun _ => sm 0) = 0) : gam d c (sm 0) (sm 0) ≤ (n + 1) * dot d c c := by
  have := sum_sym d (fun i => if i = sm 0 then 1 else 0) (G := fun κ => c κ * c κ) fun σ κ => by simp only [h σ]
  --> this : ∑ κ ∈ TS d (n + 1 + 1), (∑ a, if κ a = sm 0 then 1 else 0) * (c κ * c κ) = (↑(n + 1) + 1) * ∑ κ ∈ TS d (n + 1 + 1), (if κ 0 = sm 0 then 1 else 0) * (c κ * c κ)
  refine le_of_eq_of_le (Eq.trans ?_ this.symm) ?_
  --> ⊢ gam d c (sm 0) (sm 0) = (↑(n + 1) + 1) * ∑ κ ∈ TS d (n + 1 + 1), (if κ 0 = sm 0 then 1 else 0) * (c κ * c κ)
  · rw [sum_cons' (N := n + 1), gam]; simp [m]; left; /-> ⊢ ↑n + 2 = ↑n + 1 + 1 -/ ring
  --> ⊢ ∑ κ ∈ TS d (n + 1 + 1), (∑ a, if κ a = sm 0 then 1 else 0) * (c κ * c κ) ≤ (↑n + 1) * dot d c c
  rw [dot, mul_sum]; refine sum_le_sum fun κ _ => ?_
  --> κ : Fin (n + 1 + 1) → Mode;  x✝ : κ ∈ TS d (n + 1 + 1)
  --> ⊢ (∑ a, if κ a = sm 0 then 1 else 0) * (c κ * c κ) ≤ (↑n + 1) * (c κ * c κ)
  by_cases e : κ = fun _ => sm 0; /-> e : κ = fun x => sm 0 -/ simp [e, z]
  --> e : ¬κ = fun x => sm 0
  obtain ⟨a, ha⟩ := ne_iff.1 e
  --> a : Fin (n + 1 + 1);  ha : κ a ≠ sm 0
  refine mul_le_mul_of_nonneg_right ?_ (mul_self_nonneg _); rw [sum_boole]; norm_cast
  --> ⊢ #{x | κ x = sm 0} ≤ n + 1
  have := card_lt_univ_of_notMem (s := univ.filter (κ · = sm 0)) (x := a) (by simpa using ha); simp at this; /-> this : #{x | κ x = sm 0} ≤ n + 1 -/ omega

def JT (ε : ℤ) (c : Tn N) : Tn N := fun κ => ∑ a, J1 ε (fun i => c (update κ a i)) (κ a)
theorem JT_cons (ε) (c : Tn (N + 1)) (i r) : JT ε c (Fin.cons i r) = J1 ε (s1 c r) i + JT ε (fun r => c (Fin.cons i r)) r := by
  simp [JT, Fin.sum_univ_succ, J1, Fin.update_cons_zero]
theorem JT_adj {ε} (e : Sg ε) (d) (f g : Tn N) : ∑ κ ∈ TS d N, JT ε f κ * g κ = ∑ κ ∈ TS d N, f κ * JT (-ε) g κ := by
  induction N with
  --> f g : Tn 0  ⊢ ∑ κ ∈ TS d 0, JT ε f κ * g κ = ∑ κ ∈ TS d 0, f κ * JT (-ε) g κ
  | zero => simp [JT]
  | succ N ih =>
    --> ih : ∀ (f g : Tn N), ∑ κ ∈ TS d N, JT ε f κ * g κ = ∑ κ ∈ TS d N, f κ * JT (-ε) g κ;  f g : Tn (N + 1)
    --> ⊢ ∑ κ ∈ TS d (N + 1), JT ε f κ * g κ = ∑ κ ∈ TS d (N + 1), f κ * JT (-ε) g κ
    simp only [sum_cons', JT_cons, add_mul, mul_add, sum_add_distrib, J1_adj e]; congr 1
    --> ⊢ ∑ x ∈ TS d N, ∑ x_1 ∈ Sd d, JT ε (fun r => f (Fin.cons x_1 r)) x * g (Fin.cons x_1 x) = ∑ x ∈ TS d N, ∑ x_1 ∈ Sd d, f (Fin.cons x_1 x) * JT (-ε) (fun r => g (Fin.cons x_1 r)) x
    rw [sum_comm]; simp only [ih]; /-> ⊢ ∑ x ∈ Sd d, ∑ κ ∈ TS d N, f (Fin.cons x κ) * JT (-ε) (fun κ => g (Fin.cons x κ)) κ = … -/ exact sum_comm
theorem Sy.JT {c : Tn N} (h : Sy c) (ε) : Sy (JT ε c) := fun σ κ => by
  --> ⊢ BEC.JT ε c (κ ∘ ⇑σ) = BEC.JT ε c κ
  simp only [BEC.JT, h.upd]; /-> ⊢ ∑ x, J1 ε (fun i => c (update κ (σ x) i)) ((κ ∘ ⇑σ) x) = ∑ a, J1 ε (fun i => c (update κ a i)) (κ a) -/ exact Equiv.sum_comp σ fun a => J1 ε (fun i => c (update κ a i)) (κ a)
theorem rest_adj {α : Type*} {ε} (e : Sg ε) (d) (T : Finset α) (K) (f g : α → Tn N) :
    ∑ r ∈ TS d N, Bf T K (fun x => JT ε (f x) r) (fun x => g x r) = ∑ r ∈ TS d N, Bf T K (fun x => f x r) (fun x => JT (-ε) (g x) r) := by
  simp only [Bf, sum_comm (s := TS d N), mul_right_comm _ (K _ _)]; /-> ⊢ ∑ x ∈ T, ∑ y ∈ T, ∑ x_1 ∈ TS d N, JT ε (f x) x_1 * g y x_1 * K x y = ∑ x ∈ T, ∑ y ∈ T, ∑ x_1 ∈ TS d N, f x x_1 * JT (-ε) (g y) x_1 * K x y -/ simp only [← sum_mul, JT_adj e]
theorem qq_adj {ε d} (e : Sg ε) (hd : KK ≤ d) (E) (f g : Tn (n + 2)) : qq d E (JT ε f) g = qq d E f (JT (-ε) g) := by
  obtain ⟨M, hM⟩ : ∃ M, ∀ i ∈ Sd d, ∀ k ∈ Sd d, H1 i k = dg M i k := ⟨fun l n m => H1 ⟨l, n, 0⟩ ⟨l, m, 0⟩, fun i hi k _ => by
    --> i : Mode;  hi : i ∈ Sd d;  k : Mode;  x✝ : k ∈ Sd d
    --> ⊢ H1 i k = dg (fun l n m => H1 { l := l, n := n, m := 0 } { l := l, n := m, m := 0 }) i k
    have (i k : Mode) : H1 i k = _ := bil_eb (ip.compl₂ Nop) i k
    --> this : ∀ (i k : Mode), H1 i k = ∑ a ∈ range (BN i.l i.n), ∑ b ∈ range (BN k.l k.n), (rc i.l i.n a * rc k.l k.n b) • ((ip.compl₂ Nop) (RY a i.l i.m)) (RY b k.l k.m)
    simp only [dg, this, LinearMap.compl₂_apply, Nop_RY, map_sub, map_smul, ip_RY (mem_Sd.1 hi).2, ip_RY (l := i.l) (m := 0) (by omega), and_self, if_true]
    split_ifs with h <;> simp [h]⟩
  have a (f g) : Bf (Sd d) H1 (J1 ε f) g = Bf (Sd d) H1 f (J1 (-ε) g) := by
    have r (i k) : J1 (-ε) (dg M · k) i = J1 ε (dg M i) k := by
      have := ss_rev e k.l k.m; simp only [J1, dg]; clear * - this; /-> this : ss (-ε) k.l (k.m + ε) = ss ε k.l k.m  ⊢ (ss (-ε) i.l i.m * if i.l = k.l ∧ i.m + -ε = k.m then M i.l i.n k.n else 0) = ss ε k.l k.m * if i.l = k.l ∧ i.m = k.m + ε then M i.l i.n k.n else 0 -/ split_ifs <;> first | omega | grind
    rw [Bf_congr _ _ hM, Bf_congr _ _ hM, Bf, sum_comm]; simp only [← sum_mul, J1_adj e, r]
    --> ⊢ ∑ x ∈ Sd d, (∑ x_1 ∈ Sd d, f x_1 * J1 ε (dg M x_1) x) * g x = Bf (Sd d) (dg M) f (J1 (-ε) g)
    simp only [sum_mul]; rw [sum_comm, Bf_ap]; /-> ⊢ ∑ y ∈ Sd d, ∑ x ∈ Sd d, f y * J1 ε (dg M y) x * g x = ∑ x ∈ Sd d, f x * ∑ y ∈ Sd d, dg M x y * J1 (-ε) g y -/ simp only [mul_assoc, ← mul_sum, J1_adj e]
  have b (ε) (c : Tn (n + 2)) (r) : s2 (JT ε c) r = fun x => J2 ε (s2 c r) x + JT ε (s2 c · x) r := by ext x; /-> x : Pr  ⊢ s2 (JT ε c) r x = J2 ε (s2 c r) x + JT ε (fun x_1 => s2 c x_1 x) r -/ simp only [s2, JT_cons, J2, add_assoc]
  unfold qq; congr 1; congr 2; swap; /-> ⊢ dot d (JT ε f) g = dot d f (JT (-ε) g) -/ exact JT_adj e ..
  --> ⊢ B1 d H1 (JT ε f) g = B1 d H1 f (JT (-ε) g)
  · unfold B1 s1; /-> ⊢ (∑ r ∈ TS d (n + 1), Bf (Sd d) H1 (fun i => JT ε f (Fin.cons i r)) fun i => g (Fin.cons i r)) = ∑ r ∈ TS d (n + 1), Bf (Sd d) H1 (fun i => f (Fin.cons i r)) fun i => JT (-ε) g (Fin.cons i r) -/ simp only [JT_cons, Bf_addl, Bf_addr, sum_add_distrib, a, rest_adj e]
  --> ⊢ (↑n + 2) * (↑n + 1) * (gg / 2) * B2 d (wk 1) (JT ε f) g = (↑n + 2) * (↑n + 1) * (gg / 2) * B2 d (wk 1) f (JT (-ε) g)
  · congr 1; simp only [B2, b, Bf_addl, Bf_addr, sum_add_distrib]
    --> ⊢ ∑ x ∈ TS d n, Bf (T2 d) (wk 1) (J2 ε (s2 f x)) (s2 g x) + ∑ x ∈ TS d n, Bf (T2 d) (wk 1) (fun x_1 => JT ε (fun x => s2 f x x_1) x) (s2 g x) = ∑ x ∈ TS d n, Bf (T2 d) (wk 1) (s2 f x) (J2 (-ε) (s2 g x)) + ∑ x ∈ TS d n, Bf (T2 d) (wk 1) (s2 f x) fun x_1 => JT (-ε) (fun x => s2 g x x_1) x
    exact congrArg₂ _ (sum_congr rfl fun r _ => (inv_Ker cov_Cg cov_Cg _).adj e ..) (rest_adj e d _ _ (fun x r => s2 f r x) fun x r => s2 g r x)

theorem invariant_part {d E} (G : Good n d E) {c : Tn (n + 2)} (h : Sy c) : ∃ a r : Tn (n + 2), Sy a ∧ Sy r ∧ (∀ κ, c κ = a κ + r κ) ∧ r (fun _ => sm 0) = 0 ∧
    dot d c c = dot d a a + dot d r r ∧ qq d E c c = qq d E a a + qq d E r r ∧ ∀ ε, Sg ε → ∀ κ ∈ TS d (n + 2), JT ε a κ = 0 := by
  let R : Submodule ℝ (Tn (n + 2)) := .span ℝ {x | ∃ ε a, Sg ε ∧ Sy a ∧ x = JT ε a}
  let L : Tn (n + 2) →ₗ[ℝ] EuclideanSpace ℝ (TS d (n + 2)) := ⟨⟨fun c => WithLp.toLp 2 fun κ => c κ, fun _ _ => rfl⟩, fun _ _ => rfl⟩
  obtain ⟨_, ⟨r, hr, rfl⟩, ho⟩ := Submodule.HasOrthogonalProjection.exists_orthogonal (K := R.map L) (L c)
  --> r : Tn (n + 2);  hr : r ∈ ↑R;  ho : L c - L r ∈ (Submodule.map L R)ᗮ
  obtain ⟨a, rfl⟩ : ∃ a, c = a + r := ⟨c - r, by simp⟩
  --> ⊢ ∃ a_1 r_1, Sy a_1 ∧ Sy r_1 ∧ (∀ (κ : Fin (n + 2) → Mode), (a + r) κ = a_1 κ + r_1 κ) ∧ (r_1 fun x => sm 0) = 0 ∧ dot d (a + r) (a + r) = dot d a_1 a_1 + dot d r_1 r_1 ∧ qq d E (a + r) (a + r) = qq d E a_1 a_1 + qq d E r_1 r_1 ∧ ∀ (ε : ℤ), Sg ε → ∀ κ ∈ TS d (n + 2), JT ε a_1 κ = 0
  have o (x) (hx : x ∈ R) : dot d a x = 0 := by
    have := ho _ ⟨x, hx, rfl⟩; rw [map_add, add_sub_cancel_right] at this
    --> this : inner ℝ (L x) (L a) = 0
    rw [dot, ← sum_coe_sort, ← this, PiLp.inner_apply]; /-> ⊢ ∑ i, a ↑i * x ↑i = ∑ i, inner ℝ ((L x).ofLp i) ((L a).ofLp i) -/ rfl
  have p : Sy r ∧ r (fun _ => sm 0) = 0 := Submodule.span_induction (p := fun (r : Tn (n + 2)) _ => Sy r ∧ r (fun _ => sm 0) = 0) (by rintro _ ⟨ε, a, -, s, rfl⟩; /-> h : Sy (a✝ + r);  ho : L (a✝ + r) - L r ∈ (Submodule.map L R)ᗮ;  o : ∀ x ∈ R, dot d a✝ x = 0;  ε : ℤ;  a : (Fin (n + 2) → Mode) → ℝ;  s : Sy a  ⊢ Sy (JT ε a) ∧ (JT ε a fun x => sm 0) = 0 -/ exact ⟨s.JT ε, by simp [JT, J1, ss]⟩)
    (by simp [Sy]) (by simp +contextual [Sy]) (by simp +contextual [Sy]) hr
  --> p : Sy r ∧ (r fun x => sm 0) = 0
  have sa : Sy a := fun σ κ => by simpa [p.1 σ] using h σ κ
  have z (ε) (e : Sg ε) : ∀ κ ∈ TS d (n + 2), JT ε a κ = 0 :=
    (sum_mul_self_eq_zero_iff _ _).1 ((JT_adj e ..).trans (o _ (Submodule.subset_span ⟨_, _, e.neg, sa.JT ε, rfl⟩)))
  have q : qq d E r a = 0 := by
    refine Submodule.span_induction (p := fun r _ => qq d E r a = 0) ?_ (by simp [qq, B1, B2, Bf, dot]) (fun x y _ _ hx hy => ?_) (fun t x _ hx => ?_) hr
    --> ⊢ ∀ x ∈ {x | ∃ ε a, Sg ε ∧ Sy a ∧ x = JT ε a}, qq d E x a = 0
    · rintro _ ⟨ε, b, e, -, rfl⟩
      --> ε : ℤ;  b : (Fin (n + 2) → Mode) → ℝ;  e : Sg ε  ⊢ qq d E (JT ε b) a = 0
      have z1 (r) (hr : r ∈ TS d (n + 1)) (i) (hi : i ∈ Sd d) : s1 (JT (-ε) a) r i = 0 := z _ e.neg _ (mem_TS.2 (Fin.cases hi (mem_TS.1 hr)))
      have z2 (r) (hr : r ∈ TS d n) (x) (hx : x ∈ T2 d) : s2 (JT (-ε) a) r x = 0 := z1 _ (mem_TS.2 (Fin.cases (mem_T2.1 hx).2 (mem_TS.1 hr))) _ (mem_T2.1 hx).1
      rw [qq_adj e G.hd]; simp +contextual only [qq, B1, B2, Bf, dot, z _ e.neg, z1, z2]; /-> ⊢ (↑n + 2) * ∑ x ∈ TS d (n + 1), ∑ x_1 ∈ Sd d, ∑ x_2 ∈ Sd d, s1 b x x_1 * H1 x_1 x_2 * 0 + (3 / 2 * (↑n + 2) - E) * ∑ x ∈ TS d (n + 2), b x * 0 + (↑n + 2) * (↑n + 1) * (gg / 2) * ∑ x ∈ TS d n, ∑ x_1 ∈ T2 d, ∑ x_2 ∈ T2 d, s2 b x x_1 * wk 1 x_1 x_2 * 0 = 0 -/ simp
    --> x y : Tn (n + 2);  x✝¹ : x ∈ Submodule.span ℝ {x | ∃ ε a, Sg ε ∧ Sy a ∧ x = JT ε a}
    --> x✝ : y ∈ Submodule.span ℝ {x | ∃ ε a, Sg ε ∧ Sy a ∧ x = JT ε a};  hx : qq d E x a = 0
    --> hy : qq d E y a = 0  ⊢ qq d E (x + y) a = 0
    · rw [← add_zero 0]; nth_rw 1 [← hx, ← hy]
      --> ⊢ qq d E (x + y) a = qq d E x a + qq d E y a
      unfold qq B1 B2 s1 s2 dot; simp only [Pi.add_apply, Bf_addl, add_mul (x _), sum_add_distrib]; ring
    --> t : ℝ;  x : Tn (n + 2);  x✝ : x ∈ Submodule.span ℝ {x | ∃ ε a, Sg ε ∧ Sy a ∧ x = JT ε a}
    --> hx : qq d E x a = 0  ⊢ qq d E (t • x) a = 0
    · rw [← mul_zero t, ← hx]
      --> ⊢ qq d E (t • x) a = t * qq d E x a
      unfold qq B1 B2 s1 s2 dot; simp only [Pi.smul_apply, smul_eq_mul, Bf_mull, mul_assoc t, ← mul_sum]; ring
  refine ⟨a, r, sa, p.1, fun _ => rfl, p.2, ?_, ?_, z⟩
  --> ⊢ dot d (a + r) (a + r) = dot d a a + dot d r r
  · have a := o r hr; have b := (dot_comm ..).trans a
    --> h : Sy (a✝ + r);  ho : L (a✝ + r) - L r ∈ (Submodule.map L R)ᗮ;  o : ∀ x ∈ R, dot d a✝ x = 0
    --> sa : Sy a✝;  z : ∀ (ε : ℤ), Sg ε → ∀ κ ∈ TS d (n + 2), JT ε a✝ κ = 0;  q : qq d E r a✝ = 0
    --> a : dot d a✝ r = 0;  b : dot d r a✝ = 0  ⊢ dot d (a✝ + r) (a✝ + r) = dot d a✝ a✝ + dot d r r
    simp only [dot, Pi.add_apply, add_mul, mul_add, sum_add_distrib] at a b ⊢; /-> a : ∑ κ ∈ TS d (n + 2), a✝ κ * r κ = 0;  b : ∑ κ ∈ TS d (n + 2), r κ * a✝ κ = 0  ⊢ ∑ x ∈ TS d (n + 2), a✝ x * a✝ x + ∑ x ∈ TS d (n + 2), r x * a✝ x + (∑ x ∈ TS d (n + 2), a✝ x * r x + ∑ x ∈ TS d (n + 2), r x * r x) = ∑ x ∈ TS d (n + 2), a✝ x * a✝ x + ∑ x ∈ TS d (n + 2), r x * r x -/ linarith
  --> ⊢ qq d E (a + r) (a + r) = qq d E a a + qq d E r r
  · simpa [G.symm a r, q, Pi.add_def] using qq_add d E a r 1

theorem gam_zero {d} {a : Tn (n + 2)} (m : sm 0 ∈ Sd d) (z : ∀ ε, Sg ε → ∀ κ ∈ TS d (n + 2), JT ε a κ = 0) {k} (hk : k ∈ Sd d) (l : k.l ≠ 0) : gam d a (sm 0) k = 0 := by
  obtain ⟨ε, e, s⟩ : ∃ ε, Sg ε ∧ ss ε k.l k.m ≠ 0 := by
    rw [mem_Sd] at hk; simp only [Ne, ss_eq_zero]; by_cases h : k.m < k.l; exact ⟨1, .inl rfl, by omega⟩; /-> hk : k.l + 2 * k.n < d ∧ -↑k.l ≤ k.m ∧ k.m ≤ ↑k.l;  h : ¬k.m < ↑k.l  ⊢ ∃ ε, Sg ε ∧ ¬(↑k.l - ε * k.m ≤ 0 ∨ ↑k.l + ε * k.m + 1 ≤ 0) -/ exact ⟨-1, .inr rfl, by omega⟩
  have z1 {ε} (e : Sg ε) {i} (hi : i ∈ Sd d) {r} (hr : r ∈ TS d (n + 1)) : JT ε (s1 a · i) r = -J1 ε (s1 a r) i :=
    eq_neg_of_add_eq_zero_right ((JT_cons ..).symm.trans (z _ e _ (mem_TS.2 (Fin.cases hi (mem_TS.1 hr)))))
  have := JT_adj e d (s1 a · (sm 0)) (s1 a · (sh ε k))
  --> this : ∑ κ ∈ TS d (n + 1), JT ε (fun x => s1 a x (sm 0)) κ * s1 a κ (sh ε k) = ∑ κ ∈ TS d (n + 1), s1 a κ (sm 0) * JT (-ε) (fun x => s1 a x (sh ε k)) κ
  rw [sum_eq_zero fun r hr => by rw [z1 e m hr]; simp [J1, ss], sum_congr rfl fun r hr => by rw [z1 e.neg (sh_mem e hk s) hr]] at this
  --> this : 0 = ∑ r ∈ TS d (n + 1), s1 a r (sm 0) * -J1 (-ε) (s1 a r) (sh ε k)
  simp [J1, sh, ss_rev e, mul_left_comm _ (ss _ _ _), ← mul_sum, s] at this
  --> this : ∑ i ∈ TS d (n + 1), s1 a i (sm 0) * s1 a i { l := k.l, n := k.n, m := k.m } = 0
  exact mul_eq_zero_of_right _ this

structure Up : Prop where
  nc : NC = 5
  gap : (NN : ℝ) - 1 < -UU 0
  v0 : 0 < ov 1
  rho : NN ≤ ov 0 * (-2 * UU 0 - NN)
  le : ∀ z < 4, UU (z + 1) ≤ ov 2
  v : ov 2 + UU 0 ≤ ov 1 ^ 2 * (-2 * UU 0 - NN)

theorem small (F : Facts) (U : Up) (n) {E η} (hE : E ≤ EU) (hη : 0 < η) : ∀ᶠ δ in nhdsWithin (0 : ℝ) (Set.Ioi 0), ∀ d, Good n d E → ∀ c : Tn (n + 2), Sy c →
    dot d c c ≤ 2 → qq d E c c ≤ δ → c (fun _ => sm 0) = 0 → dot d c c ≤ η := by
  have g := sub_pos.2 U.gap
  --> g : 0 < -UU 0 - (↑NN - 1)
  filter_upwards [cert F n (z := 0) (by simp [U.nc]) hE (mul_pos g hη)] with δ H d G c h h2 hq z
  --> δ : ℝ
  --> H : ∀ (d : ℕ), Good n d E → ∀ (c : Tn (n + 2)), Sy c → dot d c c ≤ 2 → qq d E c c ≤ δ → (↑n + 2) * B1 d (dg (ob 0)) c c ≤ UU 0 * dot d c c + (-UU 0 - (↑NN - 1)) * η
  --> d : ℕ;  G : Good n d E;  c : Tn (n + 2);  h : Sy c;  h2 : dot d c c ≤ 2;  hq : qq d E c c ≤ δ
  --> z : (c fun x => sm 0) = 0
  have a := H d G c h h2 hq; have b := gam_le (sm_mem F G.hd (by simp)) h z
  --> a : (↑n + 2) * B1 d (dg (ob 0)) c c ≤ UU 0 * dot d c c + (-UU 0 - (↑NN - 1)) * η
  --> b : gam d c (sm 0) (sm 0) ≤ (↑n + 1) * dot d c c
  rw [obs_zero F G.hd] at a; refine le_of_mul_le_mul_left ?_ g; rw [G.hN] at a ⊢; push_cast at a ⊢; /-> a : -gam d c (sm 0) (sm 0) ≤ UU 0 * dot d c c + (-UU 0 - (↑n + 2 - 1)) * η  ⊢ (-UU 0 - (↑n + 2 - 1)) * dot d c c ≤ (-UU 0 - (↑n + 2 - 1)) * η -/ linarith

theorem top_eig (F : Facts) (U : Up) (n) {E η} (hE : E ≤ EU) (hη : 0 < η) : ∀ᶠ δ in nhdsWithin (0 : ℝ) (Set.Ioi 0), ∀ d, Good n d E → ∀ c : Tn (n + 2), Sy c →
    dot d c c ≤ 2 → qq d E c c ≤ δ → (∀ ε, Sg ε → ∀ κ ∈ TS d (n + 2), JT ε c κ = 0) →
    ∀ u : Mode → ℝ, (n + 2) * ∑ r ∈ TS d (n + 1), (∑ i ∈ Sd d, u i * s1 c r i) ^ 2 ≤ (ov 2 * dot d c c + η) * ∑ i ∈ Sd d, u i ^ 2 := by
  obtain ⟨t, t0, ht⟩ := exists_pos_mul_lt hη (3 + 2 / ov 1 ^ 2)
  --> t : ℝ;  t0 : 0 < t;  ht : (3 + 2 / ov 1 ^ 2) * t < η
  filter_upwards [(Filter.eventually_all_finset (range 5)).2 fun z hz => cert F n (z := z) (by simpa [U.nc] using hz) hE t0] with δ H d G c h h2 hq z u
  --> δ : ℝ
  --> H : ∀ i ∈ range 5, ∀ (d : ℕ), Good n d E → ∀ (c : Tn (n + 2)), Sy c → dot d c c ≤ 2 → qq d E c c ≤ δ → (↑n + 2) * B1 d (dg (ob i)) c c ≤ UU i * dot d c c + t
  --> d : ℕ;  G : Good n d E;  c : Tn (n + 2);  h : Sy c;  h2 : dot d c c ≤ 2;  hq : qq d E c c ≤ δ
  --> z : ∀ (ε : ℤ), Sg ε → ∀ κ ∈ TS d (n + 2), JT ε c κ = 0;  u : Mode → ℝ
  have hN : (NN : ℝ) = n + 2 := by rw [G.hN]; simp
  obtain ⟨-, gap, v0, rho, le, v⟩ := U; simp only [hN] at gap rho v
  --> v0 : 0 < ov 1;  le : ∀ z < 4, UU (z + 1) ≤ ov 2;  gap : ↑n + 2 - 1 < -UU 0
  --> rho : ↑n + 2 ≤ ov 0 * (-2 * UU 0 - (↑n + 2));  v : ov 2 + UU 0 ≤ ov 1 ^ 2 * (-2 * UU 0 - (↑n + 2))
  have n0 : (0 : ℝ) ≤ n := n.cast_nonneg
  have r0 : 0 < ov 0 := pos_of_mul_pos_left (b := -2 * UU 0 - ((n : ℝ) + 2)) (by linarith) (by linarith)
  have d0 := dot_nonneg d c
  --> d0 : 0 ≤ dot d c c
  have m := sm_mem F G.hd (k := 0) (by simp)
  --> m : sm 0 ∈ Sd d
  have lo := H 0 (by simp) d G c h h2 hq; rw [obs_zero F G.hd] at lo
  --> lo : -gam d c (sm 0) (sm 0) ≤ UU 0 * dot d c c + t
  have g0 (k) : 0 ≤ gam d c k k := mul_nonneg (by positivity) (sum_nonneg fun _ _ => mul_self_nonneg _)
  have tr : gam d c (sm 0) (sm 0) + ∑ k ∈ (Sd d).erase (sm 0), gam d c k k = (n + 2) * dot d c c := by
    rw [add_sum_erase _ (fun k => gam d c k k) m, dot, sum_cons', sum_comm, mul_sum]; /-> ⊢ ∑ x ∈ Sd d, gam d c x x = ∑ i ∈ Sd d, (↑n + 2) * ∑ x ∈ TS d (n + 1), c (Fin.cons i x) * c (Fin.cons i x) -/ rfl
  let w (k : Mode) := (if k = sm 1 then ov 1 * |gam d c (sm 0) k| else 0) + (if k = sm 2 then ov 1 * |gam d c (sm 0) k| else 0) + if k.l = 0 ∧ 2 < k.n then ov 0 * gam d c k k else 0
  have w0 (k) : 0 ≤ w k := by have := g0 k; /-> this : 0 ≤ gam d c k k -/ positivity
  have up : gam d c (sm 0) (sm 0) + ∑ k ∈ (Sd d).erase (sm 0), w k ≤ ov 2 * dot d c c + t := by
    have k (z) (hz : z < 4) := (H (z + 1) (by simp; omega) d G c h h2 hq).trans (add_le_add (mul_le_mul_of_nonneg_right (le z hz) d0) le_rfl)
    --> k : ∀ z < 4, (↑n + 2) * B1 d (dg (ob (z + 1))) c c ≤ ov 2 * dot d c c + t
    simp only [obs_up F G.hd] at k
    --> k : ∀ z < 4, (gam d c (sm 0) (sm 0) + (-1) ^ (z + 1) * ov 1 * gam d c (sm 0) (sm 1) + (-1) ^ ((z + 1) / 2) * ov 1 * gam d c (sm 0) (sm 2) + ∑ k ∈ Sd d, if k.l = 0 ∧ 2 < k.n then ov 0 * gam d c k k else 0) ≤ ov 2 * dot d c c + t
    rw [sum_erase _ (by simp [w])]; simp only [w, sum_add_distrib, sum_ite_eq', sm_mem F G.hd le_rfl, sm_mem F G.hd one_le_two, if_true]
    --> ⊢ gam d c (sm 0) (sm 0) + (ov 1 * |gam d c (sm 0) (sm 1)| + ov 1 * |gam d c (sm 0) (sm 2)| + ∑ x ∈ Sd d, if x.l = 0 ∧ 2 < x.n then ov 0 * gam d c x x else 0) ≤ ov 2 * dot d c c + t
    have a := k 0 (by simp); have b := k 1 (by simp); have e := k 2 (by simp); have f := k 3 (by simp); norm_num at a b e f
    --> a : (gam d c (sm 0) (sm 0) + -(ov 1 * gam d c (sm 0) (sm 1)) + ov 1 * gam d c (sm 0) (sm 2) + ∑ k ∈ Sd d, if k.l = 0 ∧ 2 < k.n then ov 0 * gam d c k k else 0) ≤ ov 2 * dot d c c + t
    --> b : (gam d c (sm 0) (sm 0) + ov 1 * gam d c (sm 0) (sm 1) + -(ov 1 * gam d c (sm 0) (sm 2)) + ∑ k ∈ Sd d, if k.l = 0 ∧ 2 < k.n then ov 0 * gam d c k k else 0) ≤ ov 2 * dot d c c + t
    --> e : (gam d c (sm 0) (sm 0) + -(ov 1 * gam d c (sm 0) (sm 1)) + -(ov 1 * gam d c (sm 0) (sm 2)) + ∑ k ∈ Sd d, if k.l = 0 ∧ 2 < k.n then ov 0 * gam d c k k else 0) ≤ ov 2 * dot d c c + t
    --> f : (gam d c (sm 0) (sm 0) + ov 1 * gam d c (sm 0) (sm 1) + ov 1 * gam d c (sm 0) (sm 2) + ∑ k ∈ Sd d, if k.l = 0 ∧ 2 < k.n then ov 0 * gam d c k k else 0) ≤ ov 2 * dot d c c + t
    rcases abs_choice (gam d c (sm 0) (sm 1)) with p | p <;> rcases abs_choice (gam d c (sm 0) (sm 2)) with q | q <;> rw [p, q] <;> linarith
  set S := (Sd d).erase (sm 0)
  have ws : 0 ≤ ∑ k ∈ S, w k := sum_nonneg fun k _ => w0 k
  have gs : 0 ≤ ∑ k ∈ S, gam d c k k := sum_nonneg fun k _ => g0 k
  have tv : 0 ≤ 2 / ov 1 ^ 2 * t := by positivity
  obtain ⟨D, hD⟩ : ∃ D, D = (-2 * UU 0 - (n + 2)) * dot d c c + 2 / ov 1 ^ 2 * t := ⟨_, rfl⟩
  have D1 : gam d c (sm 0) (sm 0) ≤ ov 0 * D := by rw [hD]; /-> ⊢ gam d c (sm 0) (sm 0) ≤ ov 0 * ((-2 * UU 0 - (↑n + 2)) * dot d c c + 2 / ov 1 ^ 2 * t) -/ linarith [mul_le_mul_of_nonneg_right rho d0, mul_nonneg r0.le tv]
  have off (k) (hk : k ∈ S) : 2 * u (sm 0) * u k * gam d c (sm 0) k ≤ u (sm 0) ^ 2 * w k + u k ^ 2 * D := by
    by_cases l : k.l = 0; swap
    --> l : ¬k.l = 0
    · have := w0 k; have := nonneg_of_mul_nonneg_right ((g0 _).trans D1) r0
      --> this✝ : 0 ≤ w k;  this : 0 ≤ D
      rw [gam_zero m z (mem_of_mem_erase hk) l, mul_zero]; /-> ⊢ 0 ≤ u (sm 0) ^ 2 * w k + u k ^ 2 * D -/ positivity
    --> l : k.l = 0
    by_cases b : 2 < k.n
    --> b : 2 < k.n
    · have p : 0 ≤ (n + 2) * ∑ r ∈ TS d (n + 1), (ov 0 * u (sm 0) * s1 c r k - u k * s1 c r (sm 0)) ^ 2 := by positivity
      replace p : 0 ≤ (ov 0 * u (sm 0)) ^ 2 * gam d c k k + u k ^ 2 * gam d c (sm 0) (sm 0) - 2 * ov 0 * u (sm 0) * u k * gam d c (sm 0) k :=
        p.trans_eq (by simp only [gam, mul_sum, ← sum_add_distrib, ← sum_sub_distrib]; /-> ⊢ ∑ i ∈ TS d (n + 1), (↑n + 2) * (ov 0 * u (sm 0) * s1 c i k - u k * s1 c i (sm 0)) ^ 2 = ∑ x ∈ TS d (n + 1), ((ov 0 * u (sm 0)) ^ 2 * ((↑n + 2) * (s1 c x k * s1 c x k)) + u k ^ 2 * ((↑n + 2) * (s1 c x (sm 0) * s1 c x (sm 0))) - 2 * ov 0 * u (sm 0) * u k * ((↑n + 2) * (s1 c x (sm 0) * s1 c x k))) -/ exact sum_congr rfl fun _ _ => by ring)
      rw [show w k = ov 0 * gam d c k k by simp [w, l, b, Mode.ext_iff, b.ne', show k.n ≠ 1 by omega]]
      --> ⊢ 2 * u (sm 0) * u k * gam d c (sm 0) k ≤ u (sm 0) ^ 2 * (ov 0 * gam d c k k) + u k ^ 2 * D
      exact le_of_mul_le_mul_left (a := ov 0) (by linarith [mul_le_mul_of_nonneg_left D1 (sq_nonneg (u k))]) r0
    --> b : ¬2 < k.n
    have e : w k = ov 1 * |gam d c (sm 0) k| := by
      obtain rfl | rfl : k = sm 1 ∨ k = sm 2 := by simp only [S, mem_erase, Ne, Mode.ext_iff, mem_Sd] at hk ⊢; /-> hk : ¬(k.l = 0 ∧ k.n = 0 ∧ k.m = 0) ∧ k.l + 2 * k.n < d ∧ -↑k.l ≤ k.m ∧ k.m ≤ ↑k.l  ⊢ k.l = 0 ∧ k.n = 1 ∧ k.m = 0 ∨ k.l = 0 ∧ k.n = 2 ∧ k.m = 0 -/ omega
      --> ⊢ w (sm 1) = ov 1 * |gam d c (sm 0) (sm 1)|
      all_goals simp [w]
    have a : |gam d c (sm 0) k| ≤ ov 1 * D := by
      have : ov 1 ^ 2 * (2 / ov 1 ^ 2 * t) = 2 * t := by field_simp
      exact le_of_mul_le_mul_left (a := ov 1) (by rw [hD]; linarith [single_le_sum (fun k _ => w0 k) hk, mul_le_mul_of_nonneg_right v d0]) v0
    rw [e]; refine le_of_mul_le_mul_left (a := ov 1) ?_ v0
    --> ⊢ ov 1 * (2 * u (sm 0) * u k * gam d c (sm 0) k) ≤ ov 1 * (u (sm 0) ^ 2 * (ov 1 * |gam d c (sm 0) k|) + u k ^ 2 * D)
    linarith [mul_le_mul_of_nonneg_left a (sq_nonneg (u k)), mul_le_mul_of_nonneg_left (le_abs_self (gam d c (sm 0) k)) (sq_nonneg (ov 1 * u (sm 0) + u k)),
      mul_le_mul_of_nonneg_left (neg_le_abs (gam d c (sm 0) k)) (sq_nonneg (ov 1 * u (sm 0) - u k))]
  replace off := sum_le_sum off; rw [sum_add_distrib, ← mul_sum, ← sum_mul] at off
  --> off : ∑ i ∈ S, 2 * u (sm 0) * u i * gam d c (sm 0) i ≤ u (sm 0) ^ 2 * ∑ i ∈ S, w i + (∑ i ∈ S, u i ^ 2) * D
  have u0 : 0 ≤ ∑ k ∈ S, u k ^ 2 := by positivity
  rw [← add_sum_erase _ _ m]; generalize eu : ∑ k ∈ S, u k ^ 2 = s at off u0 ⊢
  --> s : ℝ;  eu : ∑ k ∈ S, u k ^ 2 = s
  --> off : ∑ i ∈ S, 2 * u (sm 0) * u i * gam d c (sm 0) i ≤ u (sm 0) ^ 2 * ∑ i ∈ S, w i + s * D
  --> u0 : 0 ≤ s
  --> ⊢ (↑n + 2) * ∑ r ∈ TS d (n + 1), (∑ i ∈ Sd d, u i * s1 c r i) ^ 2 ≤ (ov 2 * dot d c c + η) * (u (sm 0) ^ 2 + s)
  trans u (sm 0) ^ 2 * gam d c (sm 0) (sm 0) + ∑ k ∈ S, 2 * u (sm 0) * u k * gam d c (sm 0) k + s * ∑ k ∈ S, gam d c k k
  --> ⊢ … ≤ u (sm 0) ^ 2 * gam d c (sm 0) (sm 0) + ∑ k ∈ S, 2 * u (sm 0) * u k * gam d c (sm 0) k + s * ∑ k ∈ S, gam d c k k
  · trans (n + 2) * ∑ r ∈ TS d (n + 1), ((u (sm 0) * s1 c r (sm 0)) ^ 2 + 2 * (u (sm 0) * s1 c r (sm 0)) * ∑ k ∈ S, u k * s1 c r k + s * ∑ k ∈ S, s1 c r k ^ 2)
    --> ⊢ … ≤ (↑n + 2) * ∑ r ∈ TS d (n + 1), ((u (sm 0) * s1 c r (sm 0)) ^ 2 + 2 * (u (sm 0) * s1 c r (sm 0)) * ∑ k ∈ S, u k * s1 c r k + s * ∑ k ∈ S, s1 c r k ^ 2)
    · gcongr with r; rw [← add_sum_erase _ _ m, add_sq, ← eu]; /-> r : Fin (n + 1) → Mode;  a✝ : r ∈ TS d (n + 1)  ⊢ (u (sm 0) * s1 c r (sm 0)) ^ 2 + 2 * (u (sm 0) * s1 c r (sm 0)) * ∑ x ∈ (Sd d).erase (sm 0), u x * s1 c r x + (∑ x ∈ (Sd d).erase (sm 0), u x * s1 c r x) ^ 2 ≤ … + (∑ k ∈ S, u k ^ 2) * ∑ k ∈ S, s1 c r k ^ 2 -/ exact add_le_add le_rfl (sum_mul_sq_le_sq_mul_sq ..)
    --> ⊢ (↑n + 2) * ∑ r ∈ TS d (n + 1), ((u (sm 0) * s1 c r (sm 0)) ^ 2 + 2 * (u (sm 0) * s1 c r (sm 0)) * ∑ k ∈ S, u k * s1 c r k + s * ∑ k ∈ S, s1 c r k ^ 2) ≤ …
    · apply le_of_eq; simp only [gam, sum_add_distrib, mul_add, mul_sum, sum_comm (s := S)]
      congr 1; congr 1; /-> ⊢ ∑ i ∈ TS d (n + 1), (↑n + 2) * (u (sm 0) * s1 c i (sm 0)) ^ 2 = ∑ i ∈ TS d (n + 1), u (sm 0) ^ 2 * ((↑n + 2) * (s1 c i (sm 0) * s1 c i (sm 0))) -/ all_goals (repeat refine sum_congr rfl fun _ _ => ?_); ring
  --> ⊢ u (sm 0) ^ 2 * gam d c (sm 0) (sm 0) + ∑ k ∈ S, 2 * u (sm 0) * u k * gam d c (sm 0) k + s * ∑ k ∈ S, gam d c k k ≤ …
  · have : 0 ≤ ov 2 * dot d c c + η - D - ∑ k ∈ S, gam d c k k := by linarith
    linarith [mul_nonneg this u0, mul_le_mul_of_nonneg_left (up.trans (add_le_add le_rfl (show t ≤ η by linarith))) (sq_nonneg (u (sm 0)))]
end BEC
end

/-! ## The trial state bounds the lowest energy from above -/
noncomputable section
namespace BEC
open Finset Numerics Function
variable {n : ℕ}

def KH (x y : Pr) : ℝ := gg / 2 * wk 1 x y - 1 / (2 * NN) * ∑ M ∈ M3, Am M x.1 y.1 * Am M y.2 x.2
  + if x.2 = y.2 then ((1 - 1 / NN) * H1 x.1 y.1 + if x.1 = y.1 then 3 / 2 else 0) / (NN - 1) else 0
theorem KH_ge {d E} (G : Good n d E) {c : Tn (n + 2)} (h : Sy c) : E * dot d c c ≤ (n + 2) * (n + 1) * B2 d KH c c := by
  have hN : (NN : ℝ) = n + 2 := by rw [G.hN]; simp
  have a := Gram_eq d (fun _ a k b e => ∑ M ∈ M3, Am M a b * Am M e k) h
  --> a : ∑ κ ∈ TS d (n + 2), Gram d (fun a k b e => ∑ M ∈ M3, Am M a b * Am M e k) c κ = (↑n + 2) * ∑ r ∈ TS d (n + 1), Bf (Sd d) (fun i k => ∑ a ∈ Sd d, ∑ M ∈ M3, Am M a i * Am M a k) (s1 c r) (s1 c r) + (↑n + 2) * (↑n + 1) * ∑ r ∈ TS d n, Bf (T2 d) (fun x y => K2' (fun a k b e => ∑ M ∈ M3, Am M a b * Am M e k) x y) (s2 c r) (s2 c r)
  simp only [Gram_prod, Bf_congr _ _ fun k hk l _ => sum_comm.trans (Am_sq G.hd hk l), Bf_mul, ← mul_sum, K2'] at a; rw [sum_comm] at a
  --> a : ∑ y ∈ M3, ∑ x ∈ TS d (n + 2), Op d (Am y) c x * Op d (Am y) c x = (↑n + 2) * (2 * ∑ i ∈ TS d (n + 1), Bf (Sd d) H1 (s1 c i) (s1 c i)) + (↑n + 2) * (↑n + 1) * ∑ r ∈ TS d n, Bf (T2 d) (fun x y => ∑ M ∈ M3, Am M x.1 y.1 * Am M y.2 x.2) (s2 c r) (s2 c r)
  have b (K : Mode → Mode → ℝ) : ∑ r ∈ TS d n, Bf (T2 d) (fun x y => if x.2 = y.2 then K x.1 y.1 else 0) (s2 c r) (s2 c r) = B1 d K c c := by
    rw [B1, sum_cons']; refine sum_congr rfl fun r _ => ?_
    --> r : Fin n → Mode;  x✝ : r ∈ TS d n
    --> ⊢ … = ∑ i ∈ Sd d, Bf (Sd d) K (s1 c (Fin.cons i r)) (s1 c (Fin.cons i r))
    rw [Bf, sum_T2, sum_comm]; /-> ⊢ ∑ y ∈ Sd d, ∑ x ∈ Sd d, ∑ y_1 ∈ T2 d, (s2 c r (x, y) * if (x, y).2 = y_1.2 then K (x, y).1 y_1.1 else 0) * s2 c r y_1 = … -/ exact sum_congr rfl fun j hj => by simp [sum_T2, Bf, hj]
  have l := (div_le_iff₀' (by positivity)).2 (a.symm.trans_le (G.low c h))
  --> l : ((↑n + 2) * (2 * ∑ i ∈ TS d (n + 1), Bf (Sd d) H1 (s1 c i) (s1 c i)) + (↑n + 2) * (↑n + 1) * ∑ r ∈ TS d n, Bf (T2 d) (fun x y => ∑ M ∈ M3, Am M x.1 y.1 * Am M y.2 x.2) (s2 c r) (s2 c r)) / (2 * (↑n + 2)) ≤ qq d E c c
  unfold B2 KH; simp only [Bf_add, Bf_sub, Bf_mul, sum_add_distrib, sum_sub_distrib, ← mul_sum]
  --> ⊢ E * dot d c c ≤ (↑n + 2) * (↑n + 1) * (gg / 2 * ∑ i ∈ TS d n, Bf (T2 d) (wk 1) (s2 c i) (s2 c i) - 1 / (2 * ↑NN) * ∑ i ∈ TS d n, Bf (T2 d) (fun x y => ∑ M ∈ M3, Am M x.1 y.1 * Am M y.2 x.2) (s2 c i) (s2 c i) + ∑ x ∈ TS d n, Bf (T2 d) (fun x y => if x.2 = y.2 then ((1 - 1 / ↑NN) * H1 x.1 y.1 + if x.1 = y.1 then 3 / 2 else 0) / (↑NN - 1) else 0) (s2 c x) (s2 c x))
  rw [b fun i k => ((1 - 1 / NN) * H1 i k + if i = k then 3 / 2 else 0) / (NN - 1), show (NN : ℝ) - 1 = n + 1 by linarith, hN]
  --> ⊢ E * dot d c c ≤ (↑n + 2) * (↑n + 1) * (… - 1 / (2 * (↑n + 2)) * … + B1 d (fun i k => ((1 - 1 / (↑n + 2)) * H1 i k + if i = k then 3 / 2 else 0) / (↑n + 1)) c c)
  simp only [B1, div_eq_inv_mul _ ((n : ℝ) + 1), Bf_mul, Bf_add, Bf_diag, ← mul_sum, sum_add_distrib]
  --> ⊢ E * dot d c c ≤ (↑n + 2) * (↑n + 1) * (… + (↑n + 1)⁻¹ * ((1 - 1 / (↑n + 2)) * ∑ i ∈ TS d (n + 1), Bf (Sd d) H1 (s1 c i) (s1 c i) + 3 / 2 * ∑ i ∈ TS d (n + 1), ∑ i_1 ∈ Sd d, s1 c i i_1 * s1 c i i_1))
  rw [← sub_nonneg] at l ⊢; refine l.trans_eq ?_
  --> l : 0 ≤ qq d E c c - …  ⊢ (long)
  rw [qq, dot, sum_cons' (N := n + 1), B1, B2]; field_simp; ring

abbrev tm (i : ℕ) : Mode := ⟨tl i, tn i, tk i - tl i⟩
theorem tm_inj (F : Facts) {i j} (hi : i < MT) (hj : j < MT) : (tm i = tm j ↔ i = j) ∧ (tp i = tp j → i = j) := by
  have a := (fModes F).2.2 i hi; have b := (fModes F).2.2 j hj
  --> a : tn i < npl (tl i) ∧ tk i ≤ 2 * tl i ∧ (i = 0 ∨ 2 ≤ tp i ∧ ∀ d < tp i, d < 2 ∨ tp i % d ≠ 0) ∧ ∀ j < i, tp i ≠ tp j ∧ ¬(tl i = tl j ∧ tn i = tn j ∧ tk i = tk j)
  --> b : tn j < npl (tl j) ∧ tk j ≤ 2 * tl j ∧ (j = 0 ∨ 2 ≤ tp j ∧ ∀ d < tp j, d < 2 ∨ tp j % d ≠ 0) ∧ ∀ j_1 < j, tp j ≠ tp j_1 ∧ ¬(tl j = tl j_1 ∧ tn j = tn j_1 ∧ tk j = tk j_1)
  rcases lt_trichotomy i j with h | h | h
  --> h : i < j
  · have := b.2.2.2 i h; simp only [Mode.ext_iff]; /-> this : tp j ≠ tp i ∧ ¬(tl j = tl i ∧ tn j = tn i ∧ tk j = tk i)  ⊢ (tl i = tl j ∧ tn i = tn j ∧ ↑(tk i) - ↑(tl i) = ↑(tk j) - ↑(tl j) ↔ i = j) ∧ (tp i = tp j → i = j) -/ omega
  --> h : i = j
  · simp [h]
  --> h : j < i
  · have := a.2.2.2 j h; simp only [Mode.ext_iff]; /-> this : tp i ≠ tp j ∧ ¬(tl i = tl j ∧ tn i = tn j ∧ tk i = tk j)  ⊢ (tl i = tl j ∧ tn i = tn j ∧ ↑(tk i) - ↑(tl i) = ↑(tk j) - ↑(tl j) ↔ i = j) ∧ (tp i = tp j → i = j) -/ omega
theorem tp_prime (F : Facts) {i} (hi : i < MT) (h : i ≠ 0) : (tp i).Prime := by
  obtain ⟨a, b⟩ := ((fModes F).2.2 i hi).2.2.1.resolve_left h
  --> a : 2 ≤ tp i;  b : ∀ d < tp i, d < 2 ∨ tp i % d ≠ 0
  exact Nat.prime_def_lt'.2 ⟨a, fun m p q e => (b m q).resolve_left (by omega) (Nat.mod_eq_zero_of_dvd e)⟩
theorem tp_pos (F : Facts) {i} (hi : i < MT) : 0 < tp i := by by_cases h : i = 0; simp [h, (fModes F).2.1]; /-> h : ¬i = 0 -/ exact (tp_prime F hi h).pos
def prm (x : Mode) : ℕ := ∑ i ∈ range MT, if tm i = x then tp i else 0
theorem prm_tm (F : Facts) {i} (hi : i ∈ range MT) : prm (tm i) = tp i :=
  (sum_eq_single_of_mem i hi fun j hj h => if_neg (mt (tm_inj F (mem_range.1 hj) (mem_range.1 hi)).1.1 h)).trans (if_pos rfl)
theorem sum_tm (F : Facts) {d} (hd : KK ≤ d) (G : Mode → ℕ → ℝ) (h : ∀ x, G x 0 = 0) : ∑ x ∈ Sd d, G x (prm x) = ∑ i ∈ range MT, G (tm i) (tp i) := by
  refine (sum_of_injOn tm (fun i hi j hj => (tm_inj F (mem_range.1 hi) (mem_range.1 hj)).1.1) (fun i hi => SP_sub hd ?_) (fun x _ e => ?_) fun i hi => by rw [prm_tm F hi]).symm
  --> i : ℕ;  hi : i ∈ ↑(range MT)  ⊢ tm i ∈ SP
  · obtain ⟨a, b, -⟩ := (fModes F).2.2 i (mem_range.1 hi); /-> a : tn i < npl (tl i);  b : tk i ≤ 2 * tl i -/ exact mem_SP.2 ⟨a, by dsimp only; /-> ⊢ -↑(tl i) ≤ ↑(tk i) - ↑(tl i) ∧ ↑(tk i) - ↑(tl i) ≤ ↑(tl i) -/ omega⟩
  --> x : Mode;  x✝ : x ∈ Sd d;  e : x ∉ tm '' ↑(range MT)  ⊢ G x (prm x) = 0
  · rw [prm, sum_eq_zero fun i hi => if_neg fun q => e ⟨i, hi, q⟩, h]
def MZ (p : ℕ × ℕ) : ℤ := tk p.1 - tl p.1 + (tk p.2 - tl p.2)
theorem KH_tm (F : Facts) {i j k l} (hi : i < MT) (hj : j < MT) (hk : k < MT) (hl : l < MT) : KH (tm i, tm j) (tm k, tm l) = if MZ (i, j) = MZ (k, l) then Ko i j k l else 0 := by
  have p {i} (h : i < MT) : InP (tm i) := ((fModes F).2.2 i h).1
  have m {i} (h : i < MT) : tm i ∈ Sd (KK + 1) := SP_sub (by simp) (mem_SP.2 ⟨p h, by have := ((fModes F).2.2 i h).2.1; dsimp only; /-> hi : i✝ < MT;  h : i < MT;  this : tk i ≤ 2 * tl i  ⊢ -↑(tl i) ≤ ↑(tk i) - ↑(tl i) ∧ ↑(tk i) - ↑(tl i) ≤ ↑(tl i) -/ omega⟩)
  simp only [KH, wk, K2']; rw [ww_eq F 1 (p hi) (p hj) (p hk) (p hl), Am_sum, A1_eq F (p hi).le (p hk).le, A1_eq F (p hl).le (p hj).le, H1_eq (m hi) (m hk)]
  simp only [(tm_inj F hj hl).1]; simp only [Ker, Ci_eq (p hi).le.1 (p hk).le.1, Ci_eq (p hl).le.1 (p hj).le.1, Mode.ext_iff]
  rw [if_congr (show MZ (i, j) = MZ (k, l) ↔ (tk i - tl i - (tk k - tl k) : ℤ) = tk l - tl l - (tk j - tl j) by simp only [MZ]; omega) rfl rfl]
  by_cases e : (tk i - tl i - (tk k - tl k) : ℤ) = tk l - tl l - (tk j - tl j)
  --> e : ↑(tk i) - ↑(tl i) - (↑(tk k) - ↑(tl k)) = ↑(tk l) - ↑(tl l) - (↑(tk j) - ↑(tl j))  ⊢ (long)
  · simp only [if_pos e, Ko]; congr 1
    · simp only [rt, ← tl.eq_1, ← tn.eq_1, sub_mul, sum_sub_distrib, mul_assoc, ← mul_sum, ite_div, zero_div, ite_zero_mul, sum_ite_eq']
      split_ifs with h; /-> h : 1 ∈ range (tl i + tl k + 1)  ⊢ (long) -/ ring
      --> h : 1 ∉ range (tl i + tl k + 1)  ⊢ (long)
      rw [← Ci_eq (p hi).le.1 (p hk).le.1 1, Ci_zero (by rw [mem_range] at h; dsimp only; omega)]; simp
    --> ⊢ (if j = l then (((1 - 1 / ↑NN) * if tl i = tl k ∧ ↑(tk i) - ↑(tl i) = ↑(tk k) - ↑(tl k) then hh (tl i) (tn i) (tn k) else 0) + if tl i = tl k ∧ tn i = tn k ∧ ↑(tk i) - ↑(tl i) = ↑(tk k) - ↑(tl k) then 3 / 2 else 0) / (↑NN - 1) else 0) = if j = l ∧ tl i = tl k then ((1 - 1 / ↑NN) * hh (tl i) (tn i) (tn k) + if tn i = tn k then 3 / 2 else 0) / (↑NN - 1) else 0
    · by_cases h : j = l; swap; /-> h : ¬j = l -/ simp [h]
      --> h : j = l
      rw [h, sub_self, sub_eq_zero] at e; /-> e : ↑(tk i) - ↑(tl i) = ↑(tk k) - ↑(tl k) -/ by_cases g : tl i = tl k <;> simp only [e] <;> simp [h, g]
  --> e : ¬↑(tk i) - ↑(tl i) - (↑(tk k) - ↑(tl k)) = ↑(tk l) - ↑(tl l) - (↑(tk j) - ↑(tl j))  ⊢ (long)
  · simp only [if_neg e]; by_cases h : j = l; swap; /-> h : ¬j = l  ⊢ (gg / 2 * 0 - 1 / (2 * ↑NN) * 0 + if j = l then (((1 - 1 / ↑NN) * if tl i = tl k ∧ ↑(tk i) - ↑(tl i) = ↑(tk k) - ↑(tl k) then hh (tl i) (tn i) (tn k) else 0) + if tl i = tl k ∧ tn i = tn k ∧ ↑(tk i) - ↑(tl i) = ↑(tk k) - ↑(tl k) then 3 / 2 else 0) / (↑NN - 1) else 0) = 0 -/ simp [h]
    --> h : j = l
    --> ⊢ (gg / 2 * 0 - 1 / (2 * ↑NN) * 0 + if j = l then (((1 - 1 / ↑NN) * if tl i = tl k ∧ ↑(tk i) - ↑(tl i) = ↑(tk k) - ↑(tl k) then hh (tl i) (tn i) (tn k) else 0) + if tl i = tl k ∧ tn i = tn k ∧ ↑(tk i) - ↑(tl i) = ↑(tk k) - ↑(tl k) then 3 / 2 else 0) / (↑NN - 1) else 0) = 0
    rw [h, sub_self, sub_eq_zero] at e; /-> e : ¬↑(tk i) - ↑(tl i) = ↑(tk k) - ↑(tl k) -/ simp [e]

def PS : Finset (ℕ × ℕ) := (range MT ×ˢ range MT).filter fun p => p.2 ≤ p.1
theorem mem_PS {p : ℕ × ℕ} : p ∈ PS ↔ p.1 < MT ∧ p.2 < p.1 + 1 := by simp [PS]; /-> ⊢ p.2 ≤ p.1 → p.1 < MT → p.2 < MT -/ omega
theorem sum_PS (G : ℕ → ℕ → ℝ) : ∑ i ∈ range MT, ∑ j ∈ range MT, G i j = ∑ p ∈ PS, (if p.1 = p.2 then 1 / 2 else 1) * (G p.1 p.2 + G p.2 p.1) := by
  simp only [mul_add, sum_add_distrib]; simp only [PS, sum_filter, sum_product]; nth_rw 3 [sum_comm]
  --> ⊢ … = (∑ x ∈ range MT, ∑ x_1 ∈ range MT, if x_1 ≤ x then (if x = x_1 then 1 / 2 else 1) * G x x_1 else 0) + ∑ y ∈ range MT, ∑ x ∈ range MT, if y ≤ x then (if x = y then 1 / 2 else 1) * G y x else 0
  simp only [← sum_add_distrib]; /-> ⊢ … = ∑ x ∈ range MT, ∑ x_1 ∈ range MT, ((if x_1 ≤ x then … else 0) + if x ≤ x_1 then (if x_1 = x then 1 / 2 else 1) * G x x_1 else 0) -/ exact sum_congr rfl fun _ _ => sum_congr rfl fun _ _ => by split_ifs <;> first | omega | ring
def fa (k : ℕ) : ℝ := if idx k < NS ∧ key (idx k) = k then amp (idx k) else 0
theorem fa_zero (F : Facts) : fa 0 = 0 := if_neg fun h => (prod_pos fun a ha => pow_pos (tp_pos F ((fConf F _ h.1).2 a (mem_range.1 ha)).1) _).ne' h.2
theorem fa_sum (k) : fa k = ∑ s ∈ range NS, (if idx (key s) = s then amp s else 0) * if k = key s then 1 else 0 := by
  trans ∑ s ∈ range NS, if idx k = s then (if key s = k then amp s else 0) else 0
  --> ⊢ fa k = ∑ s ∈ range NS, if idx k = s then if key s = k then amp s else 0 else 0
  · simp [fa, ite_and]
  --> ⊢ (∑ s ∈ range NS, if idx k = s then if key s = k then amp s else 0 else 0) = …
  · exact sum_congr rfl fun s _ => by by_cases h : k = key s <;> simp [h, eq_comm (a := key s)]
theorem Bf_KH (F : Facts) {d} (hd : KK ≤ d) (χ) : Bf (T2 d) KH (fun x => fa (χ * prm x.1 * prm x.2)) (fun x => fa (χ * prm x.1 * prm x.2)) = ∑ p ∈ PS, fa (χ * tp p.1 * tp p.2) * loc χ p.1 p.2 := by
  let φ (p : ℕ × ℕ) := fa (χ * tp p.1 * tp p.2)
  have s (G : Pr → ℝ) : ∑ x ∈ T2 d, fa (χ * prm x.1 * prm x.2) * G x = ∑ p ∈ PS, φ p * ((if p.1 = p.2 then 1 / 2 else 1) * (G (tm p.1, tm p.2) + G (tm p.2, tm p.1))) := by
    rw [sum_T2, sum_tm F hd (fun i a => ∑ j ∈ Sd d, fa (χ * a * prm j) * G (i, j)) (by simp [fa_zero F]),
      sum_congr rfl fun i _ => sum_tm F hd (fun j b => fa (χ * tp i * b) * G (tm i, j)) (by simp [fa_zero F]), sum_PS]
    --> ⊢ ∑ p ∈ PS, (if p.1 = p.2 then 1 / 2 else 1) * (fa (χ * tp p.1 * tp p.2) * G (tm p.1, tm p.2) + fa (χ * tp p.2 * tp p.1) * G (tm p.2, tm p.1)) = …
    exact sum_congr rfl fun p _ => by simp only [φ, mul_right_comm χ (tp p.2)]; /-> p : ℕ × ℕ;  x✝ : p ∈ PS  ⊢ (if p.1 = p.2 then 1 / 2 else 1) * (… + fa (χ * tp p.1 * tp p.2) * G (tm p.2, tm p.1)) = fa (χ * tp p.1 * tp p.2) * … -/ ring
  trans ∑ p ∈ PS, ∑ q ∈ PS, φ p * (if MZ p = MZ q ∧ rank q.1 q.2 ≤ rank p.1 p.2 then Ks p.1 p.2 q.1 q.2 * φ q else 0)
    + ∑ p ∈ PS, ∑ q ∈ PS, φ p * if MZ p = MZ q ∧ rank q.1 q.2 < rank p.1 p.2 then Ks q.1 q.2 p.1 p.2 * φ q else 0
  --> ⊢ … = (∑ p ∈ PS, ∑ q ∈ PS, φ p * if MZ p = MZ q ∧ rank q.1 q.2 ≤ rank p.1 p.2 then Ks p.1 p.2 q.1 q.2 * φ q else 0) + ∑ p ∈ PS, ∑ q ∈ PS, φ p * if MZ p = MZ q ∧ rank q.1 q.2 < rank p.1 p.2 then Ks q.1 q.2 p.1 p.2 * φ q else 0
  · nth_rw 2 [sum_comm]; rw [Bf_ap]; simp only [mul_comm (KH _ _), s, ← sum_add_distrib]; simp only [mul_sum]
    refine sum_congr rfl fun ⟨i, j⟩ hp => sum_congr rfl fun ⟨k, l⟩ hq => ?_
    --> x✝¹ : ℕ × ℕ;  i j : ℕ;  hp : (i, j) ∈ PS;  x✝ : ℕ × ℕ;  k l : ℕ;  hq : (k, l) ∈ PS  ⊢ (long)
    simp only [mem_PS] at hp hq
    --> hp : i < MT ∧ j < i + 1;  hq : k < MT ∧ l < k + 1  ⊢ (long)
    simp (disch := omega) only [KH_tm F]; simp only [Ks, show MZ (j, i) = MZ (i, j) from add_comm .., show MZ (l, k) = MZ (k, l) from add_comm ..]
    generalize (if i = j then 1 / 2 else 1 : ℝ) = a; generalize (if k = l then 1 / 2 else 1 : ℝ) = b
    --> a b : ℝ  ⊢ (long)
    split_ifs <;> first | omega | ring
  --> ⊢ ((∑ p ∈ PS, ∑ q ∈ PS, φ p * if MZ p = MZ q ∧ rank q.1 q.2 ≤ rank p.1 p.2 then Ks p.1 p.2 q.1 q.2 * φ q else 0) + ∑ p ∈ PS, ∑ q ∈ PS, φ p * if MZ p = MZ q ∧ rank q.1 q.2 < rank p.1 p.2 then Ks q.1 q.2 p.1 p.2 * φ q else 0) = …
  simp only [← sum_add_distrib, ← mul_add, ← mul_sum]; refine sum_congr rfl fun p hp => congrArg _ ?_
  --> p : ℕ × ℕ;  hp : p ∈ PS
  --> ⊢ ∑ x ∈ PS, ((if MZ p = MZ x ∧ rank x.1 x.2 ≤ rank p.1 p.2 then Ks p.1 p.2 x.1 x.2 * φ x else 0) + if MZ p = MZ x ∧ rank x.1 x.2 < rank p.1 p.2 then Ks x.1 x.2 p.1 p.2 * φ x else 0) = loc χ p.1 p.2
  have R {p} (h : p ∈ PS) := fRank F p.1 (mem_PS.1 h).1 p.2 (mem_PS.1 h).2
  obtain ⟨r1, r2, -, -, -, r⟩ := R hp
  --> r1 : ra (row p.1 p.2) = p.1;  r2 : rb (row p.1 p.2) = p.2
  --> r : ∀ q < rank p.1 p.2 + 1, qa (cls p.1 p.2) q < MT ∧ qb (cls p.1 p.2) q ≤ qa (cls p.1 p.2) q ∧ rank (qa (cls p.1 p.2) q) (qb (cls p.1 p.2) q) = q ∧ tk p.1 + tk p.2 + tl (qa (cls p.1 p.2) q) + tl (qb (cls p.1 p.2) q) = tl p.1 + tl p.2 + tk (qa (cls p.1 p.2) q) + tk (qb (cls p.1 p.2) q)
  refine (sum_of_injOn (fun q => (qa (cls p.1 p.2) q, qb (cls p.1 p.2) q)) (fun a ha b hb e => ?_) (fun q hq => ?_) (fun q hq e => ?_) fun q hq => ?_).symm
  --> a : ℕ;  ha : a ∈ ↑(range (rank p.1 p.2 + 1));  b : ℕ;  hb : b ∈ ↑(range (rank p.1 p.2 + 1))
  --> e : (fun q => (qa (cls p.1 p.2) q, qb (cls p.1 p.2) q)) a = (fun q => (qa (cls p.1 p.2) q, qb (cls p.1 p.2) q)) b
  --> ⊢ a = b
  · simp only [Prod.mk.injEq] at e; /-> e : qa (cls p.1 p.2) a = qa (cls p.1 p.2) b ∧ qb (cls p.1 p.2) a = qb (cls p.1 p.2) b -/ rw [← (r a (mem_range.1 ha)).2.2.1, e.1, e.2, (r b (mem_range.1 hb)).2.2.1]
  --> q : ℕ;  hq : q ∈ ↑(range (rank p.1 p.2 + 1))
  --> ⊢ (fun q => (qa (cls p.1 p.2) q, qb (cls p.1 p.2) q)) q ∈ ↑PS
  · have := r q (mem_range.1 hq); /-> this : qa (cls p.1 p.2) q < MT ∧ qb (cls p.1 p.2) q ≤ qa (cls p.1 p.2) q ∧ rank (qa (cls p.1 p.2) q) (qb (cls p.1 p.2) q) = q ∧ tk p.1 + tk p.2 + tl (qa (cls p.1 p.2) q) + tl (qb (cls p.1 p.2) q) = tl p.1 + tl p.2 + tk (qa (cls p.1 p.2) q) + tk (qb (cls p.1 p.2) q) -/ exact mem_PS.2 (by dsimp only; /-> ⊢ qa (cls p.1 p.2) q < MT ∧ qb (cls p.1 p.2) q < qa (cls p.1 p.2) q + 1 -/ omega)
  --> q : ℕ × ℕ;  hq : q ∈ PS
  --> e : q ∉ (fun q => (qa (cls p.1 p.2) q, qb (cls p.1 p.2) q)) '' ↑(range (rank p.1 p.2 + 1))
  --> ⊢ ((if MZ p = MZ q ∧ rank q.1 q.2 ≤ rank p.1 p.2 then Ks p.1 p.2 q.1 q.2 * φ q else 0) + if MZ p = MZ q ∧ rank q.1 q.2 < rank p.1 p.2 then Ks q.1 q.2 p.1 p.2 * φ q else 0) = 0
  · have : ¬(MZ p = MZ q ∧ rank q.1 q.2 ≤ rank p.1 p.2) := fun h => e ⟨rank q.1 q.2, mem_range.2 (by omega), by
      --> h : MZ p = MZ q ∧ rank q.1 q.2 ≤ rank p.1 p.2
      --> ⊢ (fun q => (qa (cls p.1 p.2) q, qb (cls p.1 p.2) q)) (rank q.1 q.2) = q
      obtain ⟨-, -, a, b, c, -⟩ := R hq; have := (R hp).2.2.2.2.1; simp only [MZ] at h
      --> h : ↑(tk p.1) - ↑(tl p.1) + (↑(tk p.2) - ↑(tl p.2)) = ↑(tk q.1) - ↑(tl q.1) + (↑(tk q.2) - ↑(tl q.2)) ∧ rank q.1 q.2 ≤ rank p.1 p.2
      --> a : qa (cls q.1 q.2) (rank q.1 q.2) = q.1;  b : qb (cls q.1 q.2) (rank q.1 q.2) = q.2
      --> c : cls q.1 q.2 + tl q.1 + tl q.2 = cls 0 0 + tk q.1 + tk q.2
      --> this : cls p.1 p.2 + tl p.1 + tl p.2 = cls 0 0 + tk p.1 + tk p.2
      simp only [show cls p.1 p.2 = cls q.1 q.2 by omega, a, b]⟩
    rw [if_neg this, if_neg (by omega), add_zero]
  --> q : ℕ;  hq : q ∈ range (rank p.1 p.2 + 1)  ⊢ (long)
  · obtain ⟨-, -, a, b⟩ := r q (mem_range.1 hq)
    --> a : rank (qa (cls p.1 p.2) q) (qb (cls p.1 p.2) q) = q
    --> b : tk p.1 + tk p.2 + tl (qa (cls p.1 p.2) q) + tl (qb (cls p.1 p.2) q) = tl p.1 + tl p.2 + tk (qa (cls p.1 p.2) q) + tk (qb (cls p.1 p.2) q)
    --> ⊢ (long)
    have t (r q k) : term r q k = KT r q * fa k := by simp only [term, fa, mul_ite_zero]
    simp only [t, KT, r1, r2, a, show MZ p = MZ (qa (cls p.1 p.2) q, qb (cls p.1 p.2) q) by simp only [MZ]; omega, true_and, add_mul, ite_zero_mul, φ]

def kv (v : ℕ → ℕ) : ℕ := ∏ i ∈ range MT, tp i ^ v i
def more (v : ℕ → ℕ) (i j : ℕ) : ℕ := v j + if i = j then 1 else 0
theorem prod_more {M : Type*} [CommMonoid M] (f : ℕ → ℕ → M) (v : ℕ → ℕ) {i} (hi : i ∈ range MT) (x : M) (h : f i (v i + 1) = f i (v i) * x) :
    ∏ j ∈ range MT, f j (more v i j) = (∏ j ∈ range MT, f j (v j)) * x := by
  rw [← prod_erase_mul _ _ hi, ← prod_erase_mul _ _ hi, mul_assoc, ← h]; congr 1; swap; /-> ⊢ f i (more v i i) = f i (v i + 1) -/ simp [more]
  --> ⊢ ∏ x ∈ (range MT).erase i, f x (more v i x) = ∏ x ∈ (range MT).erase i, f x (v x)
  exact prod_congr rfl fun j hj => by simp [more, (ne_of_mem_erase hj).symm]
theorem kv_more (v) {i} (hi : i ∈ range MT) : kv (more v i) = kv v * tp i := prod_more (tp · ^ ·) v hi _ (pow_succ ..)
theorem sum_more (v) {i} (hi : i ∈ range MT) : ∑ j ∈ range MT, more v i j = ∑ j ∈ range MT, v j + 1 := by simp only [more, sum_add_distrib, sum_ite_eq, if_pos hi]
def df (v u : ℕ → ℕ) : ℕ := ∏ j ∈ range MT, (v j).descFactorial (u j)
theorem df_more (v u) {i} (hi : i ∈ range MT) : df v (more u i) = df v u * (v i - u i) := prod_more (fun j => (v j).descFactorial) u hi _ (mul_comm ..)
theorem kv_inj (F : Facts) {u v} (s : ∑ j ∈ range MT, u j = ∑ j ∈ range MT, v j) (e : kv u = kv v) : ∀ i ∈ range MT, u i = v i := by
  have f (v) (i) (hi : i ∈ range MT) (z : i ≠ 0) : (kv v).factorization (tp i) = v i := by
    rw [kv, Nat.factorization_prod_apply fun j hj => (pow_pos (tp_pos F (mem_range.1 hj)) _).ne', sum_eq_single_of_mem i hi]
    --> ⊢ (tp i ^ v i).factorization (tp i) = v i
    · simp [tp_prime F (mem_range.1 hi) z]
    --> ⊢ ∀ b ∈ range MT, b ≠ i → (tp b ^ v b).factorization (tp i) = 0
    intro j hj h; by_cases z : j = 0; /-> j : ℕ;  hj : j ∈ range MT;  h : j ≠ i;  z : j = 0  ⊢ (tp j ^ v j).factorization (tp i) = 0 -/ simp [z, (fModes F).2.1]
    --> j : ℕ;  hj : j ∈ range MT;  h : j ≠ i;  z : ¬j = 0  ⊢ (tp j ^ v j).factorization (tp i) = 0
    simp [tp_prime F (mem_range.1 hj) z, mt (tm_inj F (mem_range.1 hj) (mem_range.1 hi)).2 h]
  have g (i) (hi : i ∈ range MT) (z : i ≠ 0) : u i = v i := by rw [← f u i hi z, e, f v i hi z]
  intro i hi; by_cases z : i = 0; swap; /-> i : ℕ;  hi : i ∈ range MT;  z : ¬i = 0 -/ exact g i hi z
  --> i : ℕ;  hi : i ∈ range MT;  z : i = 0  ⊢ u i = v i
  rw [← add_sum_erase _ _ hi, ← add_sum_erase _ _ hi, sum_congr rfl fun j hj => g j (mem_of_mem_erase hj) (z ▸ ne_of_mem_erase hj)] at s; /-> s : u i + ((range MT).erase i).sum v = v i + ∑ x ∈ (range MT).erase i, v x -/ exact Nat.add_right_cancel s
theorem count (F : Facts) {d} (hd : KK ≤ d) (v : ℕ → ℕ) (N : ℕ) : ∀ u, ∑ j ∈ range MT, u j + N = ∑ j ∈ range MT, v j →
    ∑ κ ∈ TS d N, (if (∏ b, prm (κ b)) * kv u = kv v then 1 else 0 : ℝ) = N.factorial / df v v * df v u := by
  have le {u} (h : df v u ≠ 0) (i) (hi : i ∈ range MT) : u i ≤ v i := by simpa using prod_ne_zero_iff.1 h i hi
  induction N with
  | zero =>
    --> ⊢ ∀ (u : ℕ → ℕ), ∑ j ∈ range MT, u j + 0 = ∑ j ∈ range MT, v j → (∑ κ ∈ TS d 0, …) = ↑(Nat.factorial 0) / ↑(df v v) * ↑(df v u)
    intro u s; simp [TS]; split_ifs with h
    --> u : ℕ → ℕ;  s : ∑ j ∈ range MT, u j + 0 = ∑ j ∈ range MT, v j;  h : kv u = kv v
    --> ⊢ 1 = (↑(df v v))⁻¹ * ↑(df v u)
    · rw [show df v u = df v v from prod_congr rfl fun i hi => by rw [kv_inj F s h i hi], inv_mul_cancel₀ (by simp [df, prod_eq_zero_iff])]
    --> u : ℕ → ℕ;  s : ∑ j ∈ range MT, u j + 0 = ∑ j ∈ range MT, v j;  h : ¬kv u = kv v
    --> ⊢ 0 = (↑(df v v))⁻¹ * ↑(df v u)
    · rw [show df v u = 0 from by_contra fun z => h (prod_congr rfl fun i hi => by rw [(sum_eq_sum_iff_of_le (le z)).1 s i hi])]; /-> ⊢ 0 = (↑(df v v))⁻¹ * ↑0 -/ simp
  | succ N ih =>
    --> ih : ∀ (u : ℕ → ℕ), ∑ j ∈ range MT, u j + N = ∑ j ∈ range MT, v j → (∑ κ ∈ TS d N, if (∏ b, prm (κ b)) * kv u = kv v then 1 else 0) = ↑N.factorial / ↑(df v v) * ↑(df v u)
    --> ⊢ ∀ (u : ℕ → ℕ), ∑ j ∈ range MT, u j + (N + 1) = ∑ j ∈ range MT, v j → (∑ κ ∈ TS d (N + 1), …) = ↑(N + 1).factorial / ↑(df v v) * ↑(df v u)
    intro u s; rw [sum_cons', sum_comm]; simp only [Fin.prod_univ_succ, Fin.cons_zero, Fin.cons_succ]
    --> u : ℕ → ℕ;  s : ∑ j ∈ range MT, u j + (N + 1) = ∑ j ∈ range MT, v j
    --> ⊢ (∑ x ∈ Sd d, ∑ x_1 ∈ TS d N, if (prm x * ∏ x, prm (x_1 x)) * kv u = kv v then 1 else 0) = …
    have p : 0 ≠ kv v := (prod_pos fun j hj => pow_pos (tp_pos F (mem_range.1 hj)) _).ne
    rw [sum_tm F hd (fun _ a => ∑ κ ∈ TS d N, if (a * ∏ b, prm (κ b)) * kv u = kv v then 1 else 0) (by simp [p])]
    --> ⊢ (∑ i ∈ range MT, ∑ κ ∈ TS d N, if (tp i * ∏ b, prm (κ b)) * kv u = kv v then 1 else 0) = …
    trans ∑ i ∈ range MT, (N.factorial / df v v * df v (more u i) : ℝ)
    --> ⊢ … = ∑ i ∈ range MT, ↑N.factorial / ↑(df v v) * ↑(df v (more u i))
    · refine sum_congr rfl fun i hi => ?_
      --> i : ℕ;  hi : i ∈ range MT  ⊢ (∑ κ ∈ TS d N, …) = …
      rw [← ih _ (by rw [sum_more _ hi]; omega), kv_more _ hi]; /-> ⊢ … = ∑ κ ∈ TS d N, if (∏ b, prm (κ b)) * (kv u * tp i) = kv v then 1 else 0 -/ simp only [mul_assoc, mul_comm (tp i)]
    --> ⊢ ∑ i ∈ range MT, ↑N.factorial / ↑(df v v) * ↑(df v (more u i)) = ↑(N + 1).factorial / ↑(df v v) * ↑(df v u)
    rw [← mul_sum, ← Nat.cast_sum, sum_congr rfl fun i => df_more v u, ← mul_sum]
    --> ⊢ ↑N.factorial / ↑(df v v) * ↑(df v u * ∑ i ∈ range MT, (v i - u i)) = …
    by_cases z : df v u = 0; /-> z : df v u = 0 -/ simp [z]
    --> z : ¬df v u = 0
    rw [sum_tsub_distrib _ (le z), ← s, Nat.add_sub_cancel_left, Nat.factorial_succ]; push_cast; /-> ⊢ ↑N.factorial / ↑(df v v) * (↑(df v u) * (↑N + 1)) = (↑N + 1) * ↑N.factorial / ↑(df v v) * ↑(df v u) -/ ring

theorem trial (F : Facts) {d E} (G : Good n d E) : E ≤ EU := by
  let c : Tn (n + 2) := fun κ => fa (∏ a, prm (κ a))
  have h := KH_ge G (c := c) fun σ κ => congrArg fa (Equiv.prod_comp σ fun a => prm (κ a))
  --> h : E * dot d c c ≤ (↑n + 2) * (↑n + 1) * B2 d KH c c
  suffices (n + 2) * (n + 1) * B2 d KH c c - EU * dot d c c < 0 from (lt_of_mul_lt_mul_right (by linarith) (dot_nonneg d c)).le
  refine lt_of_eq_of_lt ?_ (fEnergy F)
  --> ⊢ … = ∑ s ∈ range NS, if idx (key s) = s then mult s * amp s * ((∑ a ∈ range (len s), ∑ b ∈ range (len s), if cm s b ≤ cm s a ∧ (if a = b then 1 else 0) < ct s b then ↑(ct s a * (ct s b - if a = b then 1 else 0)) * loc (key s / (tp (cm s a) * tp (cm s b))) (cm s a) (cm s b) else 0) - EU * amp s) else 0
  have e (r) : s2 c r = fun x => fa ((∏ a, prm (r a)) * prm x.1 * prm x.2) := by ext x; simp only [s2, c, Fin.prod_univ_succ, Fin.cons_zero, Fin.cons_succ]; congr 1; /-> x : Pr  ⊢ prm x.1 * (prm x.2 * ∏ x, prm (r x)) = (∏ x, prm (r x)) * prm x.1 * prm x.2 -/ ring
  rw [B2, dot, sum_congr rfl fun κ _ => congrArg (· * c κ) (fa_sum (∏ a, prm (κ a)))]; simp only [e, Bf_KH F G.hd]
  --> ⊢ (↑n + 2) * (↑n + 1) * ∑ x ∈ TS d n, ∑ p ∈ PS, fa ((∏ a, prm (x a)) * tp p.1 * tp p.2) * loc (∏ a, prm (x a)) p.1 p.2 - EU * ∑ κ ∈ TS d (n + 2), (∑ s ∈ range NS, (if idx (key s) = s then amp s else 0) * if ∏ a, prm (κ a) = key s then 1 else 0) * c κ = …
  simp only [fa_sum, sum_mul, sum_comm (t := range NS)]; rw [mul_sum, mul_sum, ← sum_sub_distrib]; refine sum_congr rfl fun s hs => ?_
  --> s : ℕ;  hs : s ∈ range NS
  --> ⊢ (↑n + 2) * (↑n + 1) * ∑ x ∈ TS d n, ∑ x_1 ∈ PS, (… * if (∏ a, prm (x a)) * tp x_1.1 * tp x_1.2 = key s then 1 else 0) * loc (∏ a, prm (x a)) x_1.1 x_1.2 - EU * ∑ x ∈ TS d (n + 2), ((if idx (key s) = s then amp s else 0) * if ∏ a, prm (x a) = key s then 1 else 0) * c x = …
  rw [mem_range] at hs; by_cases act : idx (key s) = s; swap; /-> hs : s < NS;  act : ¬idx (key s) = s -/ simp [act]
  --> hs : s < NS;  act : idx (key s) = s
  simp only [if_pos act]
  --> ⊢ (↑n + 2) * (↑n + 1) * ∑ x ∈ TS d n, ∑ x_1 ∈ PS, (amp s * …) * loc (∏ a, prm (x a)) x_1.1 x_1.2 - EU * ∑ x ∈ TS d (n + 2), (amp s * …) * c x = …
  obtain ⟨c1, c2⟩ := fConf F s hs
  --> c1 : ∑ a ∈ range (len s), ct s a = NN;  c2 : ∀ a < len s, cm s a < MT ∧ ∀ b < a, cm s a ≠ cm s b
  have mm (a) (h : a ∈ range (len s)) : cm s a ∈ range MT := mem_range.2 (c2 a (mem_range.1 h)).1
  have inj : Set.InjOn (cm s) (range (len s)) := fun a ha b hb e => by
    --> a : ℕ;  ha : a ∈ ↑(range (len s));  b : ℕ;  hb : b ∈ ↑(range (len s));  e : cm s a = cm s b  ⊢ a = b
    have := (c2 a (mem_range.1 ha)).2 b; have := (c2 b (mem_range.1 hb)).2 a; /-> this✝ : b < a → cm s a ≠ cm s b;  this : a < b → cm s b ≠ cm s a -/ omega
  obtain ⟨v, v1, v0⟩ : ∃ v : ℕ → ℕ, (∀ a ∈ range (len s), v (cm s a) = ct s a) ∧ ∀ i ∉ cm s '' range (len s), v i = 0 :=
    ⟨fun i => ∑ a ∈ range (len s), if cm s a = i then ct s a else 0, fun a ha => (sum_eq_single_of_mem a ha fun b hb h => if_neg (mt (inj hb ha) h)).trans (if_pos rfl),
      fun i h => sum_eq_zero fun a ha => if_neg fun e => h ⟨a, ha, e⟩⟩
  have k1 : key s = kv v := prod_of_injOn _ inj mm (fun i _ h => by simp [v0 i h]) fun a h => by rw [v1 a h]
  have k2 : n + 2 = ∑ j ∈ range MT, v j := G.hN.symm.trans (c1.symm.trans (sum_of_injOn _ inj mm (fun i _ => v0 i) fun a h => (v1 a h).symm))
  have k3 : ∏ a ∈ range (len s), (ct s a).factorial = df v v := prod_of_injOn _ inj mm (fun i _ h => by simp [v0 i h]) fun a h => by rw [v1 a h, Nat.descFactorial_self]
  have k4 : mult s = (n + 2).factorial / df v v := by
    obtain ⟨l, hl⟩ : ∃ l, len s = l + 1 := ⟨_, add_comm ..⟩
    rw [hl, sum_range_succ'] at c1
    --> c1 : ∑ k ∈ range l, ct s (k + 1) + ct s 0 = NN
    rw [mult, ← k3, hl, prod_range_succ', ← G.hN, ← Nat.factorial_mul_descFactorial (Nat.sub_le NN (ct s 0)), Nat.descFactorial_eq_prod_range, Nat.sub_sub_self (by omega)]
    --> ⊢ (∏ a ∈ range (NN - ct s 0), ↑(NN - a)) / ∏ a ∈ range (l + 1 - 1), ↑(ct s (a + 1)).factorial = ↑((ct s 0).factorial * ∏ i ∈ range (NN - ct s 0), (NN - i)) / ↑((∏ k ∈ range l, (ct s (k + 1)).factorial) * (ct s 0).factorial)
    push_cast; /-> ⊢ … / ∏ x ∈ range l, ↑(ct s (x + 1)).factorial = (↑(ct s 0).factorial * ∏ i ∈ range (NN - ct s 0), ↑(NN - i)) / ((∏ i ∈ range l, ↑(ct s (i + 1)).factorial) * ↑(ct s 0).factorial) -/ field_simp
  have n0 := count F G.hd v (n + 2) 0 (by simpa using k2)
  --> n0 : (∑ κ ∈ TS d (n + 2), if (∏ b, prm (κ b)) * kv 0 = kv v then 1 else 0) = ↑(n + 2).factorial / ↑(df v v) * ↑(df v 0)
  have z1 : kv 0 = 1 := by simp [kv]
  have z2 : df v 0 = 1 := by simp [df]
  simp only [z1, z2, ← k1, ← k4, Nat.cast_one, mul_one] at n0
  --> n0 : (∑ x ∈ TS d (n + 2), if ∏ b, prm (x b) = key s then 1 else 0) = mult s
  rw [mul_sub]; congr 1; swap
  --> ⊢ … = mult s * amp s * (EU * amp s)
  · rw [← n0, sum_mul, sum_mul, mul_sum]; refine sum_congr rfl fun κ _ => ?_
    --> κ : Fin (n + 2) → Mode;  x✝ : κ ∈ TS d (n + 2)
    --> ⊢ EU * ((amp s * if ∏ a, prm (κ a) = key s then 1 else 0) * c κ) = (if ∏ b, prm (κ b) = key s then 1 else 0) * amp s * (EU * amp s)
    split_ifs with h; simp [c, h, fa, act, hs]; ring; /-> h : ¬∏ a, prm (κ a) = key s  ⊢ EU * (amp s * 0 * c κ) = 0 * amp s * (EU * amp s) -/ simp
  --> ⊢ … = mult s * amp s * ∑ a ∈ range (len s), …
  trans mult s * amp s * ∑ p ∈ PS, (v p.1 * (v p.2 - if p.1 = p.2 then 1 else 0) : ℕ) * loc (key s / (tp p.1 * tp p.2)) p.1 p.2
  --> ⊢ … = mult s * amp s * ∑ p ∈ PS, ↑(v p.1 * (v p.2 - if p.1 = p.2 then 1 else 0)) * loc (key s / (tp p.1 * tp p.2)) p.1 p.2
  · rw [sum_comm, mul_sum, mul_sum]; refine sum_congr rfl fun p hp => ?_
    --> p : ℕ × ℕ;  hp : p ∈ PS
    --> ⊢ (↑n + 2) * (↑n + 1) * ∑ x ∈ TS d n, (amp s * if (∏ a, prm (x a)) * tp p.1 * tp p.2 = key s then 1 else 0) * loc (∏ a, prm (x a)) p.1 p.2 = mult s * amp s * (… * …)
    obtain ⟨a, b⟩ := mem_product.1 (mem_filter.1 hp).1
    --> a : p.1 ∈ range MT;  b : p.2 ∈ range MT
    have n2 := count F G.hd v n (more (more 0 p.1) p.2) (by rw [sum_more _ b, sum_more _ a, ← k2]; simp; /-> ⊢ 2 + n = n + 2 -/ omega)
    --> n2 : (∑ κ ∈ TS d n, if (∏ b, prm (κ b)) * kv (more (more 0 p.1) p.2) = kv v then 1 else 0) = ↑n.factorial / ↑(df v v) * ↑(df v (more (more 0 p.1) p.2))
    simp only [kv_more _ b, kv_more _ a, df_more _ _ b, df_more _ _ a, z1, z2, one_mul, ← k1, more, Pi.zero_apply, zero_add, Nat.sub_zero] at n2
    --> n2 : (∑ x ∈ TS d n, if (∏ b, prm (x b)) * (tp p.1 * tp p.2) = key s then 1 else 0) = ↑n.factorial / ↑(df v v) * ↑(v p.1 * (v p.2 - if p.1 = p.2 then 1 else 0))
    refine Eq.trans ?_ ((congrArg ((n + 2) * (n + 1) * amp s * loc (key s / (tp p.1 * tp p.2)) p.1 p.2 * ·) n2).trans ?_)
    --> ⊢ … = (↑n + 2) * (↑n + 1) * amp s * … * ∑ x ∈ TS d n, if (∏ b, prm (x b)) * (tp p.1 * tp p.2) = key s then 1 else 0
    · simp only [mul_sum, Nat.mul_assoc]; refine sum_congr rfl fun r _ => ?_
      --> r : Fin n → Mode;  x✝ : r ∈ TS d n
      --> ⊢ (↑n + 2) * (↑n + 1) * ((amp s * if (∏ a, prm (r a)) * (tp p.1 * tp p.2) = key s then 1 else 0) * loc (∏ a, prm (r a)) p.1 p.2) = … * if (∏ b, prm (r b)) * (tp p.1 * tp p.2) = key s then 1 else 0
      split_ifs with h; swap; /-> h : ¬(∏ a, prm (r a)) * (tp p.1 * tp p.2) = key s  ⊢ (↑n + 2) * (↑n + 1) * (amp s * 0 * loc (∏ a, prm (r a)) p.1 p.2) = … * 0 -/ simp
      --> h : (∏ a, prm (r a)) * (tp p.1 * tp p.2) = key s
      --> ⊢ (↑n + 2) * (↑n + 1) * (amp s * 1 * loc (∏ a, prm (r a)) p.1 p.2) = … * 1
      rw [← h, Nat.mul_div_cancel _ (Nat.mul_pos (tp_pos F (mem_range.1 a)) (tp_pos F (mem_range.1 b)))]; /-> ⊢ … = (↑n + 2) * (↑n + 1) * amp s * loc (∏ a, prm (r a)) p.1 p.2 * 1 -/ ring
    --> ⊢ (↑n + 2) * (↑n + 1) * amp s * … * (↑n.factorial / ↑(df v v) * ↑(v p.1 * (v p.2 - if p.1 = p.2 then 1 else 0))) = mult s * amp s * (↑(v p.1 * (v p.2 - if p.1 = p.2 then 1 else 0)) * loc (key s / (tp p.1 * tp p.2)) p.1 p.2)
    · simp only [k4, Nat.factorial_succ]; push_cast; /-> ⊢ … * (↑n.factorial / ↑(df v v) * (↑(v p.1) * ↑…)) = (↑n + 1 + 1) * ((↑n + 1) * ↑n.factorial) / ↑(df v v) * amp s * (↑(v p.1) * ↑… * …) -/ ring
  --> ⊢ mult s * amp s * ∑ p ∈ PS, ↑(v p.1 * (v p.2 - if p.1 = p.2 then 1 else 0)) * loc (key s / (tp p.1 * tp p.2)) p.1 p.2 = …
  congr 1; rw [PS, sum_filter, sum_product]
  --> ⊢ (∑ x ∈ range MT, ∑ y ∈ range MT, if (x, y).2 ≤ (x, y).1 then ↑(v (x, y).1 * (v (x, y).2 - if (x, y).1 = (x, y).2 then 1 else 0)) * loc (key s / (tp (x, y).1 * tp (x, y).2)) (x, y).1 (x, y).2 else 0) = …
  refine (sum_of_injOn _ inj mm (fun i _ h => by simp [v0 i h]) fun a ha => sum_of_injOn _ inj mm (fun i _ h => by simp [v0 i h]) fun b hb => ?_).symm
  --> a : ℕ;  ha : a ∈ range (len s);  b : ℕ;  hb : b ∈ range (len s)
  --> ⊢ (if … then … else 0) = if (cm s a, cm s b).2 ≤ (cm s a, cm s b).1 then ↑(v (cm s a, cm s b).1 * (v (cm s a, cm s b).2 - if (cm s a, cm s b).1 = (cm s a, cm s b).2 then 1 else 0)) * loc (key s / (tp (cm s a, cm s b).1 * tp (cm s a, cm s b).2)) (cm s a, cm s b).1 (cm s a, cm s b).2 else 0
  simp only [v1 a ha, v1 b hb, inj.eq_iff ha hb, ite_and]; refine if_congr Iff.rfl (ite_eq_left_iff.2 fun h => ?_) rfl
  --> h : ¬(if a = b then 1 else 0) < ct s b
  --> ⊢ 0 = ↑(ct s a * (ct s b - if a = b then 1 else 0)) * loc (key s / (tp (cm s a) * tp (cm s b))) (cm s a) (cm s b)
  rw [Nat.sub_eq_zero_of_le (not_lt.1 h)]; /-> ⊢ 0 = ↑(ct s a * 0) * loc (key s / (tp (cm s a) * tp (cm s b))) (cm s a) (cm s b) -/ simp
end BEC
end

/-! ## From tensors of coefficients to wave functions and back -/
noncomputable section
namespace BEC
open MeasureTheory MvPolynomial Finset Numerics Function
variable {N n : ℕ}

theorem gram_int {X α : Type*} [MeasurableSpace X] {μ : Measure X} (T : Finset α) (W : X → ℝ) (e : α → X → ℂ) (M : α → α → ℝ)
    (hi : ∀ i k, Integrable (fun x => W x * (star (e i x) * e k x)) μ) (h : ∀ i ∈ T, ∀ k ∈ T, ∫ x, W x * (star (e i x) * e k x) ∂μ = M i k) (a b f g : α → ℝ) :
    ∫ x, W x * (star (∑ i ∈ T, (⟨a i, b i⟩ : ℂ) * e i x) * ∑ k ∈ T, (⟨f k, g k⟩ : ℂ) * e k x).re ∂μ = Bf T M a f + Bf T M b g := by
  have i2 (i) := integrable_finset_sum T fun k _ => (hi i k).const_mul (star (⟨a i, b i⟩ : ℂ) * ⟨f k, g k⟩)
  --> i2 : ∀ (i : α), Integrable (fun a_1 => ∑ i_1 ∈ T, star { re := a i, im := b i } * { re := f i_1, im := g i_1 } * (↑(W a_1) * (star (e i a_1) * e i_1 a_1))) μ
  refine Eq.trans (congrArg _ (funext fun x => ?_)) ((integral_re (integrable_finset_sum T fun i _ => i2 i)).trans ?_)
  --> x : X
  --> ⊢ … = RCLike.re (∑ i ∈ T, ∑ i_1 ∈ T, star { re := a i, im := b i } * { re := f i_1, im := g i_1 } * (↑(W x) * (star (e i x) * e i_1 x)))
  · rw [← Complex.re_ofReal_mul, star_sum, sum_mul_sum]; refine congrArg Complex.re ?_
    --> ⊢ ↑(W x) * ∑ i ∈ T, ∑ j ∈ T, star ({ re := a i, im := b i } * e i x) * ({ re := f j, im := g j } * e j x) = ∑ i ∈ T, …
    simp only [mul_sum, star_mul']; /-> ⊢ ∑ x_1 ∈ T, ∑ i ∈ T, ↑(W x) * (star { re := a x_1, im := b x_1 } * star (e x_1 x) * ({ re := f i, im := g i } * e i x)) = … -/ exact sum_congr rfl fun _ _ => sum_congr rfl fun _ _ => by ring
  --> ⊢ RCLike.re (∫ (x : X), ∑ i ∈ T, ∑ i_1 ∈ T, star { re := a i, im := b i } * { re := f i_1, im := g i_1 } * (↑(W x) * (star (e i x) * e i_1 x)) ∂μ) = Bf T M a f + Bf T M b g
  rw [integral_finset_sum _ fun i _ => i2 i, map_sum, Bf, Bf, ← sum_add_distrib]; refine sum_congr rfl fun i p => ?_
  --> i : α;  p : i ∈ T
  --> ⊢ RCLike.re (∫ (a_1 : X), ∑ i_1 ∈ T, … * (↑(W a_1) * (star (e i a_1) * e i_1 a_1)) ∂μ) = ∑ y ∈ T, a i * M i y * f y + ∑ y ∈ T, b i * M i y * g y
  rw [integral_finset_sum _ fun k _ => (hi i k).const_mul _, map_sum, ← sum_add_distrib]; refine sum_congr rfl fun k q => ?_
  --> k : α;  q : k ∈ T
  --> ⊢ RCLike.re (∫ (a_1 : X), star { re := a i, im := b i } * { re := f k, im := g k } * (↑(W a_1) * (star (e i a_1) * e k a_1)) ∂μ) = a i * M i k * f k + b i * M i k * g k
  rw [integral_const_mul, h i p k q]; simp; /-> ⊢ (a i * f k + b i * g k) * M i k = a i * M i k * f k + b i * M i k * g k -/ ring
theorem re_sq (z : ℂ) : (star z * z).re = ‖z‖ ^ 2 := by simp [Complex.sq_norm, Complex.normSq_apply]
theorem Bf_one {α : Type*} [DecidableEq α] (T : Finset α) (f g : α → ℝ) : Bf T (fun x y => if x = y then 1 else 0) f g = ∑ x ∈ T, f x * g x := by simp only [Bf_diag, one_mul]

def k0 : ℝ := √(√Real.pi ^ 3)⁻¹
theorem k0_sq : k0 * k0 * √Real.pi ^ 3 = 1 := by rw [k0, Real.mul_self_sqrt (by positivity), inv_mul_cancel₀ (by positivity)]
def ef (i : Mode) (x : Space) : ℂ := k0 * cv (eb i) x
@[fun_prop] theorem tame_ef (i) : Tame (ef i) := by unfold ef; /-> ⊢ Tame fun x => ↑k0 * cv (eb i) x -/ fun_prop
def den (i k : Mode) (x : Space) : ℂ := Real.exp (-‖x‖ ^ 2) * (star (ef i x) * ef k x)
theorem den_eq (i k x) : den i k x = (k0 * k0 : ℝ) * (Real.exp (-‖x‖ ^ 2) * cv (cj (eb i) * eb k) x) := by simp [den, ef, cv_cj]; /-> ⊢ Complex.exp (-↑‖x‖ ^ 2) * (↑k0 * (starRingEnd ℂ) (cv (eb i) x) * (↑k0 * cv (eb k) x)) = ↑k0 * ↑k0 * (Complex.exp (-↑‖x‖ ^ 2) * ((starRingEnd ℂ) (cv (eb i) x) * cv (eb k) x)) -/ ring
theorem den_int {d i} (h : i ∈ Sd d) (k) : ∫ x, den i k x = (if i = k then 1 else 0 : ℝ) := by
  simp only [den_eq]; rw [integral_const_mul, E1_int, ← Complex.ofReal_mul, ← mul_assoc, k0_sq, one_mul, ← ip_eb h]; /-> ⊢ ↑(E1 (cj (eb i) * eb k)) = ↑((ip (eb i)) (eb k)) -/ rfl
theorem Q2_exp (p) (z : Space × Space) : Real.exp (-Q2 (bb p) z) = gau (bb p) (z.1 - z.2) * (Real.exp (-‖z.1‖ ^ 2) * Real.exp (-‖z.2‖ ^ 2)) := by
  simp only [gau, Q2, abs_of_nonneg (bb_nonneg p), ← Real.exp_add]; congr 1; /-> ⊢ -(‖z.1‖ ^ 2 + ‖z.2‖ ^ 2 + bb p * ‖z.1 - z.2‖ ^ 2) = -(bb p * ‖z.1 - z.2‖ ^ 2) + (-‖z.1‖ ^ 2 + -‖z.2‖ ^ 2) -/ ring
theorem den_int2 (p) (x y : Pr) : ∫ z : Space × Space, gau (bb p) (z.1 - z.2) * (den x.1 y.1 z.1 * den x.2 y.2 z.2) ∂volume.prod volume = wk p x y := by
  trans ((k0 * k0) ^ 2 : ℝ) * WC p (cj (eb x.1) * eb y.1) (cj (eb x.2) * eb y.2)
  --> ⊢ … = ↑((k0 * k0) ^ 2) * ((WC p) (cj (eb x.1) * eb y.1)) (cj (eb x.2) * eb y.2)
  · rw [WC_apply, I2, ← integral_const_mul]; congr 1; ext z; simp only [den_eq, Q2_exp, Complex.real_smul]; push_cast; /-> z : Space × Space  ⊢ ↑(gau (bb p) (z.1 - z.2)) * (↑k0 * ↑k0 * (Complex.exp (-↑‖z.1‖ ^ 2) * cv (cj (eb x.1) * eb y.1) z.1) * (↑k0 * ↑k0 * (Complex.exp (-↑‖z.2‖ ^ 2) * cv (cj (eb x.2) * eb y.2) z.2))) = (↑k0 * ↑k0) ^ 2 * (↑(gau (bb p) (z.1 - z.2)) * (Complex.exp (-↑‖z.1‖ ^ 2) * Complex.exp (-↑‖z.2‖ ^ 2)) * (cv (cj (eb x.1) * eb y.1) z.1 * cv (cj (eb x.2) * eb y.2) z.2)) -/ ring
  --> ⊢ ↑((k0 * k0) ^ 2) * ((WC p) (cj (eb x.1) * eb y.1)) (cj (eb x.2) * eb y.2) = ↑(wk p x y)
  have : (k0 * k0) ^ 2 * Real.pi ^ 3 = (k0 * k0 * √Real.pi ^ 3) ^ 2 := by rw [mul_pow (k0 * k0), pow_right_comm, Real.sq_sqrt Real.pi_pos.le]
  rw [WC_eq, WR_eb, ← Complex.ofReal_mul, ← mul_assoc, this, k0_sq, one_pow, one_mul]; /-> ⊢ ↑(ww p x.1 x.2 y.1 y.2) = ↑(wk p x y) -/ rfl

theorem wp (d) : WP (T2 d) (wk 1) (wk 2) := by
  let G (f : Pr → ℝ) (z : Space × Space) := ∑ x ∈ T2 d, (⟨f x, 0⟩ : ℂ) * (ef x.1 z.1 * ef x.2 z.2)
  have e (p f g) : Bf (T2 d) (wk p) f g = ∫ z, Real.exp (-Q2 (bb p) z) * (star (G f z) * G g z).re ∂volume.prod volume := by
    refine Eq.trans (by simp [Bf]) (gram_int (T2 d) _ (fun x (z : Space × Space) => ef x.1 z.1 * ef x.2 z.2) (wk p) (fun x y => ?_) (fun x _ y _ => ?_) f 0 g 0).symm
    --> x y : Pr
    --> ⊢ Integrable (fun x_1 => ↑(Real.exp (-Q2 (bb p) x_1)) * (star (ef x.1 x_1.1 * ef x.2 x_1.2) * (ef y.1 x_1.1 * ef y.2 x_1.2))) (volume.prod volume)
    · simp only [← Complex.real_smul]; /-> ⊢ Integrable (fun x_1 => Real.exp (-Q2 (bb p) x_1) • …) (volume.prod volume) -/ exact Tame.int (by fun_prop) (cont_Q2 _) 1 (le_Q2 p)
    --> x : Pr;  x✝¹ : x ∈ T2 d;  y : Pr;  x✝ : y ∈ T2 d
    --> ⊢ ∫ (x_1 : Space × Space), ↑(Real.exp (-Q2 (bb p) x_1)) * (star (ef x.1 x_1.1 * ef x.2 x_1.2) * (ef y.1 x_1.1 * ef y.2 x_1.2)) ∂volume.prod volume = ↑(wk p x y)
    · rw [← den_int2]; congr 1; ext z; simp only [Q2_exp, den, star_mul']; push_cast; /-> z : Space × Space  ⊢ ↑(gau (bb p) (z.1 - z.2)) * (Complex.exp (-↑‖z.1‖ ^ 2) * Complex.exp (-↑‖z.2‖ ^ 2)) * (star (ef x.1 z.1) * star (ef x.2 z.2) * (ef y.1 z.1 * ef y.2 z.2)) = ↑(gau (bb p) (z.1 - z.2)) * (Complex.exp (-↑‖z.1‖ ^ 2) * (star (ef x.1 z.1) * ef y.1 z.1) * (Complex.exp (-↑‖z.2‖ ^ 2) * (star (ef x.2 z.2) * ef y.2 z.2))) -/ ring
  have i (p f g) : Integrable (fun z => Real.exp (-Q2 (bb p) z) * (star (G f z) * G g z).re) (volume.prod volume) :=
    Tame.int (f := fun z => (star (G f z) * G g z).re) ((tame_of_le Complex.continuous_re Complex.abs_re_le_norm).comp (by unfold G; fun_prop)) (cont_Q2 _) 1 (le_Q2 p)
  clear_value G
  have z (f) : ∑ x ∈ T2 d, f x ^ 2 = Bf (T2 d) (wk 0) f f := by
    simp only [sq]; rw [← Bf_one]; refine Bf_congr _ _ fun x h y _ => Complex.ofReal_injective ?_
    --> x : Pr;  h : x ∈ T2 d;  y : Pr;  x✝ : y ∈ T2 d  ⊢ ↑(if x = y then 1 else 0) = ↑(wk 0 x y)
    rw [← den_int2]; simp only [gau, bb, Nat.cast_zero, zero_div, abs_zero, zero_mul, neg_zero, Real.exp_zero, Complex.ofReal_one, one_mul]
    --> ⊢ ↑(if x = y then 1 else 0) = ∫ (z : Space × Space), den x.1 y.1 z.1 * den x.2 y.2 z.2 ∂volume.prod volume
    rw [integral_prod_mul, den_int (mem_T2.1 h).1, den_int (mem_T2.1 h).2, ← Complex.ofReal_mul]; /-> ⊢ ↑(if x = y then 1 else 0) = ↑((if x.1 = y.1 then 1 else 0) * if x.2 = y.2 then 1 else 0) -/ simp only [Prod.ext_iff, ite_zero_mul_ite_zero, mul_one]
  have w (p : ℕ) (z) : Real.exp (-Q2 (bb p) z) = gau (bb 1) (z.1 - z.2) ^ p * (Real.exp (-‖z.1‖ ^ 2) * Real.exp (-‖z.2‖ ^ 2)) := by
    rw [Q2_exp]; simp only [gau, abs_of_nonneg (bb_nonneg _), ← Real.exp_nat_mul]; congr 2; simp only [bb]; push_cast; /-> ⊢ -(↑p / rr ^ 2 * ‖z.1 - z.2‖ ^ 2) = ↑p * -(1 / rr ^ 2 * ‖z.1 - z.2‖ ^ 2) -/ ring
  refine ⟨fun f g => ?_, fun f => ?_, fun f => ?_, fun f => ?_⟩
  --> f g : Pr → ℝ  ⊢ Bf (T2 d) (wk 1) f g = Bf (T2 d) (wk 1) g f
  · simp [e, mul_comm]
  --> f : Pr → ℝ  ⊢ 0 ≤ Bf (T2 d) (wk 1) f f
  · rw [e]; /-> ⊢ 0 ≤ ∫ (z : Space × Space), Real.exp (-Q2 (bb 1) z) * (star (G f z) * G f z).re ∂volume.prod volume -/ exact integral_nonneg fun z => by rw [re_sq]; /-> z : Space × Space  ⊢ 0 z ≤ Real.exp (-Q2 (bb 1) z) * ‖G f z‖ ^ 2 -/ positivity
  --> f : Pr → ℝ  ⊢ Bf (T2 d) (wk 1) f f ≤ ∑ x ∈ T2 d, f x ^ 2
  · rw [z, e, e]; /-> ⊢ ∫ (z : Space × Space), Real.exp (-Q2 (bb 1) z) * (star (G f z) * G f z).re ∂volume.prod volume ≤ ∫ (z : Space × Space), Real.exp (-Q2 (bb 0) z) * (star (G f z) * G f z).re ∂volume.prod volume -/ exact integral_mono (i ..) (i ..) fun z => by simp only [w, re_sq, pow_one, pow_zero]; gcongr; /-> z : Space × Space  ⊢ gau (bb 1) (z.1 - z.2) ≤ 1 -/ exact gau_le ..
  --> f : Pr → ℝ  ⊢ ∑ x ∈ T2 d, (∑ y ∈ T2 d, wk 1 x y * f y) ^ 2 ≤ Bf (T2 d) (wk 2) f f
  · set g := fun x => ∑ y ∈ T2 d, wk 1 x y * f y
    have a : Bf (T2 d) (wk 1) g f = ∑ x ∈ T2 d, g x ^ 2 := by simp only [Bf_ap, sq, g]
    suffices 2 * Bf (T2 d) (wk 1) g f ≤ Bf (T2 d) (wk 0) g g + Bf (T2 d) (wk 2) f f by linarith [z g]
    simp only [e]; rw [← integral_const_mul, ← integral_add (i ..) (i ..)]
    --> ⊢ ∫ (a : Space × Space), 2 * (Real.exp (-Q2 (bb 1) a) * (star (G g a) * G f a).re) ∂volume.prod volume ≤ ∫ (a : Space × Space), Real.exp (-Q2 (bb 0) a) * (star (G g a) * G g a).re + Real.exp (-Q2 (bb 2) a) * (star (G f a) * G f a).re ∂volume.prod volume
    refine integral_mono ((i ..).const_mul 2) ((i ..).add (i ..)) fun z => ?_
    --> z : Space × Space
    --> ⊢ 2 * (Real.exp (-Q2 (bb 1) z) * (star (G g z) * G f z).re) ≤ Real.exp (-Q2 (bb 0) z) * (star (G g z) * G g z).re + Real.exp (-Q2 (bb 2) z) * (star (G f z) * G f z).re
    have : 0 ≤ Real.exp (-‖z.1‖ ^ 2) * Real.exp (-‖z.2‖ ^ 2) * (((G g z).re - gau (bb 1) (z.1 - z.2) * (G f z).re) ^ 2 + ((G g z).im - gau (bb 1) (z.1 - z.2) * (G f z).im) ^ 2) := by positivity
    simp [w]; /-> ⊢ 2 * (gau (bb 1) (z.1 - z.2) * (Real.exp (-‖z.1‖ ^ 2) * Real.exp (-‖z.2‖ ^ 2)) * ((G g z).re * (G f z).re + (G g z).im * (G f z).im)) ≤ Real.exp (-‖z.1‖ ^ 2) * Real.exp (-‖z.2‖ ^ 2) * ((G g z).re * (G g z).re + (G g z).im * (G g z).im) + gau (bb 1) (z.1 - z.2) ^ 2 * (Real.exp (-‖z.1‖ ^ 2) * Real.exp (-‖z.2‖ ^ 2)) * ((G f z).re * (G f z).re + (G f z).im * (G f z).im) -/ linarith

def eC (N : ℕ) : Cf (N + 1) ≃ᵐ Space × Cf N := MeasurableEquiv.piFinSuccAbove (fun _ => Space) 0
theorem eC_mp (N) : MeasurePreserving (eC N) volume (volume.prod volume) := volume_preserving_piFinSuccAbove (fun _ => Space) 0
def PF (κ : Fin N → Mode) (x : Cf N) : ℂ := ∏ a, ef (κ a) (x a)
@[fun_prop] theorem tame_PF (κ : Fin N → Mode) : Tame (PF κ) := by unfold PF; /-> ⊢ Tame fun x => ∏ a, ef (κ a) (x a) -/ fun_prop
theorem PF_den (κ k : Fin N → Mode) (x) : Real.exp (-r2 x) * (star (PF κ x) * PF k x) = ∏ a, den (κ a) (k a) (x a) := by
  simp only [den, prod_mul_distrib, PF, r2, ← sum_neg_distrib, Real.exp_sum, Complex.ofReal_prod, star_prod]
theorem PF_int {d} {κ : Fin N → Mode} (h : κ ∈ TS d N) (k : Fin N → Mode) : ∫ x : Cf N, ∏ a, den (κ a) (k a) (x a) = (if κ = k then 1 else 0 : ℝ) := by
  rw [integral_fintype_prod_volume_eq_prod fun a => den (κ a) (k a)]
  --> ⊢ ∏ i, ∫ (x : Space), den (κ i) (k i) x = ↑(if κ = k then 1 else 0)
  simp only [den_int (mem_TS.1 h _), ← Complex.ofReal_prod, prod_boole]; /-> ⊢ ↑(if ∀ i ∈ univ, κ i = k i then 1 else 0) = ↑(if κ = k then 1 else 0) -/ simp [funext_iff]
/-- The wave function, less its Gaussian, with the coefficients `a + i b`. -/
def TF (d : ℕ) (a b : Tn N) (x : Cf N) : ℂ := ∑ κ ∈ TS d N, (⟨a κ, b κ⟩ : ℂ) * PF κ x
@[fun_prop] theorem tame_TF (d) (a b : Tn N) : Tame (TF d a b) := by unfold TF; /-> ⊢ Tame fun x => ∑ κ ∈ TS d N, { re := a κ, im := b κ } * PF κ x -/ fun_prop
theorem TF_dot (d) (a b f g : Tn N) : EE (fun x => (star (TF d a b x) * TF d f g x).re) = dot d a f + dot d b g := by
  rw [dot, dot, ← Bf_one, ← Bf_one]
  --> ⊢ … = Bf (TS d N) (fun x y => if x = y then 1 else 0) a f + Bf (TS d N) (fun x y => if x = y then 1 else 0) b g
  exact gram_int _ _ PF _ (fun κ k => by simp only [← Complex.real_smul]; exact Tame.int (by fun_prop) tame_r2.1 1 le_r2) (fun κ h k _ => by simp only [PF_den, PF_int h]) ..
theorem TF_norm (d) (a b : Tn N) : EE (fun x => ‖TF d a b x‖ ^ 2) = dot d a a + dot d b b := by simp only [← TF_dot, re_sq]
theorem TF_pot (d) (a b : Tn (n + 2)) : EE (fun x => gau (bb 1) (x 0 - x 1) * ‖TF d a b x‖ ^ 2) = B2 d (wk 1) a a + B2 d (wk 1) b b := by
  have e (a : Tn (n + 2)) : B2 d (wk 1) a a = Bf (TS d (n + 2)) (fun κ k => wk 1 (κ 0, κ 1) (k 0, k 1) * if Fin.tail (Fin.tail κ) = Fin.tail (Fin.tail k) then 1 else 0) a a := by
    simp only [B2, Bf, sum_cons2]; exact sum_congr rfl fun r hr => by simp [hr]
  simp only [e, EE, ← mul_assoc, ← re_sq]
  --> ⊢ ∫ (x : Cf (n + 2)), Real.exp (-r2 x) * gau (bb 1) (x 0 - x 1) * (star (TF d a b x) * TF d a b x).re = Bf (TS d (n + 2)) (fun κ k => wk 1 (κ 0, κ 1) (k 0, k 1) * if Fin.tail (Fin.tail κ) = Fin.tail (Fin.tail k) then 1 else 0) a a + Bf (TS d (n + 2)) (fun κ k => wk 1 (κ 0, κ 1) (k 0, k 1) * if Fin.tail (Fin.tail κ) = Fin.tail (Fin.tail k) then 1 else 0) b b
  refine gram_int _ _ PF _ (fun κ k => ?_) (fun κ h k _ => ?_) ..
  --> κ k : Fin (n + 2) → Mode
  --> ⊢ Integrable (fun x => ↑(Real.exp (-r2 x) * gau (bb 1) (x 0 - x 1)) * (star (PF κ x) * PF k x)) volume
  · simpa only [Complex.ofReal_mul, mul_assoc, Complex.real_smul] using Tame.int (μ := volume) (f := fun x => gau (bb 1) (x 0 - x 1) * (star (PF κ x) * PF k x)) (by fun_prop) tame_r2.1 1 le_r2
  --> κ : Fin (n + 2) → Mode;  h : κ ∈ TS d (n + 2);  k : Fin (n + 2) → Mode;  x✝ : k ∈ TS d (n + 2)
  --> ⊢ ∫ (x : Cf (n + 2)), ↑(Real.exp (-r2 x) * gau (bb 1) (x 0 - x 1)) * (star (PF κ x) * PF k x) ∂volume = ↑(wk 1 (κ 0, κ 1) (k 0, k 1) * …)
  have mp := ((measurePreserving_prodAssoc (volume : Measure Space) (volume : Measure Space) (volume : Measure (Cf n))).symm _).comp (((MeasurePreserving.id volume).prod (eC_mp n)).comp (eC_mp (n + 1)))
  --> mp : MeasurePreserving (⇑MeasurableEquiv.prodAssoc.symm ∘ Prod.map id ⇑(eC n) ∘ ⇑(eC (n + 1))) volume ((volume.prod volume).prod volume)
  rw [Complex.ofReal_mul, ← den_int2, ← PF_int (d := d) (κ := Fin.tail (Fin.tail κ)) (mem_TS.2 fun _ => mem_TS.1 h _), ← integral_prod_mul,
    ← mp.integral_comp (((eC (n + 1)).trans ((MeasurableEquiv.refl _).prodCongr (eC n))).trans MeasurableEquiv.prodAssoc.symm).measurableEmbedding]
  congr 1; ext x
  --> x : Cf (n + 2)  ⊢ (long)
  rw [Complex.ofReal_mul, mul_right_comm, PF_den, Fin.prod_univ_succ, Fin.prod_univ_succ, ← mul_assoc, mul_comm, ← mul_assoc]; rfl
theorem TF_perm (d) (a b : Tn N) (σ : Equiv.Perm (Fin N)) (x) : TF d a b (x ∘ σ) = TF d (fun κ => a (κ ∘ σ)) (fun κ => b (κ ∘ σ)) x :=
  (sum_perm d σ _).symm.trans (sum_congr rfl fun κ _ => congrArg _ (Equiv.prod_comp σ fun a => ef (κ a) (x a)))
theorem TF_sum {ι : Type*} (s : Finset ι) (d) (a b : ι → Tn N) (x) : ∑ i ∈ s, TF d (a i) (b i) x = TF d (fun κ => ∑ i ∈ s, a i κ) (fun κ => ∑ i ∈ s, b i κ) x := by
  unfold TF; rw [sum_comm]; /-> ⊢ ∑ y ∈ TS d N, ∑ x_1 ∈ s, { re := a x_1 y, im := b x_1 y } * PF y x = ∑ κ ∈ TS d N, { re := (fun κ => ∑ i ∈ s, a i κ) κ, im := (fun κ => ∑ i ∈ s, b i κ) κ } * PF κ x -/ exact sum_congr rfl fun κ _ => by rw [← sum_mul]; congr 1; /-> κ : Fin N → Mode;  x✝ : κ ∈ TS d N  ⊢ ∑ i ∈ s, { re := a i κ, im := b i κ } = … -/ simp [Complex.ext_iff]
theorem EE_Vi {G : Cf (n + 2) → ℝ} (t : Tame G) (h : Sy G) (g b) : EE (fun x => Vi g b x * G x) = (n + 2) * (n + 1) * (g / 2) * EE fun x => gau b (x 0 - x 1) * G x := by
  simp only [Vi, sum_mul, mul_assoc g]; simp (disch := fun_prop) only [EE_sum, EE_mul]
  --> ⊢ (∑ x, ∑ x_1 < x, g * EE fun x_2 => gau b (x_2 x - x_2 x_1) * G x_2) = …
  trans ∑ i : Fin (n + 2), ∑ j ∈ Iio i, g * EE fun x => gau b (x 0 - x 1) * G x
  --> ⊢ … = ∑ i, ∑ j < i, g * EE fun x => gau b (x 0 - x 1) * G x
  · refine sum_congr rfl fun i _ => sum_congr rfl fun j hj => ?_
    --> i : Fin (n + 2);  x✝ : i ∈ univ;  j : Fin (n + 2);  hj : j ∈ Iio i
    --> ⊢ (g * EE fun x => gau b (x i - x j) * G x) = g * EE fun x => gau b (x 0 - x 1) * G x
    obtain ⟨σ, rfl, rfl⟩ := exists_perm (mem_Iio.1 hj).ne'
    --> σ : Equiv.Perm (Fin (n + 2));  x✝ : σ 0 ∈ univ;  hj : σ 1 ∈ Iio (σ 0)
    --> ⊢ (g * EE fun x => gau b (x (σ 0) - x (σ 1)) * G x) = g * EE fun x => gau b (x 0 - x 1) * G x
    rw [eq_comm, ← EE_perm _ σ]; /-> ⊢ (g * EE fun x => gau b ((x ∘ ⇑σ) 0 - (x ∘ ⇑σ) 1) * G (x ∘ ⇑σ)) = g * … -/ simp only [h σ, comp_apply]
  --> ⊢ (∑ i, ∑ j < i, g * EE fun x => gau b (x 0 - x 1) * G x) = …
  have : (∑ i : Fin (n + 2), (i : ℝ)) * 2 = (n + 2) * (n + 1) := by norm_cast; rw [Fin.sum_univ_eq_sum_range (fun i => i), sum_range_id_mul_two]; /-> ⊢ (n + 2) * (n + 2 - 1) = (n + 2) * (n + 1) -/ rfl
  simp [← sum_mul, ← this]; /-> ⊢ (∑ i, ↑↑i) * (g * EE fun x => gau b (x 0 - x 1) * G x) = (∑ i, ↑↑i) * 2 * (g / 2) * EE fun x => gau b (x 0 - x 1) * G x -/ ring

def uu (k : Fin 3) (M : ℤ) : ℂ := if M = 0 then ζ (EuclideanSpace.single k 1) 1 else -(√2 : ℝ) * ζ (EuclideanSpace.single k 1) (if M = 1 then 0 else 2)
theorem uu_norm (z : ℤ → ℂ) : ∑ k, ‖∑ M ∈ M3, uu k M * z M‖ ^ 2 = ∑ M ∈ M3, ‖z M‖ ^ 2 := by
  simp only [Complex.sq_norm, Complex.normSq_apply]; simp [M3, Fin.sum_univ_three, uu, ζ, co]; ring_nf; simp only [Real.sq_sqrt zero_le_two]; /-> ⊢ 2 * (z 1).re ^ 2 * (1 / 2) + 2 * (z (-1)).re ^ 2 * (1 / 2) + 2 * (z 1).im ^ 2 * (1 / 2) + 2 * (z (-1)).im ^ 2 * (1 / 2) + (z 0).re ^ 2 + (z 0).im ^ 2 = (z 1).re ^ 2 + (z (-1)).re ^ 2 + (z 1).im ^ 2 + (z (-1)).im ^ 2 + (z 0).re ^ 2 + (z 0).im ^ 2 -/ ring
theorem der_ef {d j} (hd : KK ≤ d) (h : j ∈ Sd d) (k) : Der (EuclideanSpace.single k 1) (ef j) fun x => ∑ M ∈ M3, uu k M * ∑ i ∈ Sd d, Am M i j * ef i x := fun x => by
  --> ⊢ HasDerivAt (fun t => ef j (x + t • EuclideanSpace.single k 1)) ((fun x => ∑ M ∈ M3, uu k M * ∑ i ∈ Sd d, ↑(Am M i j) * ef i x) x) 0
  refine ((der_cv _ (eb j) x).const_mul (k0 : ℂ)).congr_deriv ?_
  --> ⊢ ↑k0 * (fun x => ∑ q, ζ (EuclideanSpace.single k 1) q * cv ((dd q) (eb j)) x) x = … x
  trans k0 * ∑ M ∈ M3, uu k M * cv (DM M (eb j)) x
  --> ⊢ … = ↑k0 * ∑ M ∈ M3, uu k M * cv ((DM M) (eb j)) x
  · have : ((√2 : ℝ) : ℂ) ^ 2 = 2 := by norm_cast; /-> ⊢ √2 ^ 2 = 2 -/ simp
    congr 1; simp [M3, DM_eq, uu, Fin.sum_univ_three]; ring_nf; rw [this]; /-> ⊢ ζ (EuclideanSpace.single k 1) 0 * cv ((dd 0) (eb j)) x + ζ (EuclideanSpace.single k 1) 1 * cv ((dd 1) (eb j)) x + ζ (EuclideanSpace.single k 1) 2 * cv ((dd 2) (eb j)) x = ζ (EuclideanSpace.single k 1) 0 * cv ((dd 0) (eb j)) x * 2 * (1 / 2) + ζ (EuclideanSpace.single k 1) 1 * cv ((dd 1) (eb j)) x + ζ (EuclideanSpace.single k 1) 2 * cv ((dd 2) (eb j)) x * 2 * (1 / 2) -/ ring
  --> ⊢ ↑k0 * ∑ M ∈ M3, uu k M * cv ((DM M) (eb j)) x = …
  rw [mul_sum]; refine sum_congr rfl fun M hM => ?_
  --> M : ℤ;  hM : M ∈ M3
  --> ⊢ ↑k0 * (uu k M * cv ((DM M) (eb j)) x) = uu k M * ∑ i ∈ Sd d, ↑(Am M i j) * ef i x
  rw [expand_eb hd (DM_Vd (eb_Vd hd (mem_Sd.1 h).1) hM)]; simp only [ip_DM, cv_sum, cv_smul, mul_sum, ef]; /-> ⊢ ∑ i ∈ Sd d, ↑k0 * (uu k M * (↑(Am M i j) * cv (eb i) x)) = ∑ i ∈ Sd d, uu k M * (↑(Am M i j) * (↑k0 * cv (eb i) x)) -/ exact sum_congr rfl fun _ _ => by ring
theorem der_TF {d} (hd : KK ≤ d) (a b : Tn N) (p : Fin N × Fin 3) : Der (dir p) (TF d a b) fun x => ∑ M ∈ M3, uu p.2 M * TF d (OpA d (Am M) p.1 a) (OpA d (Am M) p.1 b) x := fun x => by
  --> ⊢ HasDerivAt (fun t => TF d a b (x + t • dir p)) ((fun x => ∑ M ∈ M3, uu p.2 M * TF d (OpA d (Am M) p.1 a) (OpA d (Am M) p.1 b) x) x) 0
  have e (κ k : Fin N → Mode) (y : Cf N) (h : ∀ a ≠ p.1, k a = κ a ∧ y a = x a) : PF k y = ef (k p.1) (y p.1) * ∏ a ∈ univ.erase p.1, ef (κ a) (x a) := by
    rw [PF, ← mul_prod_erase _ _ (mem_univ p.1)]; /-> ⊢ ef (k p.1) (y p.1) * ∏ x ∈ univ.erase p.1, ef (k x) (y x) = … -/ exact congrArg _ (prod_congr rfl fun a ha => by simp only [h a (ne_of_mem_erase ha)])
  have e1 (κ) (t : ℝ) := e κ κ (x + t • dir p) (by simp +contextual [dir]); have e2 (κ i) := e κ (update κ p.1 i) x (by simp +contextual)
  --> e1 : ∀ (κ : Fin N → Mode) (t : ℝ), PF κ (x + t • dir p) = ef (κ p.1) ((x + t • dir p) p.1) * ∏ a ∈ univ.erase p.1, ef (κ a) (x a)
  --> e2 : ∀ (κ : Fin N → Mode) (i : Mode), PF (update κ p.1 i) x = ef (update κ p.1 i p.1) (x p.1) * ∏ a ∈ univ.erase p.1, ef (κ a) (x a)
  simp only [TF, e1]; simp only [Pi.add_apply, Pi.smul_apply, dir, Pi.single_eq_same]
  --> ⊢ HasDerivAt (fun t => ∑ x_1 ∈ TS d N, { re := a x_1, im := b x_1 } * (ef (x_1 p.1) (x p.1 + t • EuclideanSpace.single p.2 1) * ∏ a ∈ univ.erase p.1, ef (x_1 a) (x a))) (∑ M ∈ M3, uu p.2 M * ∑ κ ∈ TS d N, { re := OpA d (Am M) p.1 a κ, im := OpA d (Am M) p.1 b κ } * PF κ x) 0
  refine (HasDerivAt.fun_sum fun κ h => ((der_ef hd (mem_TS.1 h p.1) p.2 (x p.1)).mul_const _).const_mul _).congr_deriv ?_
  --> ⊢ ∑ i ∈ TS d N, { re := a i, im := b i } * ((fun x => ∑ M ∈ M3, uu p.2 M * ∑ i_1 ∈ Sd d, ↑(Am M i_1 (i p.1)) * ef i_1 x) (x p.1) * ∏ a ∈ univ.erase p.1, ef (i a) (x a)) = ∑ M ∈ M3, …
  simp only [sum_mul, mul_sum M3]; rw [sum_comm]; refine sum_congr rfl fun M _ => ?_
  --> M : ℤ;  x✝ : M ∈ M3
  --> ⊢ ∑ x_1 ∈ TS d N, { re := a x_1, im := b x_1 } * ((uu p.2 M * ∑ i ∈ Sd d, ↑(Am M i (x_1 p.1)) * ef i (x p.1)) * ∏ a ∈ univ.erase p.1, ef (x_1 a) (x a)) = …
  refine Eq.trans ?_ ((sum_upd d p.1 fun κ j => uu p.2 M * (Am M (κ p.1) j * (⟨a (update κ p.1 j), b (update κ p.1 j)⟩ : ℂ) * PF κ x)).trans ?_)
  --> ⊢ … = ∑ κ ∈ TS d N, ∑ b_1 ∈ Sd d, uu p.2 M * (↑(Am M (update κ p.1 b_1 p.1) (κ p.1)) * { re := a (update (update κ p.1 b_1) p.1 (κ p.1)), im := b (update (update κ p.1 b_1) p.1 (κ p.1)) } * PF (update κ p.1 b_1) x)
  · simp only [e2, update_self, update_idem, update_eq_self, mul_sum, sum_mul]; /-> ⊢ ∑ x_1 ∈ TS d N, ∑ i ∈ Sd d, { re := a x_1, im := b x_1 } * (uu p.2 M * (↑(Am M i (x_1 p.1)) * ef i (x p.1)) * …) = ∑ x_1 ∈ TS d N, ∑ x_2 ∈ Sd d, uu p.2 M * (↑(Am M x_2 (x_1 p.1)) * { re := a x_1, im := b x_1 } * (ef x_2 (x p.1) * ∏ a ∈ univ.erase p.1, ef (x_1 a) (x a))) -/ exact sum_congr rfl fun _ _ => sum_congr rfl fun _ _ => by ring
  --> ⊢ ∑ κ ∈ TS d N, ∑ b_1 ∈ Sd d, uu p.2 M * (↑(Am M (κ p.1) b_1) * { re := a (update κ p.1 b_1), im := b (update κ p.1 b_1) } * PF κ x) = …
  · simp only [← mul_sum, ← sum_mul]; congr! 3; /-> x✝ : Fin N → Mode;  a✝ : x✝ ∈ TS d N  ⊢ ∑ i ∈ Sd d, ↑(Am M (x✝ p.1) i) * { re := a (update x✝ p.1 i), im := b (update x✝ p.1 i) } = { re := OpA d (Am M) p.1 a x✝, im := OpA d (Am M) p.1 b x✝ } -/ simp [Complex.ext_iff, OpA]

theorem TF_energy {d} (hd : KK ≤ d) (E) {a b : Tn (n + 2)} (ha : Sy a) (hb : Sy b) {P Q : NP (n + 2)} (h : ∀ x, TF d a b x = ⟨ev P x, ev Q x⟩) :
    qf gg (bb 1) E (ev P) (fun p => ev (pderiv p P)) + qf gg (bb 1) E (ev Q) (fun p => ev (pderiv p Q)) = qq d E a a + qq d E b b ∧
    ∑ k, EE (fun x => (∑ i, ev (pderiv (i, k) P) x) ^ 2) + ∑ k, EE (fun x => (∑ i, ev (pderiv (i, k) Q) x) ^ 2) = com d a + com d b := by
  have ns (u v : ℝ) : ‖(⟨u, v⟩ : ℂ)‖ ^ 2 = u ^ 2 + v ^ 2 := by rw [Complex.sq_norm]; /-> ⊢ Complex.normSq { re := u, im := v } = u ^ 2 + v ^ 2 -/ simp [sq]
  have D (p x) := (der_TF hd a b p).unique (g' := fun x => ⟨ev (pderiv p P) x, ev (pderiv p Q) x⟩) (fun x => by
    --> p : Fin (n + 2) × Fin 3;  x✝ x : Cf (n + 2)
    --> ⊢ HasDerivAt (fun t => TF d a b (x + t • dir p)) ((fun x => { re := ev ((pderiv p) P) x, im := ev ((pderiv p) Q) x }) x) 0
    simp only [h, Complex.mk_eq_add_mul_I]; exact (der_ev p P x).ofReal_comp.add ((der_ev p Q x).ofReal_comp.mul_const _)) x
  --> D : ∀ (p : Fin (n + 2) × Fin 3) (x : Cf (n + 2)), ∑ M ∈ M3, uu p.2 M * TF d (OpA d (Am M) p.1 a) (OpA d (Am M) p.1 b) x = { re := ev ((pderiv p) P) x, im := ev ((pderiv p) Q) x }
  have key (u v : Fin 3 → Cf (n + 2) → ℝ) (f g : ℤ → Tn (n + 2)) (tu : ∀ k, Tame (u k)) (tv : ∀ k, Tame (v k)) (e : ∀ k x, ∑ M ∈ M3, uu k M * TF d (f M) (g M) x = ⟨u k x, v k x⟩) :
      ∑ k, EE (fun x => u k x ^ 2) + ∑ k, EE (fun x => v k x ^ 2) = ∑ M ∈ M3, dot d (f M) (f M) + ∑ M ∈ M3, dot d (g M) (g M) := by
    simp only [← sum_add_distrib, ← TF_norm, ← EE_add ((tu _).pow 2) ((tv _).pow 2), ← ns, ← e]
    --> ⊢ (∑ x, EE fun x_1 => ‖∑ M ∈ M3, uu x M * TF d (f M) (g M) x_1‖ ^ 2) = ∑ x ∈ M3, EE fun x_1 => ‖TF d (f x) (g x) x_1‖ ^ 2
    rw [← EE_sum _ (by fun_prop), ← EE_sum _ (by fun_prop)]; /-> ⊢ (EE fun x => ∑ i, ‖∑ M ∈ M3, uu i M * TF d (f M) (g M) x‖ ^ 2) = EE fun x => ∑ i ∈ M3, ‖TF d (f i) (g i) x‖ ^ 2 -/ simp only [uu_norm]
  refine ⟨?_, key (fun k x => ∑ i, ev (pderiv (i, k) P) x) (fun k x => ∑ i, ev (pderiv (i, k) Q) x) (fun M => Op d (Am M) a) (fun M => Op d (Am M) b) (by fun_prop) (by fun_prop) fun k x => ?_⟩; swap
  --> k : Fin 3;  x : Cf (n + 2)
  --> ⊢ ∑ M ∈ M3, uu k M * TF d (Op d (Am M) a) (Op d (Am M) b) x = { re := ∑ i, ev ((pderiv (i, k)) P) x, im := ∑ i, ev ((pderiv (i, k)) Q) x }
  · unfold Op; simp only [← TF_sum, mul_sum]; rw [sum_comm]; refine (sum_congr rfl fun i _ => D (i, k) x).trans ?_; /-> ⊢ ∑ i, { re := ev ((pderiv (i, k)) P) x, im := ev ((pderiv (i, k)) Q) x } = … -/ simp [Complex.ext_iff]
  --> ⊢ ((qf gg (bb 1) E (ev P) fun p => ev ((pderiv p) P)) + qf gg (bb 1) E (ev Q) fun p => ev ((pderiv p) Q)) = qq d E a a + qq d E b b
  have k1 := sum_congr (s₁ := univ) rfl fun i _ => key (fun k => ev (pderiv (i, k) P)) (fun k => ev (pderiv (i, k) Q)) (fun M => OpA d (Am M) i a) (fun M => OpA d (Am M) i b) (fun _ => tame_ev _) (fun _ => tame_ev _) fun k => D (i, k)
  --> k1 : ∑ i, ((∑ k, EE fun x => ev ((pderiv (i, k)) P) x ^ 2) + ∑ k, EE fun x => ev ((pderiv (i, k)) Q) x ^ 2) = ∑ i, (∑ M ∈ M3, dot d (OpA d (Am M) i a) (OpA d (Am M) i a) + ∑ M ∈ M3, dot d (OpA d (Am M) i b) (OpA d (Am M) i b))
  have k2 {a : Tn (n + 2)} (h : Sy a) (i) : ∑ M ∈ M3, dot d (OpA d (Am M) i a) (OpA d (Am M) i a) = 2 * B1 d H1 a a := by
    simp only [B1, mul_sum, H1_sq hd]; rw [sum_comm]; refine sum_congr rfl fun M _ => ?_
    --> M : ℤ;  x✝ : M ∈ M3  ⊢ … = ∑ x ∈ TS d (n + 1), ∑ i ∈ Sd d, (∑ k ∈ Sd d, Am M i k * s1 a x k) ^ 2
    rw [dot, ← sum_perm d (Equiv.swap 0 i), sum_cons']; /-> ⊢ ∑ r ∈ TS d (n + 1), ∑ i_1 ∈ Sd d, OpA d (Am M) i a (Fin.cons i_1 r ∘ ⇑(Equiv.swap 0 i)) * OpA d (Am M) i a (Fin.cons i_1 r ∘ ⇑(Equiv.swap 0 i)) = … -/ simp [OpA, h.upd, Fin.update_cons_zero, sq]
  simp only [k2 ha, k2 hb, sum_add_distrib, sum_const, card_univ, Fintype.card_fin, nsmul_eq_mul] at k1
  --> k1 : ((∑ x, ∑ k, EE fun x_1 => ev ((pderiv (x, k)) P) x_1 ^ 2) + ∑ x, ∑ k, EE fun x_1 => ev ((pderiv (x, k)) Q) x_1 ^ 2) = ↑(n + 2) * (2 * B1 d H1 a a) + ↑(n + 2) * (2 * B1 d H1 b b)
  have v := EE_Vi (G := fun x => ‖TF d a b x‖ ^ 2) (by fun_prop) (fun σ x => by simp only [TF_perm, ha σ, hb σ]) gg (bb 1); rw [TF_pot] at v
  --> v : (EE fun x => Vi gg (bb 1) x * ‖TF d a b x‖ ^ 2) = (↑n + 2) * (↑n + 1) * (gg / 2) * (B2 d (wk 1) a a + B2 d (wk 1) b b)
  have w (c : ℝ) : EE (fun x => (c + Vi gg (bb 1) x) * ev P x ^ 2) + EE (fun x => (c + Vi gg (bb 1) x) * ev Q x ^ 2) = c * (dot d a a + dot d b b) + EE fun x => Vi gg (bb 1) x * ‖TF d a b x‖ ^ 2 := by
    rw [← TF_norm, ← EE_mul, ← EE_add (by fun_prop) (by fun_prop), ← EE_add (by fun_prop) (by fun_prop)]; /-> ⊢ (EE fun x => (c + Vi gg (bb 1) x) * ev P x ^ 2 + (c + Vi gg (bb 1) x) * ev Q x ^ 2) = EE fun x => c * ‖TF d a b x‖ ^ 2 + Vi gg (bb 1) x * ‖TF d a b x‖ ^ 2 -/ exact EE_congr fun x => by rw [h, ns]; /-> x : Cf (n + 2)  ⊢ … = c * (ev P x ^ 2 + ev Q x ^ 2) + Vi gg (bb 1) x * (ev P x ^ 2 + ev Q x ^ 2) -/ ring
  unfold qf qq; rw [add_add_add_comm, w, v]; simp only [Fintype.sum_prod_type]; push_cast at k1 ⊢; /-> k1 : … = (↑n + 2) * (2 * B1 d H1 a a) + (↑n + 2) * (2 * B1 d H1 b b)  ⊢ (long) -/ linarith

@[simp] theorem ev_zero (x : Cf N) : ev 0 x = 0 := map_zero _
theorem TF_poly (d) (a b : Tn N) : ∃ P Q : NP N, ∀ x, TF d a b x = ⟨ev P x, ev Q x⟩ := by
  have c (z : ℂ) : ∃ P Q : NP N, ∀ x, z = ⟨ev P x, ev Q x⟩ := ⟨C z.re, C z.im, by simp⟩
  let S : Subsemiring (Cf N → ℂ) :=
    { carrier := {f | ∃ P Q : NP N, ∀ x, f x = ⟨ev P x, ev Q x⟩}
      zero_mem' := c 0
      one_mem' := c 1
      add_mem' := fun ⟨P, Q, h⟩ ⟨U, V, g⟩ => ⟨P + U, Q + V, by simp [h, g, Complex.ext_iff]⟩
      mul_mem' := fun ⟨P, Q, h⟩ ⟨U, V, g⟩ => ⟨P * U - Q * V, P * V + Q * U, by simp [h, g, Complex.ext_iff]⟩ }
  have m (i : Fin N) (P : P3) : (fun x => cv P (x i)) ∈ S := by
    induction P using MvPolynomial.induction_on with
    --> a : ℝ  ⊢ (fun x => cv (C a) (x i)) ∈ S
    | C a => simp only [cv, aeval_C]; /-> ⊢ (fun x => (algebraMap ℝ ℂ) a) ∈ S -/ exact c _
    --> p q : MvPolynomial (Fin 3) ℝ;  hp : (fun x => cv p (x i)) ∈ S;  hq : (fun x => cv q (x i)) ∈ S
    --> ⊢ (fun x => cv (p + q) (x i)) ∈ S
    | add p q hp hq => simp only [cv_add]; /-> ⊢ (fun x => cv p (x i) + cv q (x i)) ∈ S -/ exact S.add_mem hp hq
    | mul_X p q hp =>
      --> p : MvPolynomial (Fin 3) ℝ;  q : Fin 3;  hp : (fun x => cv p (x i)) ∈ S
      --> ⊢ (fun x => cv (p * X q) (x i)) ∈ S
      simp only [cv_mul]; refine S.mul_mem hp (y := fun x => cv (X q) (x i)) ⟨∑ k, (ζ (EuclideanSpace.single k 1) q).re • X (i, k), ∑ k, (ζ (EuclideanSpace.single k 1) q).im • X (i, k), fun x => ?_⟩
      --> x : Cf N
      --> ⊢ (fun x => cv (X q) (x i)) x = { re := ev (∑ k, (ζ (EuclideanSpace.single k 1) q).re • X (i, k)) x, im := ev (∑ k, (ζ (EuclideanSpace.single k 1) q).im • X (i, k)) x }
      apply Complex.ext <;> fin_cases q <;> simp [Fin.sum_univ_three, ζ, co] <;> ring
  obtain ⟨P, Q, h⟩ := S.sum_mem (t := TS d N) fun κ _ => S.mul_mem (x := fun _ => ⟨a κ, b κ⟩) (c _) (S.prod_mem (t := univ) fun i _ => S.mul_mem (x := fun _ => k0) (c _) (m i (eb (κ i))))
  --> P Q : NP N
  --> h : ∀ (x : Cf N), (∑ i ∈ TS d N, (fun x => { re := a i, im := b i }) * ∏ i_1, (fun x => ↑k0) * fun x => cv (eb (i i_1)) (x i_1)) x = { re := ev P x, im := ev Q x }
  exact ⟨P, Q, fun x => by rw [← h]; /-> x : Cf N  ⊢ TF d a b x = (∑ i ∈ TS d N, (fun x => { re := a i, im := b i }) * ∏ i_1, (fun x => ↑k0) * fun x => cv (eb (i i_1)) (x i_1)) x -/ simp only [TF, PF, ef, Finset.sum_apply, Pi.mul_apply, Finset.prod_apply]⟩

theorem good {d E} (hN : NN = n + 2) (hd : KK ≤ d) (hE : ∀ φ, IsState (n + 2) φ → E ≤ energy (Vt gg (bb 1)) φ) : Good n d E := by
  refine ⟨hN, hd, wp d, fun c h => ?_⟩
  --> c : Tn (n + 2);  h : Sy c  ⊢ com d c ≤ 2 * (↑n + 2) * qq d E c c
  obtain ⟨P, Q, e⟩ := TF_poly d c c
  --> P Q : NP (n + 2);  e : ∀ (x : Cf (n + 2)), TF d c c x = { re := ev P x, im := ev Q x }
  obtain ⟨e1, e2⟩ := TF_energy hd E h h e
  --> e1 : ((qf gg (bb 1) E (ev P) fun p => ev ((pderiv p) P)) + qf gg (bb 1) E (ev Q) fun p => ev ((pderiv p) Q)) = qq d E c c + qq d E c c
  --> e2 : ((∑ k, EE fun x => (∑ i, ev ((pderiv (i, k)) P) x) ^ 2) + ∑ k, EE fun x => (∑ i, ev ((pderiv (i, k)) Q) x) ^ 2) = com d c + com d c
  have s (σ : Equiv.Perm _) (x) : ev P (x ∘ σ) = ev P x ∧ ev Q (x ∘ σ) = ev Q x := by simpa [h σ, e] using TF_perm d c c σ x
  have := add_le_add (poly_com (by simp) hE (P := P) fun σ => ev_inj fun x => by rw [ev_ren, (s σ x).1]) (poly_com (by simp) hE (P := Q) fun σ => ev_inj fun x => by rw [ev_ren, (s σ x).2])
  --> this : ((1 / (2 * ↑(n + 2)) * ∑ k, EE fun x => (∑ i, ev ((pderiv (i, k)) P) x) ^ 2) + 1 / (2 * ↑(n + 2)) * ∑ k, EE fun x => (∑ i, ev ((pderiv (i, k)) Q) x) ^ 2) ≤ (qf gg (bb 1) E (ev P) fun p => ev ((pderiv p) P)) + qf gg (bb 1) E (ev Q) fun p => ev ((pderiv p) Q)
  rw [← mul_add, e1, e2, one_div, inv_mul_le_iff₀ (by positivity)] at this; push_cast at this; /-> this : com d c + com d c ≤ 2 * (↑n + 2) * (qq d E c c + qq d E c c) -/ linarith

theorem poly_TF {P : NP N} (h : ∀ σ, ren σ P = P) : ∃ (d : ℕ) (a b : Tn N), KK ≤ d ∧ Sy a ∧ Sy b ∧ ∀ x, TF d a b x = ev P x := by
  let S (d) : Submodule ℂ (Cf N → ℂ) := .span ℂ (PF '' TS d N)
  have v (P : P3) : ∀ᶠ d in Filter.atTop, P ∈ Vd d := by
    induction P using MvPolynomial.induction_on with
    --> P : NP N;  h : ∀ (σ : Equiv.Perm (Fin N)), (ren σ) P = P;  a : ℝ
    --> ⊢ ∀ᶠ (d : ℕ) in Filter.atTop, C a ∈ Vd d
    | C a => filter_upwards [Filter.eventually_gt_atTop 0] with d h; rw [show (C a : P3) = a • Y 0 0 by simp [Y, smul_eq_C_mul], Y_eq]; /-> d : ℕ;  h : 0 < d  ⊢ a • (ν 0 0)⁻¹ • RY 0 0 0 ∈ Vd d -/ exact Submodule.smul_mem _ _ (Submodule.smul_mem _ _ (RY_Vd _ h))
    --> P : NP N;  h : ∀ (σ : Equiv.Perm (Fin N)), (ren σ) P = P;  p q : MvPolynomial (Fin 3) ℝ
    --> hp : ∀ᶠ (d : ℕ) in Filter.atTop, p ∈ Vd d;  hq : ∀ᶠ (d : ℕ) in Filter.atTop, q ∈ Vd d
    --> ⊢ ∀ᶠ (d : ℕ) in Filter.atTop, p + q ∈ Vd d
    | add p q hp hq => filter_upwards [hp, hq] with d using add_mem
    --> P : NP N;  h : ∀ (σ : Equiv.Perm (Fin N)), (ren σ) P = P;  p : MvPolynomial (Fin 3) ℝ;  q : Fin 3
    --> hp : ∀ᶠ (d : ℕ) in Filter.atTop, p ∈ Vd d  ⊢ ∀ᶠ (d : ℕ) in Filter.atTop, p * X q ∈ Vd d
    | mul_X p q hp => obtain ⟨e, he⟩ := hp.exists; /-> e : ℕ;  he : p ∈ Vd e -/ filter_upwards [Filter.eventually_gt_atTop e] with d h using Vd_mono h (mul_comm p _ ▸ Vd_X he q)
  have key (P : NP N) : ∀ U : Fin N → P3, ∀ᶠ d in Filter.atTop, (fun x => (ev P x : ℂ) * ∏ a, cv (U a) (x a)) ∈ S d := by
    induction P using MvPolynomial.induction_on with
    | C r =>
      --> h : ∀ (σ : Equiv.Perm (Fin N)), (ren σ) P = P;  r : ℝ
      --> ⊢ ∀ (U : Fin N → P3), ∀ᶠ (d : ℕ) in Filter.atTop, (fun x => ↑(ev (C r) x) * ∏ a, cv (U a) (x a)) ∈ S d
      intro U; filter_upwards [Filter.eventually_all.2 fun a => v (U a), Filter.eventually_ge_atTop KK] with d h hd
      --> U : Fin N → P3;  d : ℕ;  h : ∀ (i : Fin N), U i ∈ Vd d;  hd : KK ≤ d
      have z : (k0 : ℂ) ≠ 0 := Complex.ofReal_ne_zero.2 (by unfold k0; /-> ⊢ √(√Real.pi ^ 3)⁻¹ ≠ 0 -/ positivity)
      have e (a x) : cv (U a) x = ∑ i ∈ Sd d, (ip (eb i) (U a) / k0 : ℂ) * ef i x := by
        conv_lhs => rw [expand_eb hd (h a)]
        --> ⊢ cv (∑ i ∈ Sd d, (ip (eb i)) (U a) • eb i) x = ∑ i ∈ Sd d, ↑((ip (eb i)) (U a)) / ↑k0 * ef i x
        simp only [cv_sum, cv_smul, ef, ← mul_assoc, div_mul_cancel₀ _ z]
      convert (S d).smul_mem (r : ℂ) ((S d).sum_mem (t := TS d N) fun κ hκ => (S d).smul_mem (∏ a, (ip (eb (κ a)) (U a) / k0 : ℂ)) (Submodule.subset_span ⟨κ, hκ, rfl⟩)) with x
      --> x : Cf N
      --> ⊢ ↑(ev (C r) x) * ∏ a, cv (U a) (x a) = (↑r • ∑ i ∈ TS d N, (∏ a, ↑((ip (eb (i a))) (U a)) / ↑k0) • PF i) x
      simp only [ev_C, e, prod_univ_sum, prod_mul_distrib, Pi.smul_apply, Finset.sum_apply, smul_eq_mul, PF, TS]
    --> h : ∀ (σ : Equiv.Perm (Fin N)), (ren σ) P = P;  p q : MvPolynomial (Fin N × Fin 3) ℝ
    --> hp : ∀ (U : Fin N → P3), ∀ᶠ (d : ℕ) in Filter.atTop, (fun x => ↑(ev p x) * ∏ a, cv (U a) (x a)) ∈ S d
    --> hq : ∀ (U : Fin N → P3), ∀ᶠ (d : ℕ) in Filter.atTop, (fun x => ↑(ev q x) * ∏ a, cv (U a) (x a)) ∈ S d
    --> ⊢ ∀ (U : Fin N → P3), ∀ᶠ (d : ℕ) in Filter.atTop, (fun x => ↑(ev (p + q) x) * ∏ a, cv (U a) (x a)) ∈ S d
    | add p q hp hq => intro U; filter_upwards [hp U, hq U] with d a b; convert add_mem a b using 1; ext; /-> U : Fin N → P3;  d : ℕ;  a : (fun x => ↑(ev p x) * ∏ a, cv (U a) (x a)) ∈ S d;  b : (fun x => ↑(ev q x) * ∏ a, cv (U a) (x a)) ∈ S d;  x✝ : Cf N  ⊢ ↑(ev (p + q) x✝) * ∏ a, cv (U a) (x✝ a) = ((fun x => ↑(ev p x) * ∏ a, cv (U a) (x a)) + fun x => ↑(ev q x) * ∏ a, cv (U a) (x a)) x✝ -/ simp [add_mul]
    | mul_X p j hp =>
      --> h : ∀ (σ : Equiv.Perm (Fin N)), (ren σ) P = P;  p : MvPolynomial (Fin N × Fin 3) ℝ;  j : Fin N × Fin 3
      --> hp : ∀ (U : Fin N → P3), ∀ᶠ (d : ℕ) in Filter.atTop, (fun x => ↑(ev p x) * ∏ a, cv (U a) (x a)) ∈ S d
      --> ⊢ ∀ (U : Fin N → P3), ∀ᶠ (d : ℕ) in Filter.atTop, (fun x => ↑(ev (p * X j) x) * ∏ a, cv (U a) (x a)) ∈ S d
      intro U
      --> U : Fin N → P3
      obtain ⟨w, hw⟩ : ∃ w : Fin 3 → ℂ, ∀ x, co x j.2 = ∑ q, w q * ζ x q := ⟨![![1, 0, -1], ![Complex.I, 0, Complex.I], ![0, 1, 0]] j.2, fun x => by
        --> x : Space  ⊢ ↑(co x j.2) = ∑ q, ![![1, 0, -1], ![Complex.I, 0, Complex.I], ![0, 1, 0]] j.2 q * ζ x q
        generalize j.2 = k; /-> k : Fin 3  ⊢ ↑(co x k) = ∑ q, ![![1, 0, -1], ![Complex.I, 0, Complex.I], ![0, 1, 0]] k q * ζ x q -/ apply Complex.ext <;> fin_cases k <;> simp [Fin.sum_univ_three, ζ] <;> ring⟩
      filter_upwards [Filter.eventually_all.2 fun q : Fin 3 => hp fun a => U a * if a = j.1 then X q else 1] with d h
      --> d : ℕ
      --> h : ∀ (i : Fin 3), (fun x => ↑(ev p x) * ∏ a, cv (U a * if a = j.1 then X i else 1) (x a)) ∈ S d
      convert (S d).sum_mem (t := univ) fun q _ => (S d).smul_mem (w q) (h q) using 1; ext x
      --> x : Cf N  ⊢ … = (∑ i, w i • fun x => ↑(ev p x) * ∏ a, cv (U a * if a = j.1 then X i else 1) (x a)) x
      simp only [cv_mul, prod_mul_distrib, apply_ite cv, ite_apply]; simp [hw, Fin.sum_univ_three]; /-> ⊢ ↑(ev p x) * (w 0 * ζ (x j.1) 0 + w 1 * ζ (x j.1) 1 + w 2 * ζ (x j.1) 2) * ∏ a, cv (U a) (x a) = w 0 * (↑(ev p x) * ((∏ a, cv (U a) (x a)) * ζ (x j.1) 0)) + w 1 * (↑(ev p x) * ((∏ a, cv (U a) (x a)) * ζ (x j.1) 1)) + w 2 * (↑(ev p x) * ((∏ a, cv (U a) (x a)) * ζ (x j.1) 2)) -/ ring
  obtain ⟨d, m, hd⟩ := ((key P 1).and (Filter.eventually_ge_atTop KK)).exists
  --> d : ℕ;  m : (fun x => ↑(ev P x) * ∏ a, cv (1 a) (x a)) ∈ S d;  hd : KK ≤ d
  obtain ⟨c, hc⟩ := (Submodule.mem_span_image_finset_iff_exists_fun' ℂ).1 m
  --> c : (Fin N → Mode) → ℂ;  hc : ∑ i ∈ TS d N, c i • PF i = fun x => ↑(ev P x) * ∏ a, cv (1 a) (x a)
  refine ⟨d, fun κ => ∑ σ : Equiv.Perm (Fin N), (c (κ ∘ σ) / N.factorial).re, fun κ => ∑ σ : Equiv.Perm (Fin N), (c (κ ∘ σ) / N.factorial).im, hd,
    fun σ κ => Equiv.sum_comp (Equiv.mulLeft σ) fun σ => (c (κ ∘ σ) / N.factorial).re, fun σ κ => Equiv.sum_comp (Equiv.mulLeft σ) fun σ => (c (κ ∘ σ) / N.factorial).im, fun x => ?_⟩
  --> x : Cf N
  --> ⊢ TF d (fun κ => ∑ σ, (c (κ ∘ ⇑σ) / ↑N.factorial).re) (fun κ => ∑ σ, (c (κ ∘ ⇑σ) / ↑N.factorial).im) x = ↑(ev P x)
  have e (x) : TF d (fun κ => (c κ / N.factorial).re) (fun κ => (c κ / N.factorial).im) x = ev P x / N.factorial := by
    simp only [TF, Complex.eta, div_mul_eq_mul_div, ← sum_div]; congr 1; /-> ⊢ ∑ i ∈ TS d N, c i * PF i x = ↑(ev P x) -/ simpa using congrFun hc x
  rw [← TF_sum, sum_congr rfl fun σ _ => (TF_perm d _ _ σ x).symm.trans (e _)]; /-> ⊢ ∑ σ, ↑(ev P (x ∘ ⇑σ)) / ↑N.factorial = ↑(ev P x) -/ simp [← ev_ren, h, Fintype.card_perm, mul_div_cancel₀, Nat.factorial_ne_zero]
end BEC
end

/-! ## The occupation of an orbital -/
noncomputable section
namespace BEC
open MeasureTheory Finset Numerics Function
variable {N n : ℕ}

def occ (u : Space → ℝ) (ψ : Cf (N + 1) → ℝ) : ℝ := ∫ x, u (x 0) * ψ x * ∫ r, u r * ψ (update x 0 r)
def ten {𝕜 : Type*} [Mul 𝕜] (u : Space → 𝕜) (g : Cf N → 𝕜) (x : Cf (N + 1)) : 𝕜 := u (x 0) * g (Fin.tail x)
theorem ten_int {𝕜 : Type*} [RCLike 𝕜] (u : Space → 𝕜) (g : Cf N → 𝕜) : ∫ x, ten u g x = (∫ x, u x) * ∫ y, g y :=
  ((eC_mp N).integral_comp' fun z => u z.1 * g z.2).trans (integral_prod_mul u g)
theorem ten_ible {𝕜 : Type*} [RCLike 𝕜] {u : Space → 𝕜} {g : Cf N → 𝕜} (a : Integrable u) (b : Integrable g) : Integrable (ten u g) :=
  (eC_mp N).integrable_comp_of_integrable (a.mul_prod b)
theorem ten_sq (u : Space → ℝ) (g : Cf N → ℝ) (x) : ten u g x ^ 2 = ten (u · ^ 2) (g · ^ 2) x := mul_pow ..
theorem ten_mem {u : Space → ℝ} {g : Cf N → ℝ} (a : MemLp u 2) (b : MemLp g 2) : MemLp (ten u g) 2 :=
  (memLp_two_iff_integrable_sq (f := ten u g) ((a.1.comp_fst.mul b.1.comp_snd).comp_measurePreserving (eC_mp N))).2 (by simp only [ten_sq]; /-> ⊢ Integrable (fun x => ten (fun x => u x ^ 2) (fun x => g x ^ 2) x) volume -/ exact ten_ible a.integrable_sq b.integrable_sq)
theorem occ_eq {u : Space → ℝ} {ψ} (h : IsState (N + 1) ψ) (cu : Continuous u) (mu : MemLp u 2) :
    ∃ g : Cf N → ℝ, MemLp g 2 ∧ occ u ψ = (∫ y, g y ^ 2) ∧ ∀ χ, MemLp χ 2 → ∫ x, ten u χ x * ψ x = ∫ y, χ y * g y := by
  let g (y : Cf N) := ∫ r, u r * ψ (Fin.cons r y)
  have cψ := h.1.continuous
  --> cψ : Continuous ψ
  have mg : MemLp g 2 := by
    refine Continuous.memLp_of_hasCompactSupport (continuousOn_univ.1 (continuousOn_integral_of_compact_support (h.2.1.image (continuous_apply 0))
      (Continuous.continuousOn (by unfold uncurry; fun_prop)) fun y r _ e => ?_)) (.intro (h.2.1.image (f := Fin.tail) (by fun_prop)) fun y e => ?_)
    --> y : Cf N;  r : Space;  x✝ : y ∈ Set.univ;  e : r ∉ (fun p => p 0) '' tsupport ψ
    --> ⊢ u r * ψ (Fin.cons r y) = 0
    · rw [image_eq_zero_of_notMem_tsupport (f := ψ) fun m => e ⟨_, m, by simp⟩, mul_zero]
    --> y : Cf N;  e : y ∉ Fin.tail '' tsupport ψ  ⊢ g y = 0
    · simp [g, fun r => image_eq_zero_of_notMem_tsupport (f := ψ) (x := Fin.cons r y) fun m => e ⟨_, m, by simp⟩]
  have k (χ) (m : MemLp χ 2) : ∫ x, ten u χ x * ψ x = ∫ y, χ y * g y := by
    have i := (eC_mp N).symm.integrable_comp_of_integrable ((ten_mem mu m).integrable_mul (cψ.memLp_of_hasCompactSupport (p := 2) h.2.1))
    --> i : Integrable ((ten u χ * ψ) ∘ ⇑(eC N).symm) (volume.prod volume)
    rw [← (eC_mp N).symm.integral_comp']; refine (integral_prod_symm _ i).trans ?_
    --> ⊢ ∫ (y : Cf N) (x : Space), ((ten u χ * ψ) ∘ ⇑(eC N).symm) (x, y) = ∫ (y : Cf N), χ y * g y
    simp only [g, ← integral_const_mul]; congr! 4 with y r
    --> y : Cf N;  x✝ : Space  ⊢ ((ten u χ * ψ) ∘ ⇑(eC N).symm) (x✝, y) = χ y * (u x✝ * ψ (Fin.cons x✝ y))
    simp [eC, ten, Fin.consEquiv]; /-> ⊢ u x✝ * χ y * ψ (Fin.cons x✝ y) = χ y * (u x✝ * ψ (Fin.cons x✝ y)) -/ ring
  refine ⟨g, mg, ?_, k⟩
  --> ⊢ occ u ψ = ∫ (y : Cf N), g y ^ 2
  simp only [sq]; rw [← k g mg, occ]; congr 1; ext x
  --> x : Cf (N + 1)  ⊢ u (x 0) * ψ x * ∫ (r : Space), u r * ψ (update x 0 r) = ten u g x * ψ x
  have (r : Space) : update x 0 r = Fin.cons r (Fin.tail x) := by rw [← Fin.update_cons_zero (x 0), Fin.cons_self_tail]
  simp only [ten, g, this]; /-> ⊢ u (x 0) * ψ x * ∫ (r : Space), u r * ψ (Fin.cons r (Fin.tail x)) = (u (x 0) * ∫ (r : Space), u r * ψ (Fin.cons r (Fin.tail x))) * ψ x -/ ring
theorem amgm {X : Type*} [MeasurableSpace X] {μ : Measure X} {f g : X → ℝ} (a : MemLp f 2 μ) (b : MemLp g 2 μ) (t : ℝ) :
    2 * t * ∫ x, f x * g x ∂μ ≤ t ^ 2 * ∫ x, f x ^ 2 ∂μ + ∫ x, g x ^ 2 ∂μ := by
  rw [← integral_const_mul, ← integral_const_mul, ← integral_add (a.integrable_sq.const_mul _) b.integrable_sq]
  --> ⊢ ∫ (a : X), 2 * t * (f a * g a) ∂μ ≤ ∫ (a : X), t ^ 2 * f a ^ 2 + g a ^ 2 ∂μ
  exact integral_mono ((a.integrable_mul b).const_mul _) ((a.integrable_sq.const_mul _).add b.integrable_sq) fun x => by dsimp only; /-> x : X  ⊢ 2 * t * (f x * g x) ≤ t ^ 2 * f x ^ 2 + g x ^ 2 -/ linarith [sq_nonneg (t * f x - g x)]
theorem near {f g h : Cf N → ℝ} (a : MemLp f 2) (b : MemLp g 2) (c : MemLp h 2) {t : ℝ} (t0 : 0 < t) (e : ∫ x, (g x - h x) ^ 2 ≤ t ^ 2) :
    |(∫ x, f x * g x) - ∫ x, f x * h x| ≤ t * ((∫ x, f x ^ 2) + 1) / 2 := by
  have i : ∫ x, f x * (g x - h x) = (∫ x, f x * g x) - ∫ x, f x * h x := by simp only [mul_sub]; /-> ⊢ ∫ (x : Cf N), f x * g x - f x * h x = (∫ (x : Cf N), f x * g x) - ∫ (x : Cf N), f x * h x -/ exact integral_sub (a.integrable_mul b) (a.integrable_mul c)
  have p := amgm a (b.sub c); simp only [Pi.sub_apply, i] at p
  --> p : ∀ (t : ℝ), 2 * t * ((∫ (x : Cf N), f x * g x) - ∫ (x : Cf N), f x * h x) ≤ (t ^ 2 * ∫ (x : Cf N), f x ^ 2) + ∫ (x : Cf N), (g x - h x) ^ 2
  exact abs_le.2 ⟨le_of_mul_le_mul_left (a := t) (by linarith [p (-t)]) t0, le_of_mul_le_mul_left (a := t) (by linarith [p t]) t0⟩

@[fun_prop] theorem Tame.re {V : Type*} [NormedAddCommGroup V] {f : V → ℂ} (h : Tame f) : Tame fun x => (f x).re := (tame_of_le Complex.continuous_re Complex.abs_re_le_norm).comp h
def RF (d : ℕ) (a b : Tn N) (x : Cf N) : ℝ := (TF d a b x).re * Ga x
theorem RF_mem (d) (a b : Tn N) : MemLp (RF d a b) 2 := (tame_TF d a b).re.mem
theorem RF_sq (d) (a b : Tn N) : ∫ x, RF d a b x ^ 2 ≤ dot d a a + dot d b b := by
  rw [← TF_norm]; refine le_of_eq_of_le ?_ (EE_mono (f := fun x => (TF d a b x).re ^ 2) (by fun_prop) (by fun_prop) fun x => sq_le_sq.2 (by simpa using Complex.abs_re_le_norm _))
  --> ⊢ ∫ (x : Cf N), RF d a b x ^ 2 = EE fun x => (TF d a b x).re ^ 2
  simp only [EE, RF, Ga_sq, mul_pow, mul_comm]
theorem ef_real (x) : (ef (sm 0) x).im = 0 := by
  have := congrArg Complex.im (cv_cj (eb (sm 0)) x); simp [cj_eb, sn] at this; simp [ef]; right; /-> this : (cv (eb { l := 0, n := 0, m := 0 }) x).im = -(cv (eb (sm 0)) x).im  ⊢ (cv (eb (sm 0)) x).im = 0 -/ linarith
theorem state_TF (E) {ψ} (h : IsState (n + 2) ψ) {η : ℝ} (hη : 0 < η) : ∃ (d : ℕ) (a b : Tn (n + 2)), KK ≤ d ∧ Sy a ∧ Sy b ∧ (∀ x, (TF d a b x).im = 0) ∧
    (∫ x, (ψ x - RF d a b x) ^ 2) ≤ η ^ 2 ∧ |dot d a a + dot d b b - 1| ≤ η ∧ qq d E a a + qq d E b b ≤ energy (Vt gg (bb 1)) ψ - E + η := by
  obtain ⟨P, s, h1, h2, h3⟩ := approx gg (bb 1) E h hη
  --> P : NP (n + 2);  s : ∀ (σ : Equiv.Perm (Fin (n + 2))), (ren σ) P = P
  --> h1 : ∫ (x : Cf (n + 2)), (ψ x - ev P x * Ga x) ^ 2 ≤ η ^ 2;  h2 : |(EE fun x => ev P x ^ 2) - 1| ≤ η
  --> h3 : (qf gg (bb 1) E (ev P) fun p => ev ((MvPolynomial.pderiv p) P)) ≤ energy (Vt gg (bb 1)) ψ - E + η
  obtain ⟨d, a, b, hd, sa, sb, e⟩ := poly_TF s
  --> d : ℕ;  a b : Tn (n + 2);  hd : KK ≤ d;  sa : Sy a;  sb : Sy b
  --> e : ∀ (x : Cf (n + 2)), TF d a b x = ↑(ev P x)
  have z (x : Cf (n + 2)) : ev 0 x = 0 := map_zero _
  refine ⟨d, a, b, hd, sa, sb, by simp [e], by simpa [RF, e] using h1, by simpa [← TF_norm, e] using h2, le_of_eq_of_le ?_ h3⟩
  --> ⊢ qq d E a a + qq d E b b = qf gg (bb 1) E (ev P) fun p => ev ((MvPolynomial.pderiv p) P)
  rw [← (TF_energy hd E sa sb (P := P) (Q := 0) fun x => by rw [e, z]; rfl).1]; /-> ⊢ ((qf gg (bb 1) E (ev P) …) + qf gg (bb 1) E (ev 0) fun p => ev ((MvPolynomial.pderiv p) 0)) = qf gg (bb 1) E (ev P) fun p => ev ((MvPolynomial.pderiv p) P) -/ simp [qf, z, EE]

theorem ground (F : Facts) (N) : ∃ E, (∀ φ, IsState N φ → E ≤ energy (Vt gg (bb 1)) φ) ∧ ∀ ε > 0, ∃ φ, IsState N φ ∧ energy (Vt gg (bb 1)) φ < E + ε := by
  have g0 := (fBase F).2.1
  --> g0 : 0 ≤ gg
  have b : BddBelow (energy (Vt gg (bb 1)) '' {φ | IsState N φ}) := ⟨0, by rintro _ ⟨φ, -, rfl⟩; unfold energy kinetic Vt Vi r2 gau; /-> φ : (Fin N → Space) → ℝ  ⊢ 0 ≤ (1 / 2 * ∫ (x : Fin N → Space), ∑ i, ∑ k, (fderiv ℝ φ x) (Pi.single i (EuclideanSpace.single k 1)) ^ 2) + ∫ (x : Fin N → Space), ((∑ i, ‖x i‖ ^ 2) / 2 + ∑ i, ∑ j < i, gg * Real.exp (-(|bb 1| * ‖x i - x j‖ ^ 2))) * φ x ^ 2 -/ positivity⟩
  refine ⟨_, fun φ h => csInf_le b ⟨φ, h, rfl⟩, fun ε hε => ?_⟩
  --> ε : ℝ;  hε : ε > 0
  --> ⊢ ∃ φ, IsState N φ ∧ energy (Vt gg (bb 1)) φ < sInf (energy (Vt gg (bb 1)) '' {φ | IsState N φ}) + ε
  suffices {φ | IsState N φ}.Nonempty by obtain ⟨_, ⟨φ, h, rfl⟩, e⟩ := Real.lt_sInf_add_pos (this.image (energy (Vt gg (bb 1)))) hε; /-> this : {φ | IsState N φ}.Nonempty;  φ : (Fin N → Space) → ℝ;  h : φ ∈ {φ | IsState N φ};  e : energy (Vt gg (bb 1)) φ < sInf (energy (Vt gg (bb 1)) '' {φ | IsState N φ}) + ε -/ exact ⟨φ, h, e⟩
  let f (x : Cf N) := expNegInvGlue (1 - r2 x)
  have s : ContDiff ℝ (⊤ : ℕ∞) f := expNegInvGlue.contDiff.comp (contDiff_const.sub smooth_r2)
  have c : HasCompactSupport f := .intro (isCompact_closedBall 0 2) fun x hx => expNegInvGlue.zero_of_nonpos (by simp at hx; /-> x : Cf N;  hx : 2 < ‖x‖  ⊢ 1 - r2 x ≤ 0 -/ linarith [le_r2 x])
  have p : 0 < ∫ x, f x ^ 2 := Continuous.integral_pos_of_hasCompactSupport_nonneg_nonzero (x := 0) (s.continuous.pow 2) (c.comp_left (g := (· ^ 2)) (by simp)) (fun x => sq_nonneg _) (by simp [f, r2])
  refine ⟨fun x => √(∫ x, f x ^ 2)⁻¹ * f x, contDiff_const.mul s, c.mul_left, fun i j x => ?_, ?_⟩
  --> i j : Fin N;  x : Fin N → Space
  --> ⊢ (fun x => √(∫ (x : Cf N), f x ^ 2)⁻¹ * f x) (x ∘ ⇑(Equiv.swap i j)) = (fun x => √(∫ (x : Cf N), f x ^ 2)⁻¹ * f x) x
  · simp only [f, show r2 (x ∘ Equiv.swap i j) = r2 x from Equiv.sum_comp _ fun i => ‖x i‖ ^ 2]
  --> ⊢ ∫ (x : Fin N → Space), (fun x => √(∫ (x : Cf N), f x ^ 2)⁻¹ * f x) x ^ 2 = 1
  · simp only [mul_pow, integral_const_mul, Real.sq_sqrt (inv_pos.2 p).le, inv_mul_cancel₀ p.ne']

def Cl (n : ℕ) (V : Cf (n + 2) → ℝ) (bound : ℝ) : Prop := ∃ ε : ℝ, 0 < ε ∧ ∀ ψ, IsState (n + 2) ψ → (∀ φ, IsState (n + 2) φ → energy V ψ ≤ energy V φ + ε) →
  ∃ u : Space → ℝ, Continuous u ∧ (∫ r, u r ^ 2) = 1 ∧ bound ≤ occ u ψ
def ga (x : Space) : ℝ := Real.exp (-‖x‖ ^ 2 / 2)
theorem ga_sq (x) : Real.exp (-‖x‖ ^ 2) = ga x ^ 2 := by rw [ga, sq (Real.exp _), ← Real.exp_add]; /-> ⊢ Real.exp (-‖x‖ ^ 2) = Real.exp (-‖x‖ ^ 2 / 2 + -‖x‖ ^ 2 / 2) -/ simp
theorem mem_of_one {u : Space → ℝ} (c : Continuous u) (h : ∫ r, u r ^ 2 = 1) : MemLp u 2 := (memLp_two_iff_integrable_sq c.aestronglyMeasurable).2 (integrable_of_integral_eq_one h)

theorem lower_bound (F : Facts) (hN : NN = n + 2) {B : ℝ} (hB : B * NN < -UU 0) : Cl n (Vt gg (bb 1)) B := by
  obtain ⟨E, hE, ex⟩ := ground F (n + 2)
  --> E : ℝ;  hE : ∀ (φ : (Fin (n + 2) → Space) → ℝ), IsState (n + 2) φ → E ≤ energy (Vt gg (bb 1)) φ
  --> ex : ∀ ε > 0, ∃ φ, IsState (n + 2) φ ∧ energy (Vt gg (bb 1)) φ < E + ε
  obtain ⟨L, hL⟩ : ∃ L, UU 0 = -((n + 2) * L) := ⟨-UU 0 / (n + 2), by field_simp⟩
  have N0 : (0 : ℝ) < n + 2 := by positivity
  have BL : B < L := lt_of_mul_lt_mul_left (by rw [hL, hN] at hB; push_cast at hB; linarith) N0.le
  obtain ⟨t, t0, ht⟩ := exists_pos_mul_lt (sub_pos.2 BL) (|L| + 5)
  --> t : ℝ;  t0 : 0 < t;  ht : (|L| + 5) * t < L - B
  obtain ⟨δ, H, ⟨d0, d1⟩, -, d2⟩ := ((cert F n (fBase F).2.2.2.2.1 (trial F (good hN le_rfl hE)) (mul_pos N0 t0)).and (Filter.Eventually.and (Ioo_mem_nhdsGT one_pos) (Ioo_mem_nhdsGT t0))).exists
  --> δ : ℝ
  --> H : ∀ (d : ℕ), Good n d E → ∀ (c : Tn (n + 2)), Sy c → dot d c c ≤ 2 → qq d E c c ≤ δ → (↑n + 2) * B1 d (dg (ob 0)) c c ≤ UU 0 * dot d c c + (↑n + 2) * t
  --> d0 : 0 < δ;  d1 : δ < 1;  d2 : δ < t
  refine ⟨δ / 3, by positivity, fun ψ hψ mi => ?_⟩
  --> ψ : (Fin (n + 2) → Space) → ℝ;  hψ : IsState (n + 2) ψ
  --> mi : ∀ (φ : (Fin (n + 2) → Space) → ℝ), IsState (n + 2) φ → energy (Vt gg (bb 1)) ψ ≤ energy (Vt gg (bb 1)) φ + δ / 3
  --> ⊢ ∃ u, Continuous u ∧ ∫ (r : Space), u r ^ 2 = 1 ∧ B ≤ occ u ψ
  obtain ⟨φ, hφ, e⟩ := ex (δ / 3) (by positivity); replace mi := mi φ hφ
  --> φ : (Fin (n + 2) → Space) → ℝ;  hφ : IsState (n + 2) φ;  e : energy (Vt gg (bb 1)) φ < E + δ / 3
  --> mi : energy (Vt gg (bb 1)) ψ ≤ energy (Vt gg (bb 1)) φ + δ / 3
  obtain ⟨d, a, b, hd, sa, sb, re, h1, h2, h3⟩ := state_TF E hψ (η := δ / 3) (by positivity)
  --> d : ℕ;  a b : Tn (n + 2);  hd : KK ≤ d;  sa : Sy a;  sb : Sy b
  --> re : ∀ (x : Cf (n + 2)), (TF d a b x).im = 0
  --> h1 : ∫ (x : Fin (n + 2) → Space), (ψ x - RF d a b x) ^ 2 ≤ (δ / 3) ^ 2
  --> h2 : |dot d a a + dot d b b - 1| ≤ δ / 3
  --> h3 : qq d E a a + qq d E b b ≤ energy (Vt gg (bb 1)) ψ - E + δ / 3
  have G := good hN hd hE; have m := sm_mem F hd (k := 0) (by simp)
  --> G : Good n d E;  m : sm 0 ∈ Sd d
  have na := dot_nonneg d a; have nb := dot_nonneg d b; have qa := G.pos sa; have qb := G.pos sb; have h2' := (abs_le.1 h2).2
  --> na : 0 ≤ dot d a a;  nb : 0 ≤ dot d b b;  qa : 0 ≤ qq d E a a;  qb : 0 ≤ qq d E b b
  --> h2' : dot d a a + dot d b b - 1 ≤ δ / 3
  have ca := H d G a sa (by linarith) (by linarith); have cb := H d G b sb (by linarith) (by linarith)
  --> ca : (↑n + 2) * B1 d (dg (ob 0)) a a ≤ UU 0 * dot d a a + (↑n + 2) * t
  --> cb : (↑n + 2) * B1 d (dg (ob 0)) b b ≤ UU 0 * dot d b b + (↑n + 2) * t
  let p (a : Tn (n + 2)) : Tn (n + 1) := fun r => s1 a r (sm 0)
  let q (a : Tn (n + 2)) : Tn (n + 2) := fun κ => if κ 0 = sm 0 then a κ else 0
  have g1 (a) : gam d a (sm 0) (sm 0) = (n + 2) * dot d (p a) (p a) := rfl
  have g2 (a) : dot d (q a) a = dot d (p a) (p a) := by rw [dot, sum_cons']; /-> ⊢ ∑ r ∈ TS d (n + 1), ∑ i ∈ Sd d, q a (Fin.cons i r) * a (Fin.cons i r) = dot d (p a) (p a) -/ simp [q, m, dot, p]
  have g3 (a) : dot d (p a) (p a) ≤ dot d a a := by rw [← g2]; /-> ⊢ dot d (q a) a ≤ dot d a a -/ exact sum_le_sum fun κ _ => by simp only [q]; /-> κ : Fin (n + 2) → Mode;  x✝ : κ ∈ TS d (n + 2)  ⊢ (if κ 0 = sm 0 then a κ else 0) * a κ ≤ a κ * a κ -/ split_ifs <;> simp [mul_self_nonneg]
  rw [obs_zero F hd, g1, hL] at ca cb
  --> cb : -((↑n + 2) * dot d (p b) (p b)) ≤ -((↑n + 2) * L) * dot d b b + (↑n + 2) * t
  --> ca : -((↑n + 2) * dot d (p a) (p a)) ≤ -((↑n + 2) * L) * dot d a a + (↑n + 2) * t
  have lo : L * (dot d a a + dot d b b) - 2 * t ≤ dot d (p a) (p a) + dot d (p b) (p b) := le_of_mul_le_mul_left (a := (n : ℝ) + 2) (by linarith) N0
  let u (x : Space) := (ef (sm 0) x).re * ga x
  have cu : Continuous u := (tame_ef _).re.1.mul (by unfold ga; /-> ⊢ Continuous fun x => Real.exp (-‖x‖ ^ 2 / 2) -/ fun_prop)
  have nu : ∫ x, u x ^ 2 = 1 := by
    have := den_int m (sm 0); rw [if_pos rfl] at this
    --> this : ∫ (x : Space), den (sm 0) (sm 0) x = ↑1
    rw [← Complex.ofReal_inj, ← this, ← integral_complex_ofReal]; congr 1; ext x
    --> x : Space  ⊢ ↑(u x ^ 2) = den (sm 0) (sm 0) x
    rw [den, ga_sq, ← Complex.re_add_im (ef _ x), ef_real]; simp [u]; /-> ⊢ (↑(ef (sm 0) x).re * ↑(ga x)) ^ 2 = ↑(ga x) ^ 2 * (↑(ef (sm 0) x).re * ↑(ef (sm 0) x).re) -/ ring
  refine ⟨u, cu, nu, ?_⟩
  --> ⊢ B ≤ occ u ψ
  obtain ⟨g, mg, e1, e2⟩ := occ_eq hψ cu (mem_of_one cu nu)
  --> g : Cf (n + 1) → ℝ;  mg : MemLp g 2 volume;  e1 : occ u ψ = ∫ (y : Cf (n + 1)), g y ^ 2
  --> e2 : ∀ (χ : Cf (n + 1) → ℝ), MemLp χ 2 volume → ∫ (x : Cf (n + 1 + 1)), ten u χ x * ψ x = ∫ (y : Cf (n + 1)), χ y * g y
  have mχ := RF_mem d (p a) (p b); have sχ := RF_sq d (p a) (p b)
  --> mχ : MemLp (RF d (p a) (p b)) 2 volume
  --> sχ : ∫ (x : Cf (n + 1)), RF d (p a) (p b) x ^ 2 ≤ dot d (p a) (p a) + dot d (p b) (p b)
  have k1 := (abs_le.1 (near (ten_mem (mem_of_one cu nu) mχ) (hψ.1.continuous.memLp_of_hasCompactSupport hψ.2.1) (RF_mem d a b) (by positivity) h1)).1
  --> k1 : -(δ / 3 * ((∫ (x : Cf (n + 1 + 1)), ten u (RF d (p a) (p b)) x ^ 2) + 1) / 2) ≤ (∫ (x : Cf (n + 1 + 1)), ten u (RF d (p a) (p b)) x * ψ x) - ∫ (x : Cf (n + 1 + 1)), ten u (RF d (p a) (p b)) x * RF d a b x
  have k2 : ∫ x, ten u (RF d (p a) (p b)) x * RF d a b x = dot d (p a) (p a) + dot d (p b) (p b) := by
    rw [← g2, ← g2, ← TF_dot, EE]; congr 1; ext x
    --> x : Cf (n + 1 + 1)
    --> ⊢ ten u (RF d (p a) (p b)) x * RF d a b x = Real.exp (-r2 x) * (star (TF d (q a) (q b) x) * TF d a b x).re
    have : TF d (q a) (q b) x = ef (sm 0) (x 0) * TF d (p a) (p b) (Fin.tail x) := by
      rw [TF, TF, sum_cons', mul_sum]; refine sum_congr rfl fun r _ => ?_
      --> r : Fin (n + 1) → Mode;  x✝ : r ∈ TS d (n + 1)
      --> ⊢ ∑ i ∈ Sd d, { re := q a (Fin.cons i r), im := q b (Fin.cons i r) } * PF (Fin.cons i r) x = ef (sm 0) (x 0) * ({ re := p a r, im := p b r } * PF r (Fin.tail x))
      rw [sum_eq_single_of_mem _ m fun i _ h => mul_eq_zero_of_left (by simp [q, h, Complex.ext_iff]) _, PF, Fin.prod_univ_succ]; simp [q, p, PF, Fin.tail]; /-> ⊢ { re := a (Fin.cons (sm 0) r), im := b (Fin.cons (sm 0) r) } * (ef (sm 0) (x 0) * ∏ x_1, ef (r x_1) (x x_1.succ)) = ef (sm 0) (x 0) * ({ re := s1 a r (sm 0), im := s1 b r (sm 0) } * ∏ x_1, ef (r x_1) (x x_1.succ)) -/ ring
    simp [ten, u, RF, this, re, ef_real, Ga_sq x]
    --> ⊢ (ef (sm 0) (x 0)).re * ga (x 0) * ((TF d (p a) (p b) (Fin.tail x)).re * Ga (Fin.tail x)) * ((TF d a b x).re * Ga x) = Ga x ^ 2 * ((ef (sm 0) (x 0)).re * (TF d (p a) (p b) (Fin.tail x)).re * (TF d a b x).re)
    rw [show Ga x = ga (x 0) * Ga (Fin.tail x) by rw [Ga, Ga, ga, ← Real.exp_add, r2, Fin.sum_univ_succ, neg_add, add_div]; rfl]; /-> ⊢ … * ((TF d a b x).re * (ga (x 0) * Ga (Fin.tail x))) = (ga (x 0) * Ga (Fin.tail x)) ^ 2 * … -/ ring
  simp only [k2, e2 _ mχ, ten_sq, ten_int, nu, one_mul] at k1
  --> k1 : -(δ / 3 * ((∫ (x : Cf (n + 1)), RF d (p a) (p b) x ^ 2) + 1) / 2) ≤ (∫ (y : Cf (n + 1)), RF d (p a) (p b) y * g y) - (dot d (p a) (p a) + dot d (p b) (p b))
  have k3 := amgm mχ mg 1
  --> k3 : 2 * 1 * ∫ (x : Cf (n + 1)), RF d (p a) (p b) x * g x ≤ (1 ^ 2 * ∫ (x : Cf (n + 1)), RF d (p a) (p b) x ^ 2) + ∫ (x : Cf (n + 1)), g x ^ 2
  have k4 := (abs_le.1 ((abs_mul _ _).trans_le (mul_le_mul_of_nonneg_left (h2.trans (show _ ≤ t by linarith)) (abs_nonneg L)))).1
  --> k4 : -(|L| * t) ≤ L * (dot d a a + dot d b b - 1)
  linarith [mul_le_mul_of_nonneg_left (show ∫ x, RF d (p a) (p b) x ^ 2 ≤ 2 by linarith [g3 a, g3 b]) d0.le]

theorem bessel {X α : Type*} [MeasurableSpace X] [DecidableEq α] {μ : Measure X} (T : Finset α) {e : α → X → ℂ} (m : ∀ i, MemLp (e i) 2 μ)
    (o : ∀ i ∈ T, ∀ k, ∫ x, star (e i x) * e k x ∂μ = (if i = k then 1 else 0 : ℝ)) {f : X → ℝ} (h : MemLp f 2 μ) : ∑ i ∈ T, ‖∫ x, f x * e i x ∂μ‖ ^ 2 ≤ ∫ x, f x ^ 2 ∂μ := by
  have k {f g : X → ℂ} (a : MemLp f 2 μ) (b : MemLp g 2 μ) : inner ℂ (a.toLp _) (b.toLp _) = ∫ x, star (f x) * g x ∂μ :=
    integral_congr_ae (by filter_upwards [a.coeFn_toLp, b.coeFn_toLp] with x h1 h2; /-> h : MemLp f✝ 2 μ;  f g : X → ℂ;  a : MemLp f 2 μ;  b : MemLp g 2 μ;  x : X;  h1 : ↑↑(MemLp.toLp f a) x = f x;  h2 : ↑↑(MemLp.toLp g b) x = g x  ⊢ inner ℂ (↑↑(MemLp.toLp f a) x) (↑↑(MemLp.toLp g b) x) = star (f x) * g x -/ simp [h1, h2, mul_comm])
  --> k : ∀ {f g : X → ℂ} (a : MemLp f 2 μ) (b : MemLp g 2 μ), inner ℂ (MemLp.toLp f a) (MemLp.toLp g b) = ∫ (x : X), star (f x) * g x ∂μ
  have h' : MemLp (fun x => (f x : ℂ)) 2 μ := h.ofReal
  have := Orthonormal.sum_inner_products_le (𝕜 := ℂ) (v := fun i : T => (m i).toLp _) (s := univ) (h'.toLp _)
    (orthonormal_iff_ite.2 fun i j => by rw [k, o _ i.2]; /-> i j : ↥T  ⊢ ↑(if ↑i = ↑j then 1 else 0) = if i = j then 1 else 0 -/ by_cases h : i = j <;> simp [h])
  --> this : ∑ i, ‖inner ℂ (MemLp.toLp (e ↑i) ⋯) (MemLp.toLp (fun x => ↑(f x)) h')‖ ^ 2 ≤ ‖MemLp.toLp (fun x => ↑(f x)) h'‖ ^ 2
  rw [← inner_self_eq_norm_sq (𝕜 := ℂ) (h'.toLp _)] at this
  --> this : … ≤ RCLike.re (inner ℂ (MemLp.toLp (fun x => ↑(f x)) h') (MemLp.toLp (fun x => ↑(f x)) h'))
  rw [sum_congr rfl fun i _ => by rw [norm_inner_symm]] at this
  --> this : ∑ i, ‖inner ℂ (MemLp.toLp (fun x => ↑(f x)) h') (MemLp.toLp (e ↑i) ⋯)‖ ^ 2 ≤ …
  simp only [k, Complex.star_def, Complex.conj_ofReal, ← Complex.ofReal_mul, integral_complex_ofReal] at this
  --> this : ∑ x, ‖∫ (x_1 : X), ↑(f x_1) * e (↑x) x_1 ∂μ‖ ^ 2 ≤ RCLike.re ↑(∫ (x : X), f x * f x ∂μ)
  rw [← sum_coe_sort]; /-> ⊢ ∑ i, ‖∫ (x : X), ↑(f x) * e (↑i) x ∂μ‖ ^ 2 ≤ ∫ (x : X), f x ^ 2 ∂μ -/ simpa [sq] using this
theorem overlap (d) (a : Tn (n + 2)) {C : ℝ} (C0 : 0 ≤ C) (H : ∀ u : Mode → ℝ, ∑ r ∈ TS d (n + 1), (∑ i ∈ Sd d, u i * s1 a r i) ^ 2 ≤ C * ∑ i ∈ Sd d, u i ^ 2)
    {u : Space → ℝ} {g : Cf (n + 1) → ℝ} (mu : MemLp u 2) (mg : MemLp g 2) : 2 * ∫ x, ten u g x * RF d a 0 x ≤ C * (∫ x, u x ^ 2) + ∫ y, g y ^ 2 := by
  let e1 (i : Mode) (x : Space) := ef i x * ga x
  let e2 (r : Fin (n + 1) → Mode) (y : Cf (n + 1)) := PF r y * Ga y
  have m1 (i) : MemLp (e1 i) 2 := (memLp_two_iff_integrable_sq_norm (f := e1 i) ((tame_ef i).1.mul (by unfold ga; fun_prop)).aestronglyMeasurable).2 (by
    --> i : Mode  ⊢ Integrable (fun x => ‖e1 i x‖ ^ 2) volume
    simpa [e1, ← ga_sq, mul_pow, mul_comm] using ((tame_ef i).norm.pow 2).int (μ := volume) (Q := (‖·‖ ^ 2)) (by fun_prop) 1 fun x => by nlinarith [sq_nonneg (‖x‖ - 1), norm_nonneg x])
  have m2 (r) : MemLp (e2 r) 2 := (memLp_two_iff_integrable_sq_norm (f := e2 r) ((tame_PF r).1.mul (Complex.continuous_ofReal.comp cont_Ga)).aestronglyMeasurable).2 (by
    --> r : Fin (n + 1) → Mode  ⊢ Integrable (fun x => ‖e2 r x‖ ^ 2) volume
    simpa [e2, Ga_sq, mul_pow, mul_comm] using ((tame_PF r).norm.pow 2).intE)
  have b1 := bessel (Sd d) m1 (fun i h k => by rw [← den_int h]; congr 1; ext x; rw [den, ga_sq]; simp [e1]; ring) mu
  --> b1 : ∑ i ∈ Sd d, ‖∫ (x : Space), ↑(u x) * e1 i x‖ ^ 2 ≤ ∫ (x : Space), u x ^ 2
  have b2 := bessel (TS d (n + 1)) m2 (fun i h k => by rw [← PF_int h]; congr 1; ext x; rw [← PF_den, Ga_sq]; simp [e2]; ring) mg
  --> b2 : ∑ i ∈ TS d (n + 1), ‖∫ (x : Cf (n + 1)), ↑(g x) * e2 i x‖ ^ 2 ≤ ∫ (x : Cf (n + 1)), g x ^ 2
  have i1 (r i) : Integrable fun x => s1 a r i * ten (fun x => u x * e1 i x) (fun y => g y * e2 r y) x :=
    (ten_ible ((mu.ofReal (K := ℂ)).integrable_mul (m1 i)) ((mg.ofReal (K := ℂ)).integrable_mul (m2 r))).const_mul _
  have i2 (r) := integrable_finset_sum (Sd d) fun i _ => i1 r i
  --> i2 : ∀ (r : Fin (n + 1) → Mode), Integrable (fun a_1 => ∑ i ∈ Sd d, ↑(s1 a r i) * ten (fun x => ↑(u x) * e1 i x) (fun y => ↑(g y) * e2 r y) a_1) volume
  have e : ∫ x, ten u g x * RF d a 0 x = (∑ r ∈ TS d (n + 1), (∑ i ∈ Sd d, (∫ x, u x * e1 i x) * s1 a r i) * ∫ y, g y * e2 r y).re := by
    refine Eq.trans (congrArg _ (funext fun x => ?_)) ((integral_re (integrable_finset_sum (TS d (n + 1)) fun r _ => i2 r)).trans (congrArg Complex.re ?_))
    --> x : Cf (n + 1 + 1)
    --> ⊢ ten u g x * RF d a 0 x = RCLike.re (∑ i ∈ TS d (n + 1), ∑ i_1 ∈ Sd d, ↑(s1 a i i_1) * ten (fun x => ↑(u x) * e1 i_1 x) (fun y => ↑(g y) * e2 i y) x)
    · rw [RF, ← Complex.re_mul_ofReal, ← Complex.re_ofReal_mul, TF, sum_cons',
        show Ga x = ga (x 0) * Ga (Fin.tail x) by rw [Ga, Ga, ga, ← Real.exp_add, r2, Fin.sum_univ_succ, neg_add, add_div]; /-> ⊢ Real.exp (-‖x 0‖ ^ 2 / 2 + (-∑ i, ‖x i.succ‖ ^ 2) / 2) = Real.exp (-‖x 0‖ ^ 2 / 2 + -r2 (Fin.tail x) / 2) -/ rfl]
      --> ⊢ (↑(ten u g x) * ((∑ r ∈ TS d (n + 1), ∑ i ∈ Sd d, { re := a (Fin.cons i r), im := 0 (Fin.cons i r) } * PF (Fin.cons i r) x) * ↑(ga (x 0) * Ga (Fin.tail x)))).re = …
      refine congrArg Complex.re ?_; simp only [sum_mul, mul_sum]; refine sum_congr rfl fun r _ => sum_congr rfl fun i _ => ?_
      --> r : Fin (n + 1) → Mode;  x✝¹ : r ∈ TS d (n + 1);  i : Mode;  x✝ : i ∈ Sd d
      --> ⊢ ↑(ten u g x) * (… * ↑(ga (x 0) * Ga (Fin.tail x))) = ↑(s1 a r i) * ten (fun x => ↑(u x) * e1 i x) (fun y => ↑(g y) * e2 r y) x
      rw [PF, Fin.prod_univ_succ]; simp [ten, e1, e2, PF, Fin.tail, Complex.mk_eq_add_mul_I]; /-> ⊢ ↑(u (x 0)) * ↑(g (Fin.tail x)) * (↑(a (Fin.cons i r)) * (ef i (x 0) * ∏ x_1, ef (r x_1) (x x_1.succ)) * (↑(ga (x 0)) * ↑(Ga (Fin.tail x)))) = ↑(s1 a r i) * (↑(u (x 0)) * (ef i (x 0) * ↑(ga (x 0))) * (↑(g (Fin.tail x)) * ((∏ x_1, ef (r x_1) (x x_1.succ)) * ↑(Ga (Fin.tail x))))) -/ ring
    --> ⊢ ∫ (x : Cf (n + 1 + 1)), ∑ i ∈ TS d (n + 1), ∑ i_1 ∈ Sd d, ↑(s1 a i i_1) * ten (fun x => ↑(u x) * e1 i_1 x) (fun y => ↑(g y) * e2 i y) x = ∑ r ∈ TS d (n + 1), …
    · rw [integral_finset_sum _ fun r _ => i2 r]; refine sum_congr rfl fun r _ => ?_
      --> r : Fin (n + 1) → Mode;  x✝ : r ∈ TS d (n + 1)
      --> ⊢ ∫ (a_1 : Cf (n + 1 + 1)), ∑ i ∈ Sd d, ↑(s1 a r i) * ten (fun x => ↑(u x) * e1 i x) (fun y => ↑(g y) * e2 r y) a_1 = …
      rw [integral_finset_sum _ fun i _ => i1 r i, sum_mul]; /-> ⊢ ∑ i ∈ Sd d, ∫ (a_1 : Cf (n + 1 + 1)), … = ∑ i ∈ Sd d, … * ∫ (y : Cf (n + 1)), ↑(g y) * e2 r y -/ exact sum_congr rfl fun i _ => by rw [integral_const_mul, ten_int]; /-> i : Mode;  x✝ : i ∈ Sd d  ⊢ ↑(s1 a r i) * ((∫ (x : Space), ↑(u x) * e1 i x) * ∫ (y : Cf (n + 1)), ↑(g y) * e2 r y) = … -/ ring
  obtain ⟨U, hU⟩ : ∃ U : Mode → ℂ, ∀ i, ∫ x, u x * e1 i x = U i := ⟨_, fun _ => rfl⟩
  obtain ⟨G, hG⟩ : ∃ G : _ → ℂ, ∀ r, ∫ y, g y * e2 r y = G r := ⟨_, fun _ => rfl⟩
  --> G : (Fin (n + 1) → Mode) → ℂ
  --> hG : ∀ (r : Fin (n + 1) → Mode), ∫ (y : Cf (n + 1)), ↑(g y) * e2 r y = G r
  simp only [hU, hG, Complex.sq_norm, Complex.normSq_apply, ← sq, sum_add_distrib] at e b1 b2
  --> e : … = (∑ x ∈ TS d (n + 1), (∑ x_1 ∈ Sd d, U x_1 * ↑(s1 a x x_1)) * G x).re
  --> b1 : ∑ x ∈ Sd d, (U x).re ^ 2 + ∑ x ∈ Sd d, (U x).im ^ 2 ≤ ∫ (x : Space), u x ^ 2
  --> b2 : ∑ x ∈ TS d (n + 1), (G x).re ^ 2 + ∑ x ∈ TS d (n + 1), (G x).im ^ 2 ≤ ∫ (x : Cf (n + 1)), g x ^ 2
  have k := sum_le_sum fun r (_ : r ∈ TS d (n + 1)) => show 2 * ((∑ i ∈ Sd d, U i * s1 a r i) * G r).re ≤
      (∑ i ∈ Sd d, (U i).re * s1 a r i) ^ 2 + (∑ i ∈ Sd d, (U i).im * s1 a r i) ^ 2 + (G r).re ^ 2 + (G r).im ^ 2 by
    rw [Complex.mul_re, Complex.re_sum, Complex.im_sum]; simp only [Complex.re_mul_ofReal, Complex.im_mul_ofReal]
    --> ⊢ 2 * ((∑ x ∈ Sd d, (U x).re * s1 a r x) * (G r).re - (∑ x ∈ Sd d, (U x).im * s1 a r x) * (G r).im) ≤ (∑ x ∈ Sd d, (U x).re * s1 a r x) ^ 2 + (∑ x ∈ Sd d, (U x).im * s1 a r x) ^ 2 + (G r).re ^ 2 + (G r).im ^ 2
    linarith [sq_nonneg (∑ i ∈ Sd d, (U i).re * s1 a r i - (G r).re), sq_nonneg (∑ i ∈ Sd d, (U i).im * s1 a r i + (G r).im)]
  --> k : ∑ i ∈ TS d (n + 1), 2 * ((∑ i_1 ∈ Sd d, U i_1 * ↑(s1 a i i_1)) * G i).re ≤ ∑ i ∈ TS d (n + 1), ((∑ i_1 ∈ Sd d, (U i_1).re * s1 a i i_1) ^ 2 + (∑ i_1 ∈ Sd d, (U i_1).im * s1 a i i_1) ^ 2 + (G i).re ^ 2 + (G i).im ^ 2)
  simp only [sum_add_distrib, ← mul_sum] at k; rw [Complex.re_sum] at e
  --> e : … = ∑ i ∈ TS d (n + 1), ((∑ x ∈ Sd d, U x * ↑(s1 a i x)) * G i).re
  --> k : 2 * ∑ i ∈ TS d (n + 1), … ≤ ∑ x ∈ TS d (n + 1), (∑ i ∈ Sd d, (U i).re * s1 a x i) ^ 2 + ∑ x ∈ TS d (n + 1), (∑ i ∈ Sd d, (U i).im * s1 a x i) ^ 2 + ∑ x ∈ TS d (n + 1), (G x).re ^ 2 + ∑ x ∈ TS d (n + 1), (G x).im ^ 2
  linarith [H fun i => (U i).re, H fun i => (U i).im, mul_le_mul_of_nonneg_left b1 C0]

theorem upper_bound (F : Facts) (U : Up) (hN : NN = n + 2) {B : ℝ} (B0 : 0 < B) (hB : ov 2 < B * NN) : ¬Cl n (Vt gg (bb 1)) B := by
  rintro ⟨ε, ε0, cl⟩
  --> ε : ℝ;  ε0 : 0 < ε
  --> cl : ∀ (ψ : (Fin (n + 2) → Space) → ℝ), IsState (n + 2) ψ → (∀ (φ : (Fin (n + 2) → Space) → ℝ), IsState (n + 2) φ → energy (Vt gg (bb 1)) ψ ≤ energy (Vt gg (bb 1)) φ + ε) → ∃ u, Continuous u ∧ ∫ (r : Space), u r ^ 2 = 1 ∧ B ≤ occ u ψ
  --> ⊢ False
  obtain ⟨E, hE, ex⟩ := ground F (n + 2)
  --> E : ℝ;  hE : ∀ (φ : (Fin (n + 2) → Space) → ℝ), IsState (n + 2) φ → E ≤ energy (Vt gg (bb 1)) φ
  --> ex : ∀ ε > 0, ∃ φ, IsState (n + 2) φ ∧ energy (Vt gg (bb 1)) φ < E + ε
  have N0 : (0 : ℝ) < n + 2 := by positivity
  obtain ⟨L, L0, hL, BL⟩ : ∃ L, 0 ≤ L ∧ ov 2 ≤ (n + 2) * L ∧ L < B :=
    ⟨max 0 (ov 2 / (n + 2)), le_max_left .., (div_le_iff₀' N0).1 (le_max_right ..), max_lt B0 ((div_lt_iff₀ N0).2 (by simpa [hN] using hB))⟩
  obtain ⟨t, ⟨t0, t1⟩, -, ht⟩ := (Filter.Eventually.and (Ioo_mem_nhdsGT one_half_pos) (Ioo_mem_nhdsGT (div_pos (sub_pos.2 BL) (show 0 < L + 2 * B + 3 by positivity)))).exists
  --> t : ℝ;  t0 : 0 < t;  t1 : t < 1 / 2;  ht : t < (B - L) / (L + 2 * B + 3)
  rw [lt_div_iff₀ (by positivity)] at ht
  --> ht : t * (L + 2 * B + 3) < B - L
  have tr := trial F (good hN le_rfl hE)
  --> tr : E ≤ EU
  obtain ⟨δ, ⟨H, S⟩, ⟨d0, d1⟩, -, d2⟩ := (((top_eig F U n tr (mul_pos N0 t0)).and (small F U n tr (show 0 < t ^ 2 / 2 by positivity))).and
    (Filter.Eventually.and (Ioo_mem_nhdsGT ε0) (Ioo_mem_nhdsGT t0))).exists
  --> δ : ℝ
  --> H : ∀ (d : ℕ), Good n d E → ∀ (c : Tn (n + 2)), Sy c → dot d c c ≤ 2 → qq d E c c ≤ δ → (∀ (ε : ℤ), Sg ε → ∀ κ ∈ TS d (n + 2), JT ε c κ = 0) → ∀ (u : Mode → ℝ), (↑n + 2) * ∑ r ∈ TS d (n + 1), (∑ i ∈ Sd d, u i * s1 c r i) ^ 2 ≤ (ov 2 * dot d c c + (↑n + 2) * t) * ∑ i ∈ Sd d, u i ^ 2
  --> S : ∀ (d : ℕ), Good n d E → ∀ (c : Tn (n + 2)), Sy c → dot d c c ≤ 2 → qq d E c c ≤ δ → (c fun x => sm 0) = 0 → dot d c c ≤ t ^ 2 / 2
  --> d0 : 0 < δ;  d1 : δ < ε;  d2 : δ < t
  obtain ⟨ψ, hψ, e⟩ := ex (δ / 2) (by positivity)
  --> ψ : (Fin (n + 2) → Space) → ℝ;  hψ : IsState (n + 2) ψ;  e : energy (Vt gg (bb 1)) ψ < E + δ / 2
  obtain ⟨u, cu, nu, bu⟩ := cl ψ hψ fun φ h => by linarith [hE φ h]
  --> u : Space → ℝ;  cu : Continuous u;  nu : ∫ (r : Space), u r ^ 2 = 1;  bu : B ≤ occ u ψ
  obtain ⟨d, c, b, hd, sc, sb, re, h1, h2, h3⟩ := state_TF E hψ (η := δ / 2) (by positivity)
  --> d : ℕ;  c b : Tn (n + 2);  hd : KK ≤ d;  sc : Sy c;  sb : Sy b
  --> re : ∀ (x : Cf (n + 2)), (TF d c b x).im = 0
  --> h1 : ∫ (x : Fin (n + 2) → Space), (ψ x - RF d c b x) ^ 2 ≤ (δ / 2) ^ 2
  --> h2 : |dot d c c + dot d b b - 1| ≤ δ / 2
  --> h3 : qq d E c c + qq d E b b ≤ energy (Vt gg (bb 1)) ψ - E + δ / 2
  have G := good hN hd hE
  --> G : Good n d E
  obtain ⟨a, r, sa, sr, ec, r0, e1, e2, inv⟩ := invariant_part G sc
  --> a r : Tn (n + 2);  sa : Sy a;  sr : Sy r;  ec : ∀ (κ : Fin (n + 2) → Mode), c κ = a κ + r κ
  --> r0 : (r fun x => sm 0) = 0;  e1 : dot d c c = dot d a a + dot d r r
  --> e2 : qq d E c c = qq d E a a + qq d E r r;  inv : ∀ (ε : ℤ), Sg ε → ∀ κ ∈ TS d (n + 2), JT ε a κ = 0
  have na := dot_nonneg d a; have nb := dot_nonneg d b; have nr := dot_nonneg d r
  --> na : 0 ≤ dot d a a;  nb : 0 ≤ dot d b b;  nr : 0 ≤ dot d r r
  have qa := G.pos sa; have qb := G.pos sb; have qr := G.pos sr; replace h2 := (abs_le.1 h2).2
  --> qa : 0 ≤ qq d E a a;  qb : 0 ≤ qq d E b b;  qr : 0 ≤ qq d E r r
  --> h2 : dot d c c + dot d b b - 1 ≤ δ / 2
  have s1' := S d G r sr (by linarith) (by linarith) r0
  --> s1' : dot d r r ≤ t ^ 2 / 2
  have s2' := S d G b sb (by linarith) (by linarith) (by
    --> ⊢ (b fun x => sm 0) = 0
    have m : (fun _ => sm 0) ∈ TS d (n + 2) := mem_TS.2 fun _ => sm_mem F hd (by simp)
    --> m : (fun x => sm 0) ∈ TS d (n + 2)
    have z (x : Cf (n + 2)) : (TF d 0 (fun κ => if κ = fun _ => sm 0 then 1 else 0) x).re = 0 := by
      rw [TF, sum_eq_single_of_mem _ m fun i _ h => mul_eq_zero_of_left (by simp [h, Complex.ext_iff]) _]
      --> ⊢ ({ re := 0 fun x => sm 0, im := if (fun x => sm 0) = fun x => sm 0 then 1 else 0 } * PF (fun x => sm 0) x).re = 0
      simpa [PF] using prod_induction (s := univ) (fun a => ef (sm 0) (x a)) (·.im = 0) (by simp +contextual) rfl fun a _ => ef_real _
    --> z : ∀ (x : Cf (n + 2)), (TF d 0 (fun κ => if κ = fun x => sm 0 then 1 else 0) x).re = 0
    simpa [z, re, EE, dot, m] using (TF_dot d 0 (fun κ => if κ = fun _ => sm 0 then 1 else 0) c b).symm)
  --> s2' : dot d b b ≤ t ^ 2 / 2
  have mu := mem_of_one cu nu
  --> mu : MemLp u 2 volume
  obtain ⟨g, mg, o1, o2⟩ := occ_eq hψ cu mu
  --> g : Cf (n + 1) → ℝ;  mg : MemLp g 2 volume;  o1 : occ u ψ = ∫ (y : Cf (n + 1)), g y ^ 2
  --> o2 : ∀ (χ : Cf (n + 1) → ℝ), MemLp χ 2 volume → ∫ (x : Cf (n + 1 + 1)), ten u χ x * ψ x = ∫ (y : Cf (n + 1)), χ y * g y
  have k0 := overlap d a (C := L * (1 + t) + t) (by positivity) (fun v => le_of_mul_le_mul_left ((H d G a sa (by linarith) (by linarith) inv v).trans (by
    --> v : Mode → ℝ
    --> ⊢ (ov 2 * dot d a a + (↑n + 2) * t) * ∑ i ∈ Sd d, v i ^ 2 ≤ (↑n + 2) * ((L * (1 + t) + t) * ∑ i ∈ Sd d, v i ^ 2)
    rw [← mul_assoc, mul_add _ _ t, ← mul_assoc]; gcongr; linarith)) N0) mu mg
  --> k0 : 2 * ∫ (x : Cf (n + 1 + 1)), ten u g x * RF d a 0 x ≤ ((L * (1 + t) + t) * ∫ (x : Space), u x ^ 2) + ∫ (y : Cf (n + 1)), g y ^ 2
  have k1 := (abs_le.1 (near (ten_mem mu mg) (hψ.1.continuous.memLp_of_hasCompactSupport hψ.2.1) (RF_mem d c b) t0 (h1.trans (by gcongr; linarith)))).2
  --> k1 : (∫ (x : Cf (n + 1 + 1)), ten u g x * ψ x) - ∫ (x : Cf (n + 1 + 1)), ten u g x * RF d c b x ≤ t * ((∫ (x : Cf (n + 1 + 1)), ten u g x ^ 2) + 1) / 2
  have k2 := (abs_le.1 (near (ten_mem mu mg) (RF_mem d c b) (RF_mem d a 0) t0 (by
    --> ⊢ ∫ (x : Cf (n + 1 + 1)), (RF d c b x - RF d a 0 x) ^ 2 ≤ t ^ 2
    have (x : Cf (n + 2)) : RF d c b x - RF d a 0 x = RF d r b x := by
      simp only [RF, TF, ← sub_mul, ← Complex.sub_re, ← sum_sub_distrib]; congr! 4; /-> x✝ : Fin (n + 2) → Mode;  a✝ : x✝ ∈ TS d (n + 2)  ⊢ { re := c x✝, im := b x✝ } - { re := a x✝, im := 0 x✝ } = { re := r x✝, im := b x✝ } -/ simp [Complex.ext_iff, ec]
    simp only [this]; linarith [RF_sq d r b]))).2
  --> k2 : (∫ (x : Cf (n + 1 + 1)), ten u g x * RF d c b x) - ∫ (x : Cf (n + 1 + 1)), ten u g x * RF d a 0 x ≤ t * ((∫ (x : Cf (n + 1 + 1)), ten u g x ^ 2) + 1) / 2
  simp only [o2 g mg, ten_sq, ten_int, nu, one_mul, ← sq, ← o1] at k0 k1 k2
  --> k0 : 2 * ∫ (x : Cf (n + 1 + 1)), ten u g x * RF d a 0 x ≤ (L * (1 + t) + t) * 1 + occ u ψ
  --> k1 : occ u ψ - ∫ (x : Cf (n + 1 + 1)), ten u g x * RF d c b x ≤ t * (occ u ψ + 1) / 2
  --> k2 : … ≤ t * (occ u ψ + 1) / 2
  linarith [mul_nonneg (sub_nonneg.2 bu) (sub_nonneg.2 t1.le)]

theorem claim_iff (B : ℝ) : Claim B ↔ Cl (bosons - 2) (Vt gg (bb 1)) B := by
  have a : gg = _root_.height := by norm_num [gg, _root_.height]
  have b : rr = reach := by norm_num [rr, reach]
  have : potential = Vt gg (bb 1) := by
    ext x; simp only [potential, Vt, Vi, r2, gau, abs_of_nonneg (bb_nonneg 1), sum_add_distrib, sum_div, a]
    --> x : Fin bosons → Space
    --> ⊢ ∑ x_1, ‖x x_1‖ ^ 2 / 2 + ∑ x_1, ∑ j < x_1, height * Real.exp (-(‖x x_1 - x j‖ / reach) ^ 2) = ∑ i, ‖x i‖ ^ 2 / 2 + ∑ x_1, ∑ x_2 < x_1, height * Real.exp (-(bb 1 * ‖x x_1 - x x_2‖ ^ 2))
    simp only [bb, b, div_pow, Nat.cast_one, one_div_mul_eq_div]
  unfold Claim; rw [this]; /-> ⊢ (∃ ε, 0 < ε ∧ ∀ (ψ : (Fin bosons → Space) → ℝ), IsState bosons ψ → (∀ (φ : (Fin bosons → Space) → ℝ), IsState bosons φ → energy (Vt gg (bb 1)) ψ ≤ energy (Vt gg (bb 1)) φ + ε) → ∃ u, Continuous u ∧ ∫ (r : Space), u r ^ 2 = 1 ∧ B ≤ occupation u ψ) ↔ Cl (bosons - 2) (Vt gg (bb 1)) B -/ exact Iff.rfl
end BEC
end

theorem main : Facts → Claim (0.9817563) ∧ ¬Claim (0.9822891) := by
  intro F
  --> F : Facts
  obtain ⟨a, b, c, d, e, f, g⟩ := BEC.fUp F
  --> a : Numerics.NC = 5;  b : ↑Numerics.NN - 1 < -Numerics.UU 0;  c : 0 < Numerics.ov 1
  --> d : ↑Numerics.NN ≤ Numerics.ov 0 * (-2 * Numerics.UU 0 - ↑Numerics.NN)
  --> e : ∀ z < 4, Numerics.UU (z + 1) ≤ Numerics.ov 2
  --> f : Numerics.ov 2 + Numerics.UU 0 ≤ Numerics.ov 1 ^ 2 * (-2 * Numerics.UU 0 - ↑Numerics.NN)
  --> g : Numerics.ov 2 < 0.9822891 * ↑Numerics.NN
  exact ⟨(BEC.claim_iff _).2 (BEC.lower_bound F (by norm_num [Numerics.NN, bosons]) (BEC.fLow F)),
    mt (BEC.claim_iff _).1 (BEC.upper_bound F ⟨a, b, c, d, e, f⟩ (by norm_num [Numerics.NN, bosons]) (by norm_num) g)⟩
```
